# Entropy of the hard-core gas on the cubic lattice: bounds proved in Lean

## Problem

Let N(L) be the number of subsets of an L by L by L cube of the cubic lattice that contain no two nearest neighbours. The number is the entropy per site: the limit of log N(L) / L³, with the natural logarithm.

## Result

The exact value is between 0.3623035523862 and 0.3623038731935. The gap is 8.9e-7 of its size.

## The claim in Lean 4

```lean
import Mathlib

namespace Problem

noncomputable section

abbrev Site := Fin 3 → ℤ

def cube (L : ℕ) : Finset Site := Fintype.piFinset fun _ => Finset.Ico (0 : ℤ) L

def Independent (S : Finset Site) : Prop := ∀ x ∈ S, ∀ i : Fin 3, x + Pi.single i 1 ∉ S

open Classical in
def count (L : ℕ) : ℕ := ((cube L).powerset.filter Independent).card

end

end Problem

noncomputable def value : ℝ :=
  Filter.limsup (fun L : ℕ => Real.log (Problem.count L) / (L : ℝ) ^ 3) Filter.atTop

def Lower (b : ℝ) : Prop := b ≤ value

def Upper (b : ℝ) : Prop := value ≤ b
```

## Numerical facts for the lower bound

The proof assumes some finite numerical facts, as the proposition `Facts`, with their definitions in the namespace `Numerics`. They were checked in ball arithmetic by a generated program, which isn't shown.

## Proof for the lower bound

Comments that start with `-->` or `/->` are Lean's own output: what is new in the first goal and its hypotheses before the next tactic, apart from very long entries. In them, … is a subterm that hasn't changed since that goal or hypothesis was last shown.

```lean
section -- H.Lift

/-! Generated: the inner functions of `Numerics.job`, with what they capture as parameters. -/
namespace HC
noncomputable section
def L.yA0 (A : ℕ → ℕ) (yi : ℕ) : ℕ := (let yj : ℕ := yi; let yx : ℕ := (A yj); (if ((yj = (1099511627776 : ℕ)) ∧ ((Numerics.z0 = (7 : ℕ)) ∧ ((Numerics.z1 = (7 : ℕ)) ∧ ((Numerics.z2 = (7 : ℕ)) ∧ ((Numerics.z3 = (7 : ℕ)) ∧ ((Numerics.z4 = (7 : ℕ)) ∧ (Numerics.z5 = (7 : ℕ)))))))) then (Numerics.cold (yx / (2 : ℕ)) Numerics.z0 Numerics.z0 Numerics.z0 Numerics.z0 Numerics.z0 Numerics.z0 Numerics.z0 Numerics.z0 Numerics.z0 Numerics.z0 Numerics.z0 Numerics.z0 Numerics.z0 Numerics.z0 Numerics.z0 Numerics.z0 Numerics.z0 Numerics.z0 Numerics.z0 Numerics.z0 Numerics.z0 Numerics.z0 Numerics.z0 Numerics.z0 Numerics.z0 Numerics.z0 Numerics.z0 Numerics.z0 Numerics.z0 Numerics.z0 Numerics.z0 Numerics.z0 Numerics.z0 Numerics.z0 Numerics.z0 Numerics.z0 Numerics.z0 Numerics.z0 Numerics.z0 Numerics.z0 Numerics.z0 Numerics.z0 Numerics.z0 Numerics.z0 Numerics.z0 Numerics.z0 Numerics.z0 Numerics.z0 Numerics.z0) else yx))

-- Left out here: 7 repetitive declarations (yB0, yA1, yB1, …, yB3).

def L.yblk (A : ℕ → ℕ) (C : ℕ → ℕ) (ya : ℕ) (yb : ℕ) (yl : ℕ) : ℕ := (let yo : ℕ := ((4 : ℕ) * (yl % (4294967296 : ℕ))); let yp : ℕ := ((ya % (4294967296 : ℕ)) + yo); let yq : ℕ := ((yb % (4294967296 : ℕ)) + yo); let ys0 : ℕ := (0 : ℕ); let yA0 : ℕ → ℕ := L.yA0 A; let yB0 : ℕ → ℕ := L.yB0 C; let ya0 : ℕ := (yA0 (yp + (0 : ℕ))); let yb0 : ℕ := (yB0 (yq + (0 : ℕ))); let ys1 : ℕ := (ys0 + (if ((ya0 ≤ (2305843009213693952 : ℕ)) ∧ (yb0 ≤ (2305843009213693952 : ℕ))) then ((((ya0 / (1073741824 : ℕ)) * (yb0 / (1073741824 : ℕ))) + ((((ya0 / (1073741824 : ℕ)) * (yb0 % (1073741824 : ℕ))) + ((ya0 % (1073741824 : ℕ)) * (yb0 / (1073741824 : ℕ)))) / (1073741824 : ℕ))) + (((4611686018427387904 : ℕ) - ya0) - yb0)) else (18446744073709551615 : ℕ))); let yA1 : ℕ → ℕ := L.yA1 A; let yB1 : ℕ → ℕ := L.yB1 C; let ya1 : ℕ := (yA1 (yp + (1 : ℕ))); let yb1 : ℕ := (yB1 (yq + (1 : ℕ))); let ys2 : ℕ := (ys1 + (if ((ya1 ≤ (2305843009213693952 : ℕ)) ∧ (yb1 ≤ (2305843009213693952 : ℕ))) then ((((ya1 / (1073741824 : ℕ)) * (yb1 / (1073741824 : ℕ))) + ((((ya1 / (1073741824 : ℕ)) * (yb1 % (1073741824 : ℕ))) + ((ya1 % (1073741824 : ℕ)) * (yb1 / (1073741824 : ℕ)))) / (1073741824 : ℕ))) + (((4611686018427387904 : ℕ) - ya1) - yb1)) else (18446744073709551615 : ℕ))); let yA2 : ℕ → ℕ := L.yA2 A; let yB2 : ℕ → ℕ := L.yB2 C; let ya2 : ℕ := (yA2 (yp + (2 : ℕ))); let yb2 : ℕ := (yB2 (yq + (2 : ℕ))); let ys3 : ℕ := (ys2 + (if ((ya2 ≤ (2305843009213693952 : ℕ)) ∧ (yb2 ≤ (2305843009213693952 : ℕ))) then ((((ya2 / (1073741824 : ℕ)) * (yb2 / (1073741824 : ℕ))) + ((((ya2 / (1073741824 : ℕ)) * (yb2 % (1073741824 : ℕ))) + ((ya2 % (1073741824 : ℕ)) * (yb2 / (1073741824 : ℕ)))) / (1073741824 : ℕ))) + (((4611686018427387904 : ℕ) - ya2) - yb2)) else (18446744073709551615 : ℕ))); let yA3 : ℕ → ℕ := L.yA3 A; let yB3 : ℕ → ℕ := L.yB3 C; let ya3 : ℕ := (yA3 (yp + (3 : ℕ))); let yb3 : ℕ := (yB3 (yq + (3 : ℕ))); let ys4 : ℕ := (ys3 + (if ((ya3 ≤ (2305843009213693952 : ℕ)) ∧ (yb3 ≤ (2305843009213693952 : ℕ))) then ((((ya3 / (1073741824 : ℕ)) * (yb3 / (1073741824 : ℕ))) + ((((ya3 / (1073741824 : ℕ)) * (yb3 % (1073741824 : ℕ))) + ((ya3 % (1073741824 : ℕ)) * (yb3 / (1073741824 : ℕ)))) / (1073741824 : ℕ))) + (((4611686018427387904 : ℕ) - ya3) - yb3)) else (18446744073709551615 : ℕ))); (if (((12682136550675316736 : ℕ) ≤ ys4) ∧ (ys4 < (16140901064495857664 : ℕ))) then ((ys4 - (12682136550675316730 : ℕ)) / (4 : ℕ)) else (18446744073709551615 : ℕ)))

def L.ytail (A : ℕ → ℕ) (C : ℕ → ℕ) (ya : ℕ) (yb : ℕ) (ym : ℕ) (yl : ℕ) : ℕ := (let yo : ℕ := ((4 : ℕ) * (yl % (4294967296 : ℕ))); let yp : ℕ := ((ya % (4294967296 : ℕ)) + yo); let yq : ℕ := ((yb % (4294967296 : ℕ)) + yo); let yr : ℕ := (ym % (4 : ℕ)); let ys0 : ℕ := (3458764513820540928 : ℕ); let yA0 : ℕ → ℕ := L.yA0 A; let yB0 : ℕ → ℕ := L.yB0 C; let ya0 : ℕ := (yA0 (yp + (0 : ℕ))); let yb0 : ℕ := (yB0 (yq + (0 : ℕ))); let ys1 : ℕ := (ys0 + (if ((ya0 ≤ (2305843009213693952 : ℕ)) ∧ (yb0 ≤ (2305843009213693952 : ℕ))) then ((((ya0 / (1073741824 : ℕ)) * (yb0 / (1073741824 : ℕ))) + ((((ya0 / (1073741824 : ℕ)) * (yb0 % (1073741824 : ℕ))) + ((ya0 % (1073741824 : ℕ)) * (yb0 / (1073741824 : ℕ)))) / (1073741824 : ℕ))) + (((4611686018427387904 : ℕ) - ya0) - yb0)) else (18446744073709551615 : ℕ))); let yA1 : ℕ → ℕ := L.yA1 A; let yB1 : ℕ → ℕ := L.yB1 C; let ya1 : ℕ := (if ((1 : ℕ) < yr) then (yA1 (yp + (1 : ℕ))) else (1152921504606846976 : ℕ)); let yb1 : ℕ := (if ((1 : ℕ) < yr) then (yB1 (yq + (1 : ℕ))) else (1152921504606846976 : ℕ)); let ys2 : ℕ := (ys1 + (if ((ya1 ≤ (2305843009213693952 : ℕ)) ∧ (yb1 ≤ (2305843009213693952 : ℕ))) then ((((ya1 / (1073741824 : ℕ)) * (yb1 / (1073741824 : ℕ))) + ((((ya1 / (1073741824 : ℕ)) * (yb1 % (1073741824 : ℕ))) + ((ya1 % (1073741824 : ℕ)) * (yb1 / (1073741824 : ℕ)))) / (1073741824 : ℕ))) + (((4611686018427387904 : ℕ) - ya1) - yb1)) else (18446744073709551615 : ℕ))); let yA2 : ℕ → ℕ := L.yA2 A; let yB2 : ℕ → ℕ := L.yB2 C; let ya2 : ℕ := (if ((2 : ℕ) < yr) then (yA2 (yp + (2 : ℕ))) else (1152921504606846976 : ℕ)); let yb2 : ℕ := (if ((2 : ℕ) < yr) then (yB2 (yq + (2 : ℕ))) else (1152921504606846976 : ℕ)); let ys3 : ℕ := (ys2 + (if ((ya2 ≤ (2305843009213693952 : ℕ)) ∧ (yb2 ≤ (2305843009213693952 : ℕ))) then ((((ya2 / (1073741824 : ℕ)) * (yb2 / (1073741824 : ℕ))) + ((((ya2 / (1073741824 : ℕ)) * (yb2 % (1073741824 : ℕ))) + ((ya2 % (1073741824 : ℕ)) * (yb2 / (1073741824 : ℕ)))) / (1073741824 : ℕ))) + (((4611686018427387904 : ℕ) - ya2) - yb2)) else (18446744073709551615 : ℕ))); (if (((12682136550675316736 : ℕ) ≤ ys3) ∧ (ys3 < (16140901064495857664 : ℕ))) then ((ys3 - (12682136550675316730 : ℕ)) / (4 : ℕ)) else (18446744073709551615 : ℕ)))

def L.fast (A : ℕ → ℕ) (C : ℕ → ℕ) (ya : ℕ) (yb : ℕ) (ym : ℕ) : ℕ := (let yblk : ℕ → ℕ := L.yblk A C ya yb; let ytail : ℕ → ℕ := L.ytail A C ya yb ym; (if ((ya < (4294967296 : ℕ)) ∧ ((yb < (4294967296 : ℕ)) ∧ (ym < (256 : ℕ)))) then (Numerics.fin4 ((∑ yk ∈ Finset.range (ym / (4 : ℕ)), (yblk yk)) + (if ((ym % (4 : ℕ)) = (0 : ℕ)) then (288230376151711745 : ℕ) else (ytail (ym / (4 : ℕ))))) (ym / (4 : ℕ))) else (18446744073709551615 : ℕ)))

def L.slow (A : ℕ → ℕ) (C : ℕ → ℕ) (ya : ℕ) (yb : ℕ) (ym : ℕ) : ℕ := ((if ((ya < (4294967296 : ℕ)) ∧ ((yb < (4294967296 : ℕ)) ∧ (ym < (256 : ℕ)))) then (Numerics.fin4 (∑ yk ∈ Finset.range ((ym / (4 : ℕ)) + (1 : ℕ)), (Numerics.grp (∑ yj ∈ Finset.range (4 : ℕ), (if ((((4 : ℕ) * yk) + yj) < ym) then (Numerics.term (A (ya + (((4 : ℕ) * yk) + yj))) (C (yb + (((4 : ℕ) * yk) + yj)))) else (3458764513820540928 : ℕ))))) (ym / (4 : ℕ))) else (18446744073709551615 : ℕ)))

def L.WT (w : ℕ) (S : ℕ) (i : ℕ) : ℕ := (let a : ℕ := (((i / S) / S) / S); let b : ℕ := (((i / S) / S) % S); let c : ℕ := ((i / S) % S); let e : ℕ := (i % S); (Numerics.wn w c e a b))

def L.F0 (g0 : ℕ) (n0 : ℕ) (i : ℕ) : ℕ := ((Numerics.fdat g0 (i / n0) (i % n0)))

def L.U (g0 : ℕ) (n0 : ℕ) (i : ℕ) : ℕ := ((Numerics.udat g0 (i / n0) (i % n0)))

def L.X (w : ℕ) (S : ℕ) (g0 : ℕ) (n0 : ℕ) (g1 : ℕ) (dX1 : ℕ → ℕ → ℕ → ℕ) (i : ℕ) : ℕ := (let r : ℕ := (i / S); let m : ℕ := (r / n0); let p : ℕ := (r % n0); let L : ℕ := (Numerics.lab g1 m); let l : ℕ := (((L / S) * S) + (i % S)); (if (((Numerics.ad w (Numerics.lab g0 p) l) = (1 : ℕ)) ∧ ((Numerics.po w L l) = (1 : ℕ))) then (dX1 ((p * n0) + (Numerics.off g0 l)) ((m * n0) + (Numerics.off g0 l)) (Numerics.chi g0 l)) else (1152921504606846976 : ℕ)))

def L.Z (w : ℕ) (S : ℕ) (g0 : ℕ) (n0 : ℕ) (g1 : ℕ) (dZ1 : ℕ → ℕ → ℕ → ℕ) (i : ℕ) : ℕ := (let r : ℕ := (i / n0); let p : ℕ := (i % n0); let m : ℕ := (r / S); let c : ℕ := (r % S); let L : ℕ := (Numerics.lab g1 m); let l : ℕ := (Numerics.lab g0 p); let a : ℕ := (l % S); (if (((Numerics.adj w a c) = (1 : ℕ)) ∧ ((Numerics.ad w ((l - a) + c) L) = (1 : ℕ))) then (dZ1 (((((c * S) + (L % S)) * S) + a) * S) (((m * n0) + p) * S) S) else (18446744073709551615 : ℕ)))

def L.xone (dE1 : ℕ → ℕ → ℕ → ℕ) (xa : ℕ) (xb : ℕ) (xk : ℕ) : ℕ := (let xs : ℕ := (Numerics.so xk); (Numerics.cut (dE1 (xa + xs) (xb + xs) (Numerics.sl xk))))

def L.sdot (dE1 : ℕ → ℕ → ℕ → ℕ) (xr : ℕ) (xa : ℕ) (xb : ℕ) : ℕ := (let xo : ℕ := (Numerics.sp xr); let xm : ℕ := ((Numerics.sp (xr + (1 : ℕ))) - xo); let xone : ℕ → ℕ := L.xone dE1 xa xb; (Numerics.fin (∑ xj ∈ Finset.range xm, (xone (xo + xj))) xm))

def L.E (w : ℕ) (S : ℕ) (g0 : ℕ) (n0 : ℕ) (g1 : ℕ) (sE1 : ℕ → ℕ → ℕ → ℕ) (m : ℕ) (q : ℕ) : ℕ := (let L : ℕ := (Numerics.lab g1 m); (if ((Numerics.ad w L (Numerics.lab g1 q)) = (1 : ℕ)) then (if (m ≤ q) then (sE1 (Numerics.pid g0 (1 : ℕ) L) (m * n0) (((q * S) + (L % S)) * n0)) else (18446744073709551615 : ℕ)) else (1152921504606846976 : ℕ)))

def L.F (n1 : ℕ) (E1 : ℕ → ℕ → ℕ) (i : ℕ) : ℕ := ((min (E1 (i / n1) (i % n1)) (E1 (i % n1) (i / n1))))

def L.FF (F0 : ℕ → ℕ) (F1 : ℕ → ℕ) (F2 : ℕ → ℕ) (F3 : ℕ → ℕ) (F4 : ℕ → ℕ) (F5 : ℕ → ℕ) (F6 : ℕ → ℕ) (F7 : ℕ → ℕ) (F8 : ℕ → ℕ) (F9 : ℕ → ℕ) (F10 : ℕ → ℕ) (F11 : ℕ → ℕ) (F12 : ℕ → ℕ) (k : ℕ) (i : ℕ) : ℕ := ((if (k = (0 : ℕ)) then (F0 i) else (if (k = (1 : ℕ)) then (F1 i) else (if (k = (2 : ℕ)) then (F2 i) else (if (k = (3 : ℕ)) then (F3 i) else (if (k = (4 : ℕ)) then (F4 i) else (if (k = (5 : ℕ)) then (F5 i) else (if (k = (6 : ℕ)) then (F6 i) else (if (k = (7 : ℕ)) then (F7 i) else (if (k = (8 : ℕ)) then (F8 i) else (if (k = (9 : ℕ)) then (F9 i) else (if (k = (10 : ℕ)) then (F10 i) else (if (k = (11 : ℕ)) then (F11 i) else (if (k = (12 : ℕ)) then (F12 i) else (18446744073709551615 : ℕ)))))))))))))))

def L.UU (U1 : ℕ → ℕ) (U2 : ℕ → ℕ) (U3 : ℕ → ℕ) (U4 : ℕ → ℕ) (U5 : ℕ → ℕ) (U6 : ℕ → ℕ) (U7 : ℕ → ℕ) (U8 : ℕ → ℕ) (U9 : ℕ → ℕ) (U10 : ℕ → ℕ) (U11 : ℕ → ℕ) (U12 : ℕ → ℕ) (k : ℕ) (i : ℕ) : ℕ := ((if (k = (1 : ℕ)) then (U1 i) else (if (k = (2 : ℕ)) then (U2 i) else (if (k = (3 : ℕ)) then (U3 i) else (if (k = (4 : ℕ)) then (U4 i) else (if (k = (5 : ℕ)) then (U5 i) else (if (k = (6 : ℕ)) then (U6 i) else (if (k = (7 : ℕ)) then (U7 i) else (if (k = (8 : ℕ)) then (U8 i) else (if (k = (9 : ℕ)) then (U9 i) else (if (k = (10 : ℕ)) then (U10 i) else (if (k = (11 : ℕ)) then (U11 i) else (if (k = (12 : ℕ)) then (U12 i) else (18446744073709551615 : ℕ))))))))))))))

def L.ZZ (Z1 : ℕ → ℕ) (Z2 : ℕ → ℕ) (Z3 : ℕ → ℕ) (Z4 : ℕ → ℕ) (Z5 : ℕ → ℕ) (Z6 : ℕ → ℕ) (Z7 : ℕ → ℕ) (Z8 : ℕ → ℕ) (Z9 : ℕ → ℕ) (Z10 : ℕ → ℕ) (Z11 : ℕ → ℕ) (Z12 : ℕ → ℕ) (k : ℕ) (i : ℕ) : ℕ := ((if (k = (1 : ℕ)) then (Z1 i) else (if (k = (2 : ℕ)) then (Z2 i) else (if (k = (3 : ℕ)) then (Z3 i) else (if (k = (4 : ℕ)) then (Z4 i) else (if (k = (5 : ℕ)) then (Z5 i) else (if (k = (6 : ℕ)) then (Z6 i) else (if (k = (7 : ℕ)) then (Z7 i) else (if (k = (8 : ℕ)) then (Z8 i) else (if (k = (9 : ℕ)) then (Z9 i) else (if (k = (10 : ℕ)) then (Z10 i) else (if (k = (11 : ℕ)) then (Z11 i) else (if (k = (12 : ℕ)) then (Z12 i) else (18446744073709551615 : ℕ))))))))))))))

def L.A (FF : ℕ → ℕ → ℕ) (ka : ℕ) (i : ℕ) : ℕ := ((FF ka i))

def L.C (FF : ℕ → ℕ → ℕ) (kb : ℕ) (i : ℕ) : ℕ := ((FF kb i))

def L.PS (t : ℕ) (i : ℕ) : ℕ := ((Numerics.vpos t i))

def L.V (t : ℕ) (dim : ℕ) (PS : ℕ → ℕ) (i : ℕ) : ℕ := ((Numerics.vdat t (i / dim) (PS (i % dim))))

def L.Q (t : ℕ) (nb : ℕ) (i : ℕ) : ℕ := ((Numerics.qdat t (i / nb) (i % nb)))

def L.tent (w : ℕ) (ga : ℕ) (na : ℕ) (nb : ℕ) (Q : ℕ → ℕ) (dT : ℕ → ℕ → ℕ → ℕ) (i : ℕ) (p : ℕ) (q : ℕ) : ℕ := (let x : ℕ := (Q ((i * nb) + q)); (if ((Numerics.qw x) = (0 : ℕ)) then (1152921504606846976 : ℕ) else (if ((Numerics.ad w (Numerics.lab ga p) (Numerics.ql x)) = (1 : ℕ)) then (dT ((p * na) + (Numerics.qo x)) (Numerics.qv x) (Numerics.qw x)) else (18446744073709551615 : ℕ))))

def L.vent (nb : ℕ) (V : ℕ → ℕ) (Q : ℕ → ℕ) (i : ℕ) (q : ℕ) (j : ℕ) : ℕ := (let x : ℕ := (Q ((i * nb) + q)); (if (j < (Numerics.qw x)) then (V ((Numerics.qv x) + j)) else (1152921504606846976 : ℕ)))

def L.vecok (ga : ℕ) (gb : ℕ) (t : ℕ) (nb : ℕ) (V : ℕ → ℕ) (Q : ℕ → ℕ) (i : ℕ) : ℕ := ((if (∀ q : ℕ, q < nb → (((Numerics.qo (Q ((i * nb) + q))) = (Numerics.off ga (Numerics.lab gb q))) ∧ ((Numerics.qw (Q ((i * nb) + q))) ≤ (Numerics.chi ga (Numerics.lab gb q))))) then (if (((Nat.cast (∑ q ∈ Finset.range nb, (∑ j ∈ Finset.range (Numerics.qw (Q ((i * nb) + q))), (Numerics.ab (V ((Numerics.qv (Q ((i * nb) + q))) + j)) (1048576 : ℕ)))) : ℝ) * ((1048576 : ℝ) * Numerics.uu)) ≤ (Numerics.vL t i)) then (if ((((((134 : ℝ) * ((Nat.cast nb : ℝ))) + ((1.5 : ℝ) * (Nat.cast (∑ q ∈ Finset.range nb, (Numerics.qw (Q ((i * nb) + q)))) : ℝ))) * Numerics.uu) + (Numerics.eS gb)) ≤ (Numerics.vD t i)) then (if ((((Numerics.vL t i) * ((Numerics.eF ga) + ((Numerics.eF gb) * ((1 : ℝ) + (Numerics.eF ga))))) + (Numerics.vD t i)) ≤ (Numerics.vY t i)) then (if (((0 : ℝ) < (Numerics.te t i)) ∧ (((0 : ℝ) < (|(Numerics.th t i)|)) ∧ ((Numerics.te t i) ≤ (Numerics.ve t i)))) then (1 : ℕ) else (0 : ℕ)) else (0 : ℕ)) else (0 : ℕ)) else (0 : ℕ)) else (0 : ℕ)))

def L.symok (ga : ℕ) (gb : ℕ) (t : ℕ) (nb : ℕ) (K : ℕ) (vent : ℕ → ℕ → ℕ → ℕ) (gp : ℕ) (i : ℕ) : ℕ := (let c : ℝ := ((1 : ℝ) - ((2 : ℝ) * (Numerics.dU gb))); (if (∀ q : ℕ, q < nb → (∀ j : ℕ, j < (Numerics.chi ga (Numerics.lab gb q)) → ((Numerics.mirror t i (vent i q j) (vent i ((Numerics.off ga (Numerics.lab gb q)) + j) (q - (Numerics.off ga (Numerics.lab gb q))))) = (1 : ℕ)))) then (if ((i < K) ∧ (((1 : ℝ) - (Numerics.ve t i)) ≤ ((c * c) * ((1 : ℝ) - (Numerics.te t i))))) then (if ((((∑ e ∈ Finset.range (Numerics.gL gb), (Numerics.rc ((Numerics.rb t i) + e))) + (Numerics.vr t i)) + ((((2 : ℝ) * ((1 : ℝ) - c)) * ((Numerics.th t i) ^ (2 : ℕ))) * ((1 : ℝ) + (Numerics.te t i)))) ≤ (Numerics.vr (((3 : ℕ) * gp) + (2 : ℕ)) i)) then (1 : ℕ) else (0 : ℕ)) else (0 : ℕ)) else (0 : ℕ)))

def L.T (nb : ℕ) (tent : ℕ → ℕ → ℕ → ℕ) (i : ℕ) (x : ℕ) : ℕ := ((tent i (x / nb) (x % nb)))

def L.Y (ga : ℕ) (gb : ℕ) (nb : ℕ) (da : ℕ) (K : ℕ) (Q : ℕ → ℕ) (vent : ℕ → ℕ → ℕ → ℕ) (i : ℕ) (sY : ℕ → ℕ → ℕ → ℕ) (x : ℕ) : ℕ := (let r : ℕ := (x / da); let j : ℕ := (x % da); let q : ℕ := (r / (2 : ℕ)); let l : ℕ := (Numerics.lab gb q); (if ((r % (2 : ℕ)) = (0 : ℕ)) then (vent i q j) else (if (j < (if (i < K) then (Numerics.chi ga l) else (Numerics.qw (Q ((i * nb) + q))))) then (sY (Numerics.pid gb (0 : ℕ) l) (q * nb) (((Numerics.off ga l) + j) * nb)) else (18446744073709551615 : ℕ))))

def L.hent (da : ℕ) (dH : ℕ → ℕ → ℕ → ℕ) (x : ℕ) (r : ℕ) : ℕ := ((Numerics.cut (dH (r * da) (Numerics.qv x) (Numerics.qw x))))

def L.HG (nb : ℕ) (Q : ℕ → ℕ) (i : ℕ) (hent : ℕ → ℕ → ℕ) (j : ℕ) (s : ℕ) : ℕ := ((if (j < i) then (0 : ℕ) else (∑ q ∈ Finset.range nb, (hent (Q ((j * nb) + q)) ((q * (2 : ℕ)) + s)))))

def L.vec (ga : ℕ) (gb : ℕ) (t : ℕ) (nb : ℕ) (da : ℕ) (nv : ℕ) (K : ℕ) (C : ℕ → ℕ) (V : ℕ → ℕ) (Q : ℕ → ℕ) (tent : ℕ → ℕ → ℕ → ℕ) (vent : ℕ → ℕ → ℕ → ℕ) (i : ℕ) : ℕ := (let T : ℕ → ℕ := L.T nb tent i; let dY : ℕ → ℕ → ℕ → ℕ := L.slow C T; let sY : ℕ → ℕ → ℕ → ℕ := L.sdot dY; let Y : ℕ → ℕ := L.Y ga gb nb da K Q vent i sY; let dH : ℕ → ℕ → ℕ → ℕ := L.slow Y V; let hent : ℕ → ℕ → ℕ := L.hent da dH; let HG : ℕ → ℕ → ℕ := L.HG nb Q i hent; let h : ℝ := (Numerics.th t i); let c1 : ℝ := ((h - (1 : ℝ)) * Numerics.RB); let c2 : ℝ := ((Numerics.vY t i) * Numerics.RB); (if (∀ j : ℕ, j < nv → (((HG j (0 : ℕ)) < (18446744073709551615 : ℕ)) ∧ ((HG j (1 : ℕ)) < (18446744073709551615 : ℕ)))) then (if ((∑ j ∈ Finset.range nv, (if (j < i) then (0 : ℝ) else ((if (i = j) then ((1 : ℝ)) else (2 : ℝ)) * (Numerics.xij t i j (Numerics.fs (HG j (0 : ℕ)) nb) (Numerics.fs (HG j (1 : ℕ)) nb))))) ≤ (Numerics.tfro t i)) then (if ((K ≤ i) ∨ (∀ q : ℕ, q < nb → (∀ j : ℕ, j < (Numerics.chi ga (Numerics.lab gb q)) → (((Y ((((q * (2 : ℕ)) + (1 : ℕ)) * da) + j)) ≤ (2305843009213693952 : ℕ)) ∧ ((Y ((((q * (2 : ℕ)) + (0 : ℕ)) * da) + j)) ≤ (2305843009213693952 : ℕ)))))) then (if ((K ≤ i) ∨ (((∑ q ∈ Finset.range nb, (∑ j ∈ Finset.range (Numerics.chi ga (Numerics.lab gb q)), (Numerics.dev (Y ((((q * (2 : ℕ)) + (1 : ℕ)) * da) + j)) (Y ((((q * (2 : ℕ)) + (0 : ℕ)) * da) + j)) h c1 c2))) * (Numerics.uu ^ (2 : ℕ))) ≤ (Numerics.vr t i))) then (1 : ℕ) else (0 : ℕ)) else (0 : ℕ)) else (0 : ℕ)) else (0 : ℕ)))

def L.Zc (w : ℕ) (S : ℕ) (ZZ : ℕ → ℕ → ℕ) (kb : ℕ) (gb : ℕ) (gp : ℕ) (c : ℕ) (np : ℕ) (x : ℕ) : ℕ := (let q : ℕ := (x / np); let p : ℕ := (x % np); (if (((Numerics.po w c (Numerics.lab gp p)) = (1 : ℕ)) ∧ ((Numerics.ad w c (Numerics.lab gb q)) = (1 : ℕ))) then (ZZ kb ((((q * S) + (c % S)) * np) + p)) else (1152921504606846976 : ℕ)))

def L.Zt (nb : ℕ) (np : ℕ) (Zc : ℕ → ℕ) (x : ℕ) : ℕ := ((Zc (((x % nb) * np) + (x / nb))))

def L.Ut (UU : ℕ → ℕ → ℕ) (kb : ℕ) (np : ℕ) (d : ℕ) (o : ℕ) (x : ℕ) : ℕ := ((UU kb (((o + (x % d)) * np) + (x / d))))

def L.KL (w : ℕ) (gb : ℕ) (gp : ℕ) (c : ℕ) (np : ℕ) (sK : ℕ → ℕ → ℕ → ℕ) (q : ℕ) (j : ℕ) : ℕ := (let e : ℕ := (Numerics.lab gb q); (if ((((Numerics.off gb e) + j) ≤ q) ∧ ((Numerics.ad w c e) = (1 : ℕ))) then (sK (Numerics.pid gp (1 : ℕ) c) (q * np) (((Numerics.off gb e) + j) * np)) else (18446744073709551615 : ℕ)))

def L.KZ (gb : ℕ) (KL : ℕ → ℕ → ℕ) (q : ℕ) (j : ℕ) : ℕ := (let e : ℕ := (Numerics.lab gb q); (if (j < (Numerics.chi gb e)) then (min (KL q j) (KL ((Numerics.off gb e) + j) (q - (Numerics.off gb e)))) else (18446744073709551615 : ℕ)))

def L.TR (nb : ℕ) (tent : ℕ → ℕ → ℕ → ℕ) (o : ℕ) (i : ℕ) (x : ℕ) : ℕ := ((tent i (o + (x / nb)) (x % nb)))

def L.YR (w : ℕ) (gb : ℕ) (nb : ℕ) (gp : ℕ) (c : ℕ) (sR : ℕ → ℕ → ℕ → ℕ) (p : ℕ) (j : ℕ) : ℕ := ((if ((Numerics.po w c (Numerics.lab gp p)) = (1 : ℕ)) then (sR (Numerics.pid gb (0 : ℕ) c) (p * nb) (j * nb)) else (1152921504606846976 : ℕ)))

def L.UX (w : ℕ) (nb : ℕ) (Q : ℕ → ℕ) (gp : ℕ) (c : ℕ) (d : ℕ) (o : ℕ) (dUX : ℕ → ℕ → ℕ → ℕ) (i : ℕ) (p : ℕ) (j : ℕ) : ℕ := (let x : ℕ := (Q ((i * nb) + (o + j))); (if ((Numerics.po w c (Numerics.lab gp p)) = (1 : ℕ)) then (dUX (p * d) (Numerics.qv x) (Numerics.qw x)) else (1152921504606846976 : ℕ)))

def L.KK (gb : ℕ) (nb : ℕ) (da : ℕ) (o : ℕ) (KZ : ℕ → ℕ → ℕ) (dG : ℕ → ℕ → ℕ → ℕ) (d1 : ℕ) (x : ℕ) : ℕ := (let q : ℕ := (x / da); let j : ℕ := (x % da); let z : ℕ := (KZ q j); (if (z < (18446744073709551615 : ℕ)) then (Numerics.diff z (dG ((q * nb) + o) ((((Numerics.off gb (Numerics.lab gb q)) + j) * nb) + o) d1)) else (18446744073709551615 : ℕ)))

def L.PP (nb : ℕ) (da : ℕ) (Q : ℕ → ℕ) (KZ : ℕ → ℕ → ℕ) (i : ℕ) (dP : ℕ → ℕ → ℕ → ℕ) (q : ℕ) (j : ℕ) : ℕ := (let x : ℕ := (Q ((i * nb) + q)); (if ((KZ q j) < (18446744073709551615 : ℕ)) then (dP (((Numerics.qo x) + j) * da) (Numerics.qv x) (Numerics.qw x)) else (18446744073709551615 : ℕ)))

def L.tri (PP : ℕ → ℕ → ℕ) (dl : ℝ) (a : ℕ) (m : ℕ) : ℝ := ((Real.sqrt ((((|(∑ j ∈ Finset.range m, (∑ k ∈ Finset.range m, (((Nat.cast (PP (a + j) k) : ℝ) - Numerics.RB) * ((Nat.cast (PP (a + k) j) : ℝ) - Numerics.RB))))|) * (Numerics.uu ^ (2 : ℕ))) + (((2 : ℝ) * dl) * ((Nat.cast (∑ j ∈ Finset.range m, (∑ k ∈ Finset.range m, (Numerics.ab (PP (a + j) k) (1048576 : ℕ)))) : ℝ) * ((1048576 : ℝ) * Numerics.uu)))) + (((Nat.cast m : ℝ) * dl) ^ (2 : ℕ)))))

def L.triok (PP : ℕ → ℕ → ℕ) (a : ℕ) (m : ℕ) : ℕ := ((if (∀ j : ℕ, j < m → (∀ k : ℕ, k < m → ((PP (a + j) k) ≤ (2305843009213693952 : ℕ)))) then (1 : ℕ) else (0 : ℕ)))

def L.one (w : ℕ) (gb : ℕ) (t : ℕ) (nb : ℕ) (da : ℕ) (V : ℕ → ℕ) (Q : ℕ → ℕ) (tent : ℕ → ℕ → ℕ → ℕ) (gp : ℕ) (c : ℕ) (np : ℕ) (d : ℕ) (o : ℕ) (Zt : ℕ → ℕ) (KZ : ℕ → ℕ → ℕ) (dG : ℕ → ℕ → ℕ → ℕ) (dUX : ℕ → ℕ → ℕ → ℕ) (i : ℕ) : ℕ := (let d1 : ℕ := (min d (Numerics.rd ((Numerics.rb t i) + c))); let TR : ℕ → ℕ := L.TR nb tent o i; let dR : ℕ → ℕ → ℕ → ℕ := L.slow Zt TR; let sR : ℕ → ℕ → ℕ → ℕ := L.sdot dR; let YR : ℕ → ℕ → ℕ := L.YR w gb nb gp c sR; let UX : ℕ → ℕ → ℕ := L.UX w nb Q gp c d o dUX i; let KK : ℕ → ℕ := L.KK gb nb da o KZ dG d1; let dP : ℕ → ℕ → ℕ → ℕ := L.slow KK V; let PP : ℕ → ℕ → ℕ := L.PP nb da Q KZ i dP; let h : ℝ := ((Numerics.sgn t i) * (Numerics.th t i)); let c1 : ℝ := ((h - (1 : ℝ)) * Numerics.RB); let c2 : ℝ := (((Numerics.vY t i) + ((|h|) * (Numerics.vD t i))) * Numerics.RB); let dl : ℝ := (((Numerics.vL t i) * (Numerics.eK gb)) + (((6 : ℝ) + ((1.5 : ℝ) * (Nat.cast da : ℝ))) * Numerics.uu)); let tri : ℕ → ℕ → ℝ := L.tri PP dl; let triok : ℕ → ℕ → ℕ := L.triok PP; (if (∀ p : ℕ, p < np → (∀ j : ℕ, j < d1 → (((YR p j) ≤ (2305843009213693952 : ℕ)) ∧ ((UX p j) ≤ (2305843009213693952 : ℕ))))) then (if (∀ e : ℕ, e < (Numerics.gL gb) → (((Numerics.ad w c e) ≠ (1 : ℕ)) ∨ ((triok (Numerics.off gb e) (Numerics.chi gb e)) = (1 : ℕ)))) then (if ((((2 : ℝ) * ((∑ p ∈ Finset.range np, (if ((Numerics.po w c (Numerics.lab gp p)) = (1 : ℕ)) then (∑ j ∈ Finset.range d1, (Numerics.dev (YR p j) (UX p j) h c1 c2)) else (0 : ℝ))) * (Numerics.uu ^ (2 : ℕ)))) + ((∑ e ∈ Finset.range (Numerics.gL gb), (if ((Numerics.ad w c e) = (1 : ℕ)) then (tri (Numerics.off gb e) (Numerics.chi gb e)) else (0 : ℝ))) ^ (2 : ℕ))) ≤ (Numerics.rc ((Numerics.rb t i) + c))) then (1 : ℕ) else (0 : ℕ)) else (0 : ℕ)) else (0 : ℕ)))

def L.res (w : ℕ) (S : ℕ) (UU : ℕ → ℕ → ℕ) (ZZ : ℕ → ℕ → ℕ) (kb : ℕ) (gb : ℕ) (t : ℕ) (nb : ℕ) (da : ℕ) (C : ℕ → ℕ) (V : ℕ → ℕ) (Q : ℕ → ℕ) (tent : ℕ → ℕ → ℕ → ℕ) (gp : ℕ) (c : ℕ) : ℕ := (let np : ℕ := (Numerics.nn gp); let d : ℕ := (Numerics.chi gb c); let o : ℕ := (Numerics.off gb c); let Zc : ℕ → ℕ := L.Zc w S ZZ kb gb gp c np; let Zt : ℕ → ℕ := L.Zt nb np Zc; let Ut : ℕ → ℕ := L.Ut UU kb np d o; let dK : ℕ → ℕ → ℕ → ℕ := L.slow Zc Zc; let sK : ℕ → ℕ → ℕ → ℕ := L.sdot dK; let KL : ℕ → ℕ → ℕ := L.KL w gb gp c np sK; let KZ : ℕ → ℕ → ℕ := L.KZ gb KL; let dG : ℕ → ℕ → ℕ → ℕ := L.slow C C; let dUX : ℕ → ℕ → ℕ → ℕ := L.slow Ut V; let one : ℕ → ℕ := L.one w gb t nb da V Q tent gp c np d o Zt KZ dG dUX; (if (∀ q : ℕ, q < nb → (((Nat.cast (∑ p ∈ Finset.range np, (Numerics.ab (Zc ((q * np) + p)) (1048576 : ℕ))) : ℝ) * ((1048576 : ℝ) * Numerics.uu)) ≤ (Numerics.zL gb))) then (if (∀ i : ℕ, i < (Numerics.tK (((3 : ℕ) * gp) + (2 : ℕ))) → ((one i) = (1 : ℕ))) then (1 : ℕ) else (0 : ℕ)) else (0 : ℕ)))

def L.test (w : ℕ) (S : ℕ) (g0 : ℕ) (FF : ℕ → ℕ → ℕ) (UU : ℕ → ℕ → ℕ) (ZZ : ℕ → ℕ → ℕ) (ka : ℕ) (kb : ℕ) : ℕ := (let ga : ℕ := (g0 + ka); let gb : ℕ := (g0 + kb); let t : ℕ := (((2 : ℕ) * ga) + gb); let na : ℕ := (Numerics.nn ga); let nb : ℕ := (Numerics.nn gb); let da : ℕ := (Numerics.dm ga); let nv : ℕ := (Numerics.tn t); let K : ℕ := (Numerics.tK t); let dim : ℕ := (Numerics.bo t (Numerics.gL ga)); let A : ℕ → ℕ := L.A FF ka; let C : ℕ → ℕ := L.C FF kb; let PS : ℕ → ℕ := L.PS t; let V : ℕ → ℕ := L.V t dim PS; let Q : ℕ → ℕ := L.Q t nb; let dT : ℕ → ℕ → ℕ → ℕ := L.slow A V; let tent : ℕ → ℕ → ℕ → ℕ := L.tent w ga na nb Q dT; let vent : ℕ → ℕ → ℕ → ℕ := L.vent nb V Q; let vecok : ℕ → ℕ := L.vecok ga gb t nb V Q; let symok : ℕ → ℕ → ℕ := L.symok ga gb t nb K vent; let vec : ℕ → ℕ := L.vec ga gb t nb da nv K C V Q tent vent; let res : ℕ → ℕ → ℕ := L.res w S UU ZZ kb gb t nb da C V Q tent; (if (∀ i : ℕ, i < nv → (((vecok i) = (1 : ℕ)) ∧ ((vec i) = (1 : ℕ)))) then (if ((∑ i ∈ Finset.range nv, (Numerics.tfro t i)) ≤ (1 : ℝ)) then (if ((ka ≠ kb) ∨ ((kb = (0 : ℕ)) ∨ (((Numerics.tK (t - (1 : ℕ))) = (0 : ℕ)) ∨ ((if (∀ i : ℕ, i < (Numerics.tK (t - (1 : ℕ))) → ((symok (gb - (1 : ℕ)) i) = (1 : ℕ))) then (if (∀ c : ℕ, c < (Numerics.gL gb) → ((res (gb - (1 : ℕ)) c) = (1 : ℕ))) then (1 : ℕ) else (0 : ℕ)) else (0 : ℕ)) = (1 : ℕ))))) then (1 : ℕ) else (0 : ℕ)) else (0 : ℕ)) else (0 : ℕ)))

def L.lev (J : ℕ) (w : ℕ) (S : ℕ) (g0 : ℕ) (FF : ℕ → ℕ → ℕ) (k : ℕ) : ℕ := (let g : ℕ := (g0 + k); let n : ℕ := (Numerics.nn g); (if (∀ p : ℕ, p < n → (∀ q : ℕ, q < n → (((FF k ((p * n) + q)) ≤ (2305843009213693952 : ℕ)) ∧ (((FF k ((p * n) + q)) = (FF k ((q * n) + p))) ∧ (((Numerics.ad w (Numerics.lab g p) (Numerics.lab g q)) = (1 : ℕ)) ∨ ((FF k ((p * n) + q)) = (1152921504606846976 : ℕ))))))) then (if (((Nat.cast (∑ p ∈ Finset.range n, (∑ q ∈ Finset.range n, ((Numerics.ab (FF k ((p * n) + q)) (68719476736 : ℕ)) ^ (2 : ℕ)))) : ℝ) * (((68719476736 : ℝ) * Numerics.uu) ^ (2 : ℕ))) ≤ ((Numerics.fr g) ^ (2 : ℕ))) then (if (((0 : ℝ) ≤ (Numerics.fr g)) ∧ (((0 : ℝ) ≤ (Numerics.ph g)) ∧ (((Numerics.ph g) * (((2 : ℝ) * (Numerics.fr g)) + (Numerics.ph g))) ≤ (Numerics.eta g)))) then (if ((k ≠ (0 : ℕ)) ∨ (((Numerics.jc J) = (0 : ℕ)) ∨ ((if (∀ l : ℕ, l < (Numerics.gL g) → ((Numerics.chi g l) = (if ((Numerics.adj w (l / S) (l % S)) = (1 : ℕ)) then (1 : ℕ) else (0 : ℕ)))) then (if (∀ p : ℕ, p < n → (∀ q : ℕ, q < n → ((FF k ((p * n) + q)) = (Numerics.wint g (Numerics.lab g p) (Numerics.lab g q))))) then (1 : ℕ) else (0 : ℕ)) else (0 : ℕ)) = (1 : ℕ)))) then (1 : ℕ) else (0 : ℕ)) else (0 : ℕ)) else (0 : ℕ)) else (0 : ℕ)))

def L.UI (UU : ℕ → ℕ → ℕ) (k : ℕ) (i : ℕ) : ℕ := ((UU (k + (1 : ℕ)) i))

def L.GI (g : ℕ) (h : ℕ) (n : ℕ) (sI : ℕ → ℕ → ℕ → ℕ) (m : ℕ) (j : ℕ) : ℕ := (let l : ℕ := (Numerics.lab h m); (if (j < (Numerics.chi h l)) then (sI (Numerics.pid g (1 : ℕ) l) (m * n) (((Numerics.off h l) + j) * n)) else (18446744073709551615 : ℕ)))

def L.iso (g0 : ℕ) (UU : ℕ → ℕ → ℕ) (k : ℕ) : ℕ := (let g : ℕ := (g0 + k); let h : ℕ := (g + (1 : ℕ)); let n : ℕ := (Numerics.nn g); let UI : ℕ → ℕ := L.UI UU k; let dI : ℕ → ℕ → ℕ → ℕ := L.slow UI UI; let sI : ℕ → ℕ → ℕ → ℕ := L.sdot dI; let GI : ℕ → ℕ → ℕ := L.GI g h n sI; (if ((Numerics.errok g) = (1 : ℕ)) then (if (∀ m : ℕ, m < (Numerics.nn h) → (((Nat.cast (∑ p ∈ Finset.range n, (Numerics.ab (UI ((m * n) + p)) (1048576 : ℕ))) : ℝ) * ((1048576 : ℝ) * Numerics.uu)) ≤ (Numerics.uL h))) then (if (∀ m : ℕ, m < (Numerics.nn h) → (∀ j : ℕ, j < (Numerics.chi h (Numerics.lab h m)) → ((GI m j) ≤ (2305843009213693952 : ℕ)))) then (if (∀ m : ℕ, m < (Numerics.nn h) → ((∑ j ∈ Finset.range (Numerics.chi h (Numerics.lab h m)), ((|((Numerics.fx (GI m j)) - (if (m = ((Numerics.off h (Numerics.lab h m)) + j)) then ((1 : ℝ) - (Numerics.dU h)) else (0 : ℝ)))|) + (Numerics.eS g))) ≤ (Numerics.dU h))) then (1 : ℕ) else (0 : ℕ)) else (0 : ℕ)) else (0 : ℕ)) else (0 : ℕ)))

def L.QT (w : ℕ) (S : ℕ) (g0 : ℕ) (n0 : ℕ) (dQ : ℕ → ℕ → ℕ → ℕ) (i : ℕ) : ℕ := (let r : ℕ := (i % n0); let p : ℕ := ((i / n0) / S); let b : ℕ := ((i / n0) % S); (if (((Numerics.ad w (Numerics.lab g0 p) b) = (1 : ℕ)) ∧ ((Numerics.ad w (Numerics.lab g0 r) b) = (1 : ℕ))) then (dQ ((p * n0) + (Numerics.off g0 b)) ((r * n0) + (Numerics.off g0 b)) (Numerics.chi g0 b)) else (18446744073709551615 : ℕ)))

def L.PH (w : ℕ) (S : ℕ) (g0 : ℕ) (n0 : ℕ) (dPH : ℕ → ℕ → ℕ → ℕ) (i : ℕ) : ℕ := (let a : ℕ := (((i / S) / S) / S); let b : ℕ := (((i / S) / S) % S); let c : ℕ := ((i / S) % S); let e : ℕ := (i % S); let p : ℕ := (Numerics.off g0 a); let r : ℕ := (Numerics.off g0 b); let m : ℕ := (Numerics.chi g0 b); (if ((((Numerics.ad w a c) = (1 : ℕ)) ∧ ((Numerics.ad w b c) = (1 : ℕ))) ∧ (((Numerics.ad w a e) = (1 : ℕ)) ∧ ((Numerics.ad w b e) = (1 : ℕ)))) then (Numerics.fin (∑ j ∈ Finset.range (Numerics.chi g0 a), (Numerics.cut (dPH (((((p + j) * S) + c) * n0) + r) (((((p + j) * S) + e) * n0) + r) m))) (Numerics.chi g0 a)) else (1152921504606846976 : ℕ)))

def L.RR (w : ℕ) (S : ℕ) (x : ℕ) (y : ℕ) (i : ℕ) : ℕ := (let a : ℕ := (((i / S) / S) / S); let b : ℕ := (((i / S) / S) % S); let c : ℕ := ((i / S) % S); let e : ℕ := (i % S); (Numerics.mul1 (Numerics.wn w b e x a) (Numerics.wn w c e y a)))

def L.NN (S : ℕ) (dN : ℕ → ℕ → ℕ → ℕ) (i : ℕ) : ℕ := (let a : ℕ := (((i / S) / S) / S); let b : ℕ := (((i / S) / S) % S); let c : ℕ := ((i / S) % S); let e : ℕ := (i % S); (dN (((((b * S) + c) * S) + e) * S) (((((a * S) + b) * S) + c) * S) S))

def L.MM (S : ℕ) (dM : ℕ → ℕ → ℕ → ℕ) (a : ℕ) (e : ℕ) : ℕ := ((Numerics.fin (∑ b ∈ Finset.range S, (Numerics.cut (Numerics.fin (∑ c ∈ Finset.range S, (Numerics.cut (dM (((((a * S) + b) * S) + c) * S) (((((e * S) + b) * S) + c) * S) S))) S))) S))

def L.trx (w : ℕ) (S : ℕ) (g0 : ℕ) (PH : ℕ → ℕ) (x : ℕ) (y : ℕ) : ℝ := (let RR : ℕ → ℕ := L.RR w S x y; let dN : ℕ → ℕ → ℕ → ℕ := L.slow PH RR; let NN : ℕ → ℕ := L.NN S dN; let dM : ℕ → ℕ → ℕ → ℕ := L.slow RR NN; let MM : ℕ → ℕ → ℕ := L.MM S dM; let er : ℝ := (Numerics.esum S (Numerics.esum S (Numerics.edot S ((2 : ℝ) * Numerics.uu) (Numerics.edot S (Numerics.ephi g0) ((2 : ℝ) * Numerics.uu))))); (∑ a ∈ Finset.range S, (∑ e ∈ Finset.range S, (Numerics.sqr (MM a e) er))))

def L.trace (J : ℕ) (w : ℕ) (S : ℕ) (g0 : ℕ) (n0 : ℕ) (F0 : ℕ → ℕ) (d : ℕ) : ℕ := (let dQ : ℕ → ℕ → ℕ → ℕ := L.slow F0 F0; let QT : ℕ → ℕ := L.QT w S g0 n0 dQ; let dPH : ℕ → ℕ → ℕ → ℕ := L.slow QT QT; let PH : ℕ → ℕ := L.PH w S g0 n0 dPH; let trx : ℕ → ℕ → ℝ := L.trx w S g0 PH; let ep : ℝ := (Numerics.ephi g0); (if (((Numerics.tr0 J) < (100 : ℝ)) ∧ ((Numerics.tr1 J) < (100 : ℝ))) then (if ((∑ a ∈ Finset.range S, (∑ b ∈ Finset.range S, (∑ c ∈ Finset.range S, (∑ e ∈ Finset.range S, (Numerics.sqr (PH ((((((a * S) + b) * S) + c) * S) + e)) ep))))) ≤ (Numerics.tr0 J)) then (if (((Numerics.jx J) = (0 : ℕ)) ∨ ((∑ i ∈ Finset.range (S * S), (trx (i / S) (i % S))) ≤ (Numerics.tr1 J))) then (1 : ℕ) else (0 : ℕ)) else (0 : ℕ)) else (0 : ℕ)))

def L.level (J : ℕ) (g0 : ℕ) (test : ℕ → ℕ → ℕ) (lev : ℕ → ℕ) (iso : ℕ → ℕ) (k : ℕ) : ℕ := ((if ((lev k) = (1 : ℕ)) then (if (((Numerics.tn ((3 : ℕ) * (g0 + k))) = (0 : ℕ)) ∨ ((test k k) = (1 : ℕ))) then (if ((k = (Numerics.jn J)) ∨ (((iso k) = (1 : ℕ)) ∧ (((Numerics.tn (((3 : ℕ) * (g0 + k)) + (1 : ℕ))) = (0 : ℕ)) ∨ ((test k (k + (1 : ℕ))) = (1 : ℕ))))) then (1 : ℕ) else (0 : ℕ)) else (0 : ℕ)) else (0 : ℕ)))

noncomputable def L.job (J : ℕ) : ℕ := (let w : ℕ := (Numerics.jw J); let S : ℕ := (Numerics.SS w); let g0 : ℕ := ((16 : ℕ) * J); let n0 : ℕ := (Numerics.nn g0); let WT : ℕ → ℕ := L.WT w S; let F0 : ℕ → ℕ := L.F0 g0 n0; let g1 : ℕ := (g0 + (1 : ℕ)); let n1 : ℕ := (Numerics.nn g1); let U1 : ℕ → ℕ := L.U g0 n0; let dX1 : ℕ → ℕ → ℕ → ℕ := L.slow F0 U1; let X1 : ℕ → ℕ := L.X w S g0 n0 g1 dX1; let dZ1 : ℕ → ℕ → ℕ → ℕ := L.slow WT X1; let Z1 : ℕ → ℕ := L.Z w S g0 n0 g1 dZ1; let dE1 : ℕ → ℕ → ℕ → ℕ := L.slow U1 Z1; let sE1 : ℕ → ℕ → ℕ → ℕ := L.sdot dE1; let E1 : ℕ → ℕ → ℕ := L.E w S g0 n0 g1 sE1; let … (5303 more characters)
end
end HC

end

section -- H.Spec

/-! Singular values of real symmetric matrices, as sequences. -/
namespace HC
open Finset Matrix
noncomputable section
variable {ι κ : Type} [Fintype ι] [Fintype κ]

lemma dot_nn (x : ι → ℝ) : 0 ≤ x ⬝ᵥ x := sum_nonneg fun _ _ => mul_self_nonneg _

lemma dot_cs (x y : ι → ℝ) : (x ⬝ᵥ y) ^ 2 ≤ (x ⬝ᵥ x) * (y ⬝ᵥ y) := by
  simpa [dotProduct, sq] using sum_mul_sq_le_sq_mul_sq univ x y

lemma dot_tr (U : Matrix ι κ ℝ) (x y) : x ⬝ᵥ Uᵀ *ᵥ y = (U *ᵥ x) ⬝ᵥ y := by
  rw [dotProduct_mulVec, vecMul_transpose]

lemma dot_symm {M : Matrix ι ι ℝ} (hM : M.IsSymm) (x y) : x ⬝ᵥ M *ᵥ y = y ⬝ᵥ M *ᵥ x := by
  rw [dotProduct_comm y, ← dot_tr, hM.eq]

lemma dot_conj (U : Matrix ι κ ℝ) (M : Matrix ι ι ℝ) (x y) :
    x ⬝ᵥ (Uᵀ * M * U) *ᵥ y = (U *ᵥ x) ⬝ᵥ M *ᵥ U *ᵥ y := by
  rw [← mulVec_mulVec, ← mulVec_mulVec, dot_tr]

lemma sum_ext {E : Type} [AddCommMonoid E] {n m : ℕ} (h : n ≤ m) {f : ℕ → E} (hf : ∀ i, n ≤ i → f i = 0) :
    ∑ i ∈ range m, f i = ∑ i ∈ range n, f i :=
  (sum_subset (range_mono h) fun i _ hi => hf i (by simpa using hi)).symm

structure Eig (M : Matrix ι ι ℝ) (N : ℕ) (l : ℕ → ℝ) (u : ℕ → ι → ℝ) : Prop where
  anti : Antitone fun i => |l i|
  zero : ∀ i, N ≤ i → l i = 0 ∧ u i = 0
  orth : ∀ i j, i ≠ j → u i ⬝ᵥ u j = 0
  norm : ∀ i, u i ⬝ᵥ u i = 1 ∨ (l i = 0 ∧ u i = 0)
  comp : ∀ x y, x ⬝ᵥ y = ∑ i ∈ range N, (u i ⬝ᵥ x) * (u i ⬝ᵥ y)
  eig : ∀ i x, u i ⬝ᵥ M *ᵥ x = l i * (u i ⬝ᵥ x)

variable {M : Matrix ι ι ℝ} {N n k K : ℕ} {l h e r s : ℕ → ℝ} {u v : ℕ → ι → ℝ} {t μ : ℝ}

lemma exists_eig (hM : M.IsSymm) : ∃ l N u, Eig M N l u := by
  classical
  have H : M.IsHermitian := by simpa [IsHermitian] using hM.eq
  obtain ⟨N, p, hp⟩ : ∃ (N : ℕ) (p : Fin N ≃ ι), Antitone fun i => |H.eigenvalues (p i)| := by
    let f := fun i => -|H.eigenvalues ((Fintype.equivFin ι).symm i)|
    exact ⟨_, (Tuple.sort f).trans (Fintype.equivFin ι).symm, fun i j hij => neg_le_neg_iff.1 (Tuple.monotone_sort f hij)⟩
  have hi (x y : EuclideanSpace ℝ ι) : inner ℝ x y = x.ofLp ⬝ᵥ y.ofLp := by
    simp [EuclideanSpace.inner_eq_star_dotProduct, dotProduct_comm]
  have ho := orthonormal_iff_ite.1 H.eigenvectorBasis.orthonormal
  --> ho : ∀ (i j : ι), inner ℝ (H.eigenvectorBasis i) (H.eigenvectorBasis j) = if i = j then 1 else 0
  simp only [hi] at ho
  --> ho : ∀ (i j : ι), (H.eigenvectorBasis i).ofLp ⬝ᵥ (H.eigenvectorBasis j).ofLp = if i = j then 1 else 0
  refine ⟨fun i => if h : i < N then H.eigenvalues (p ⟨i, h⟩) else 0, N,
    fun i => if h : i < N then (H.eigenvectorBasis (p ⟨i, h⟩)).ofLp else 0, ?_, ?_, ?_, ?_, ?_, ?_⟩
  --> ⊢ Antitone fun i => |if h : i < N then H.eigenvalues (p ⟨i, h⟩) else 0|
  · intro i j hij
    --> i j : ℕ;  hij : i ≤ j
    --> ⊢ (fun i => …) j ≤ (fun i => |if h : i < N then H.eigenvalues (p ⟨i, h⟩) else 0|) i
    by_cases hj : j < N
    --> hj : j < N
    · simp only [hj, hij.trans_lt hj, dite_true]; /-> ⊢ |H.eigenvalues (p ⟨j, ⋯⟩)| ≤ |H.eigenvalues (p ⟨i, ⋯⟩)| -/ exact hp hij
    --> hj : ¬j < N
    · simp [hj]
  --> ⊢ ∀ (i : ℕ), N ≤ i → (if h : i < N then H.eigenvalues (p ⟨i, h⟩) else 0) = 0 ∧ (if h : i < N then (H.eigenvectorBasis (p ⟨i, h⟩)).ofLp else 0) = 0
  · intro i h; /-> i : ℕ;  h : N ≤ i -/ simp [h.not_gt]
  --> ⊢ ∀ (i j : ℕ), i ≠ j → ((if h : i < N then (H.eigenvectorBasis (p ⟨i, h⟩)).ofLp else 0) ⬝ᵥ if h : j < N then (H.eigenvectorBasis (p ⟨j, h⟩)).ofLp else 0) = 0
  · intro i j h; /-> i j : ℕ;  h : i ≠ j -/ split_ifs <;> simp [ho, h]
  --> ⊢ ∀ (i : ℕ), ((if h : i < N then (H.eigenvectorBasis (p ⟨i, h⟩)).ofLp else 0) ⬝ᵥ if h : i < N then (H.eigenvectorBasis (p ⟨i, h⟩)).ofLp else 0) = 1 ∨ (if h : i < N then H.eigenvalues (p ⟨i, h⟩) else 0) = 0 ∧ (if h : i < N then (H.eigenvectorBasis (p ⟨i, h⟩)).ofLp else 0) = 0
  · intro i; /-> i : ℕ -/ split_ifs <;> simp [ho]
  --> ⊢ ∀ (x y : ι → ℝ), x ⬝ᵥ y = ∑ i ∈ range N, (if h : i < N then (H.eigenvectorBasis (p ⟨i, h⟩)).ofLp else 0) ⬝ᵥ x * (if h : i < N then (H.eigenvectorBasis (p ⟨i, h⟩)).ofLp else 0) ⬝ᵥ y
  · intro x y
    --> x y : ι → ℝ
    have := H.eigenvectorBasis.sum_inner_mul_inner (WithLp.toLp 2 x) (WithLp.toLp 2 y)
    --> this : ∑ i, inner ℝ (WithLp.toLp 2 x) (H.eigenvectorBasis i) * inner ℝ (H.eigenvectorBasis i) (WithLp.toLp 2 y) = inner ℝ (WithLp.toLp 2 x) (WithLp.toLp 2 y)
    simp only [hi] at this
    --> this : ∑ x_1, x ⬝ᵥ (H.eigenvectorBasis x_1).ofLp * (H.eigenvectorBasis x_1).ofLp ⬝ᵥ y = x ⬝ᵥ y
    rw [← this, sum_range, ← p.sum_comp]; /-> ⊢ ∑ i, x ⬝ᵥ (H.eigenvectorBasis (p i)).ofLp * (H.eigenvectorBasis (p i)).ofLp ⬝ᵥ y = ∑ i, (if h : ↑i < N then (H.eigenvectorBasis (p ⟨↑i, h⟩)).ofLp else 0) ⬝ᵥ x * (if h : ↑i < N then (H.eigenvectorBasis (p ⟨↑i, h⟩)).ofLp else 0) ⬝ᵥ y -/ simp [dotProduct_comm]
  --> ⊢ ∀ (i : ℕ) (x : ι → ℝ), (if h : i < N then (H.eigenvectorBasis (p ⟨i, h⟩)).ofLp else 0) ⬝ᵥ M *ᵥ x = (if h : i < N then H.eigenvalues (p ⟨i, h⟩) else 0) * (if h : i < N then (H.eigenvectorBasis (p ⟨i, h⟩)).ofLp else 0) ⬝ᵥ x
  · intro i x; split_ifs
    --> i : ℕ;  x : ι → ℝ;  h✝ : i < N
    --> ⊢ (H.eigenvectorBasis (p ⟨i, h✝⟩)).ofLp ⬝ᵥ M *ᵥ x = H.eigenvalues (p ⟨i, h✝⟩) * (H.eigenvectorBasis (p ⟨i, h✝⟩)).ofLp ⬝ᵥ x
    · rw [dot_symm hM, H.mulVec_eigenvectorBasis]; /-> ⊢ x ⬝ᵥ H.eigenvalues (p ⟨i, h✝⟩) • … = … -/ simp [dotProduct_comm]
    --> i : ℕ;  x : ι → ℝ;  h✝ : ¬i < N  ⊢ 0 ⬝ᵥ M *ᵥ x = 0 * 0 ⬝ᵥ x
    · simp

open Classical in
def sv (M : Matrix ι ι ℝ) (i : ℕ) : ℝ := if h : M.IsSymm then |(exists_eig h).choose i| else 0

lemma sv_spec (hM : M.IsSymm) (k : ℕ) : ∃ l N u, Eig M N l u ∧ k < N ∧ sv M = fun i => |l i| := by
  obtain ⟨N, u, E⟩ := (exists_eig hM).choose_spec
  --> N : ℕ;  u : ℕ → ι → ℝ;  E : Eig M N ⋯.choose u
  refine ⟨_, N + k + 1, u, ⟨E.anti, fun i h => E.zero i (by omega), E.orth, E.norm, fun x y => ?_, E.eig⟩, by omega, ?_⟩
  --> x y : ι → ℝ  ⊢ x ⬝ᵥ y = ∑ i ∈ range (N + k + 1), u i ⬝ᵥ x * u i ⬝ᵥ y
  · rw [E.comp, sum_ext (show N ≤ N + k + 1 by omega)]; intro i h; /-> i : ℕ;  h : N ≤ i  ⊢ u i ⬝ᵥ x * u i ⬝ᵥ y = 0 -/ simp [(E.zero i h).2]
  --> ⊢ sv M = fun i => |⋯.choose i|
  · ext i; /-> i : ℕ  ⊢ sv M i = |⋯.choose i| -/ simp [sv, hM]

structure Line (s : ℕ → ℝ) : Prop where
  anti : Antitone s
  nn : ∀ i, 0 ≤ s i
  zero : ∃ N, ∀ i, N ≤ i → s i = 0

lemma sv_line (M : Matrix ι ι ℝ) : Line (sv M) := by
  by_cases hM : M.IsSymm
  --> hM : M.IsSymm
  · obtain ⟨l, N, u, E, -, h⟩ := sv_spec hM 0
    --> l : ℕ → ℝ;  N : ℕ;  u : ℕ → ι → ℝ;  E : Eig M N l u;  h : sv M = fun i => |l i|
    rw [h]; /-> ⊢ Line fun i => |l i| -/ exact ⟨E.anti, by simp, N, fun i h => by simp [E.zero i h]⟩
  --> hM : ¬M.IsSymm
  · constructor <;> simp [sv, hM, Antitone]

/-- The moment of order `2 * p + 2`. -/
def mom (s : ℕ → ℝ) (p : ℕ) : ℝ := ∑' i, s i ^ (2 * p + 2)

lemma mom_eq (h : ∀ i, N ≤ i → s i = 0) (p) : mom s p = ∑ i ∈ range N, s i ^ (2 * p + 2) :=
  tsum_eq_sum fun i hi => by simp [h i (by simpa using hi)]

lemma Line.sum (L : Line s) (k) : ∃ N, k < N ∧ ∀ p, mom s p = ∑ i ∈ range N, s i ^ (2 * p + 2) := by
  obtain ⟨N, h⟩ := L.zero
  --> N : ℕ;  h : ∀ (i : ℕ), N ≤ i → s i = 0
  exact ⟨N + k + 1, by omega, mom_eq fun i hi => h i (by omega)⟩

lemma Eig.trace_eq [DecidableEq ι] (E : Eig M N l u) (n : ℕ) : (M ^ (n + 1)).trace = ∑ i ∈ range N, l i ^ (n + 1) := by
  have h1 (n i x) : u i ⬝ᵥ (M ^ n) *ᵥ x = l i ^ n * (u i ⬝ᵥ x) := by
    induction n with
    --> ⊢ u i ⬝ᵥ M ^ 0 *ᵥ x = l i ^ 0 * u i ⬝ᵥ x
    | zero => simp
    --> ih : u i ⬝ᵥ M ^ n *ᵥ x = l i ^ n * u i ⬝ᵥ x  ⊢ u i ⬝ᵥ M ^ (n + 1) *ᵥ x = l i ^ (n + 1) * u i ⬝ᵥ x
    | succ n ih => rw [pow_succ', ← mulVec_mulVec, E.eig, ih]; /-> ⊢ l i * (l i ^ n * u i ⬝ᵥ x) = l i ^ (n + 1) * u i ⬝ᵥ x -/ ring
  have h2 (n : ℕ) (a) : (M ^ n) a a = ∑ i ∈ range N, l i ^ n * (u i a * u i a) := by
    have := E.comp (Pi.single a 1) ((M ^ n) *ᵥ Pi.single a 1)
    --> this : Pi.single a 1 ⬝ᵥ M ^ n *ᵥ Pi.single a 1 = ∑ i ∈ range N, u i ⬝ᵥ Pi.single a 1 * u i ⬝ᵥ M ^ n *ᵥ Pi.single a 1
    simp only [h1] at this
    --> this : … = ∑ x ∈ range N, u x ⬝ᵥ Pi.single a 1 * (l x ^ n * u x ⬝ᵥ Pi.single a 1)
    simpa [mul_left_comm] using this
  simp only [trace, diag_apply, h2]
  --> ⊢ ∑ i, ∑ i_1 ∈ range N, l i_1 ^ (n + 1) * (u i_1 i * u i_1 i) = ∑ i ∈ range N, l i ^ (n + 1)
  rw [sum_comm]; refine sum_congr rfl fun i _ => ?_
  --> i : ℕ;  x✝ : i ∈ range N  ⊢ ∑ x, l i ^ (n + 1) * (u i x * u i x) = l i ^ (n + 1)
  rw [← mul_sum]
  --> ⊢ l i ^ (n + 1) * ∑ i_1, u i i_1 * u i i_1 = l i ^ (n + 1)
  rcases E.norm i with h | h
  --> h : u i ⬝ᵥ u i = 1
  · rw [← dotProduct, h, mul_one]
  --> h : l i = 0 ∧ u i = 0
  · simp [h]

lemma mom_sv [DecidableEq ι] (hM : M.IsSymm) (p) : mom (sv M) p = (M ^ (2 * p + 1 + 1)).trace := by
  obtain ⟨l, N, u, E, -, h⟩ := sv_spec hM 0
  --> l : ℕ → ℝ;  N : ℕ;  u : ℕ → ι → ℝ;  E : Eig M N l u;  h : sv M = fun i => |l i|
  rw [E.trace_eq, h, mom_eq (N := N) fun i h => by simp [E.zero i h]]
  --> ⊢ ∑ i ∈ range N, |l i| ^ (2 * p + 2) = ∑ i ∈ range N, l i ^ (2 * p + 1 + 1)
  exact sum_congr rfl fun i _ => Even.pow_abs ⟨p + 1, by ring⟩ _

lemma sv_zero (hM : M.IsSymm) (hk : Fintype.card ι ≤ k) : sv M k = 0 := by
  classical
  obtain ⟨l, N, u, E, hN, h⟩ := sv_spec hM k
  --> l : ℕ → ℝ;  N : ℕ;  u : ℕ → ι → ℝ;  E : Eig M N l u;  hN : k < N;  h : sv M = fun i => |l i|
  by_contra h0
  --> h0 : ¬sv M k = 0  ⊢ False
  simp only [h, abs_eq_zero] at h0
  --> h0 : ¬l k = 0
  have h1 := sum_congr (s₁ := univ) rfl fun a _ => E.comp (Pi.single a 1) (Pi.single a 1)
  --> h1 : ∑ a, Pi.single a 1 ⬝ᵥ Pi.single a 1 = ∑ a, ∑ i ∈ range N, u i ⬝ᵥ Pi.single a 1 * u i ⬝ᵥ Pi.single a 1
  simp only [dotProduct_single, Pi.single_eq_same, mul_one] at h1
  --> h1 : ∑ x, 1 = ∑ x, ∑ x_1 ∈ range N, u x_1 x * u x_1 x
  rw [sum_comm] at h1
  --> h1 : ∑ x, 1 = ∑ y ∈ range N, ∑ x, u y x * u y x
  have h2 := (sum_le_sum_of_subset_of_nonneg (range_mono (show k + 1 ≤ N from hN)) fun i _ _ => dot_nn (u i)).trans h1.ge
  --> h2 : ∑ i ∈ range (k + 1), u i ⬝ᵥ u i ≤ ∑ x, 1
  rw [sum_congr (g := fun _ => 1) rfl fun i hi => (E.norm i).resolve_right fun h => by
    --> i : ℕ;  hi : i ∈ range (k + 1);  h : l i = 0 ∧ u i = 0
    simpa [h, h0] using E.anti (mem_range_succ_iff.1 hi)] at h2
  --> h2 : ∑ x ∈ range (k + 1), 1 ≤ ∑ x, 1
  simp at h2; norm_cast at h2; /-> h2 : k + 1 ≤ Fintype.card ι -/ omega

def sg (b : Bool) : ℝ := if b then 1 else -1

lemma sg_le (b) (x : ℝ) : sg b * x ≤ |x| := by cases b <;> simp [sg, le_abs_self, neg_le_abs]

lemma sg_eq (x : ℝ) : sg (decide (0 < x)) * x = |x| := by
  by_cases h : 0 < x
  --> h : 0 < x
  · simp [sg, h, abs_of_pos]
  --> h : ¬0 < x
  · simp [sg, h, abs_of_nonpos (not_lt.1 h)]

lemma sg_pos {b} {x : ℝ} (h : 0 < sg b * x) : decide (0 < x) = b := by
  cases b <;> simp [sg] at h ⊢ <;> linarith

def Cap (M : Matrix ι ι ℝ) (t : ℝ) (k : ℕ) : Prop := ∃ (c : ℕ → ι → ℝ) (σ : ℕ → Bool),
  ∀ τ x, (∀ i < k, σ i = τ → c i ⬝ᵥ x = 0) → sg τ * (x ⬝ᵥ M *ᵥ x) ≤ t * (x ⬝ᵥ x)

lemma cap_sv (hM : M.IsSymm) (k) : Cap M (sv M k) k := by
  obtain ⟨l, N, u, E, -, h⟩ := sv_spec hM 0
  --> l : ℕ → ℝ;  N : ℕ;  u : ℕ → ι → ℝ;  E : Eig M N l u;  h : sv M = fun i => |l i|
  refine ⟨u, fun i => decide (0 < l i), fun τ x hx => ?_⟩
  --> τ : Bool;  x : ι → ℝ;  hx : ∀ i < k, (fun i => decide (0 < l i)) i = τ → u i ⬝ᵥ x = 0
  --> ⊢ sg τ * x ⬝ᵥ M *ᵥ x ≤ sv M k * x ⬝ᵥ x
  rw [E.comp, E.comp x x, mul_sum, mul_sum, h]
  --> ⊢ ∑ i ∈ range N, sg τ * (u i ⬝ᵥ x * u i ⬝ᵥ M *ᵥ x) ≤ ∑ i ∈ range N, (fun i => |l i|) k * (u i ⬝ᵥ x * u i ⬝ᵥ x)
  refine sum_le_sum fun i _ => ?_
  --> i : ℕ;  x✝ : i ∈ range N
  --> ⊢ sg τ * (u i ⬝ᵥ x * u i ⬝ᵥ M *ᵥ x) ≤ (fun i => |l i|) k * (u i ⬝ᵥ x * u i ⬝ᵥ x)
  rw [E.eig]
  --> ⊢ sg τ * (u i ⬝ᵥ x * (l i * u i ⬝ᵥ x)) ≤ (fun i => |l i|) k * (u i ⬝ᵥ x * u i ⬝ᵥ x)
  by_cases h1 : sg τ * l i ≤ |l k|
  --> h1 : sg τ * l i ≤ |l k|
  · nlinarith [mul_self_nonneg (u i ⬝ᵥ x)]
  --> h1 : ¬sg τ * l i ≤ |l k|
  · rw [hx i (not_le.1 fun h => h1 ((sg_le _ _).trans (E.anti h))) (sg_pos ((abs_nonneg _).trans_lt (not_le.1 h1)))]
    --> ⊢ sg τ * (0 * (l i * 0)) ≤ (fun i => |l i|) k * (0 * 0)
    simp

def lc (n : ℕ) (v : ℕ → ι → ℝ) (α : ℕ → ℝ) : ι → ℝ := ∑ i ∈ range n, α i • v i

lemma dot_lc (x : ι → ℝ) (α) : x ⬝ᵥ lc n v α = ∑ i ∈ range n, α i * (x ⬝ᵥ v i) := by
  simp [lc, dotProduct_sum]

lemma mulVec_lc (U : Matrix κ ι ℝ) (α) : U *ᵥ lc n v α = lc n (fun i => U *ᵥ v i) α := by
  simp [lc, mulVec_sum, mulVec_smul]

lemma lc_lc (α) : lc n u α ⬝ᵥ lc n v α = ∑ i ∈ range n, ∑ j ∈ range n, α i * α j * (u j ⬝ᵥ v i) := by
  simp only [dot_lc, dotProduct_comm (lc _ _ _) (v _), mul_sum, mul_assoc, dotProduct_comm (v _) (u _)]

def Fam (M : Matrix ι ι ℝ) (n : ℕ) (v : ℕ → ι → ℝ) (h e : ℕ → ℝ) : Prop := ∀ α,
  |lc n v α ⬝ᵥ lc n v α - ∑ i ∈ range n, α i ^ 2| ≤ ∑ i ∈ range n, e i * α i ^ 2 ∧
  |lc n v α ⬝ᵥ M *ᵥ lc n v α - ∑ i ∈ range n, h i * α i ^ 2| ≤ ∑ i ∈ range n, e i * |h i| * α i ^ 2

lemma sum_cut {E : Type} [AddCommMonoid E] (hk : k ≤ n) (f : ℕ → E) :
    ∑ i ∈ range n, (if i < k then f i else 0) = ∑ i ∈ range k, f i := by
  rw [sum_ext hk fun i h => if_neg h.not_gt]
  exact sum_congr rfl fun i h => if_pos (mem_range.1 h)

lemma Fam.mono (F : Fam M n v h e) (hk : k ≤ n) : Fam M k v h e := fun α => by
  --> ⊢ |lc k v α ⬝ᵥ lc k v α - ∑ i ∈ range k, α i ^ 2| ≤ ∑ i ∈ range k, e i * α i ^ 2 ∧ |lc k v α ⬝ᵥ M *ᵥ lc k v α - ∑ i ∈ range k, h i * α i ^ 2| ≤ ∑ i ∈ range k, e i * |h i| * α i ^ 2
  simpa [lc, sum_cut hk] using F fun i => if i < k then α i else 0

lemma Fam.one (F : Fam M n v h e) (hk : k < n) :
    |v k ⬝ᵥ v k - 1| ≤ e k ∧ |v k ⬝ᵥ M *ᵥ v k - h k| ≤ e k * |h k| := by
  simpa [lc, hk] using F fun i => if i = k then 1 else 0

lemma exists_ker (k) (A : ℕ → ℕ → ℝ) : ∃ α : ℕ → ℝ, (∃ j < k + 1, α j ≠ 0) ∧
    ∀ i < k, ∑ j ∈ range (k + 1), A i j * α j = 0 := by
  obtain ⟨x, h1, h2⟩ := Submodule.exists_mem_ne_zero_of_ne_bot <|
    LinearMap.ker_ne_bot_of_finrank_lt (f := (of fun (i : Fin k) (j : Fin (k + 1)) => A i j).mulVecLin) (by simp)
  --> x : Fin (k + 1) → ℝ;  h1 : x ∈ (of fun i j => A ↑i ↑j).mulVecLin.ker;  h2 : x ≠ 0
  obtain ⟨j, hj⟩ := Function.ne_iff.1 h2
  --> j : Fin (k + 1);  hj : x j ≠ 0 j
  refine ⟨fun j => x (Fin.ofNat _ j), ⟨j, j.2, by simpa using hj⟩, fun i hi => ?_⟩
  --> i : ℕ;  hi : i < k  ⊢ ∑ j ∈ range (k + 1), A i j * (fun j => x (Fin.ofNat (k + 1) j)) j = 0
  simpa [sum_range, mulVec, dotProduct] using congrFun (LinearMap.mem_ker.1 h1) ⟨i, hi⟩

lemma Cap.low (C : Cap M t k) (ht : 0 ≤ t) (F : Fam M (k + 1) v h e) :
    ∃ i ≤ k, |h i| * (1 - e i) ≤ t * (1 + e i) := by
  obtain ⟨c, σ, C⟩ := C
  --> c : ℕ → ι → ℝ;  σ : ℕ → Bool
  --> C : ∀ (τ : Bool) (x : ι → ℝ), (∀ i < k, σ i = τ → c i ⬝ᵥ x = 0) → sg τ * x ⬝ᵥ M *ᵥ x ≤ t * x ⬝ᵥ x
  obtain ⟨β, ⟨j, hj, h1⟩, h2⟩ := exists_ker k fun i j => if decide (0 < h j) = σ i then c i ⬝ᵥ v j else 0
  --> β : ℕ → ℝ
  --> h2 : ∀ i < k, ∑ j ∈ range (k + 1), (if decide (0 < h j) = σ i then c i ⬝ᵥ v j else 0) * β j = 0
  --> j : ℕ;  hj : j < k + 1;  h1 : β j ≠ 0
  generalize hτ : decide (0 < h j) = τ
  --> τ : Bool;  hτ : decide (0 < h j) = τ
  let α := fun i => if decide (0 < h i) = τ then β i else 0
  have h3 := C τ (lc (k + 1) v α) fun i hi hs => by
    --> i : ℕ;  hi : i < k;  hs : σ i = τ  ⊢ c i ⬝ᵥ lc (k + 1) v α = 0
    rw [dot_lc, ← h2 i hi]; /-> ⊢ ∑ i_1 ∈ range (k + 1), α i_1 * c i ⬝ᵥ v i_1 = ∑ j ∈ range (k + 1), (if decide (0 < h j) = σ i then c i ⬝ᵥ v j else 0) * β j -/ simp [α, hs, mul_comm]
  --> h3 : sg τ * lc (k + 1) v α ⬝ᵥ M *ᵥ lc (k + 1) v α ≤ t * lc (k + 1) v α ⬝ᵥ lc (k + 1) v α
  by_contra! hc
  --> hc : ∀ i ≤ k, t * (1 + e i) < |h i| * (1 - e i)  ⊢ False
  have h4 : 0 < ∑ i ∈ range (k + 1), (sg τ * (h i * α i ^ 2) - e i * |h i| * α i ^ 2 - t * α i ^ 2 - t * (e i * α i ^ 2)) := by
    have (i : ℕ) : sg τ * (h i * α i ^ 2) = |h i| * α i ^ 2 := by
      simp only [α]; split_ifs with h5
      --> h5 : decide (0 < h i) = τ  ⊢ sg τ * (h i * β i ^ 2) = |h i| * β i ^ 2
      · rw [← sg_eq, h5, mul_assoc]
      --> h5 : ¬decide (0 < h i) = τ  ⊢ sg τ * (h i * 0 ^ 2) = |h i| * 0 ^ 2
      · simp
    simp only [this]
    --> ⊢ 0 < ∑ x ∈ range (k + 1), (|h x| * α x ^ 2 - e x * |h x| * α x ^ 2 - t * α x ^ 2 - t * (e x * α x ^ 2))
    refine sum_pos' (fun i hi => ?_) ⟨j, mem_range.2 hj, ?_⟩
    --> i : ℕ;  hi : i ∈ range (k + 1)
    --> ⊢ 0 ≤ |h i| * α i ^ 2 - e i * |h i| * α i ^ 2 - t * α i ^ 2 - t * (e i * α i ^ 2)
    · nlinarith only [hc i (mem_range_succ_iff.1 hi), sq_nonneg (α i)]
    --> ⊢ 0 < |h j| * α j ^ 2 - e j * |h j| * α j ^ 2 - t * α j ^ 2 - t * (e j * α j ^ 2)
    · have : 0 < α j ^ 2 := by simp only [α, hτ, if_true]; /-> ⊢ 0 < β j ^ 2 -/ positivity
      nlinarith only [hc j (by omega), this]
  simp only [sum_sub_distrib, ← mul_sum] at h4
  --> h4 : 0 < sg τ * ∑ i ∈ range (k + 1), h i * α i ^ 2 - ∑ x ∈ range (k + 1), e x * |h x| * α x ^ 2 - t * ∑ i ∈ range (k + 1), α i ^ 2 - t * ∑ i ∈ range (k + 1), e i * α i ^ 2
  have h5 := mul_le_mul_of_nonneg_left (abs_le.1 (F α).1).2 ht
  --> h5 : t * (lc (k + 1) v α ⬝ᵥ lc (k + 1) v α - ∑ i ∈ range (k + 1), α i ^ 2) ≤ t * ∑ i ∈ range (k + 1), e i * α i ^ 2
  have h6 := (F α).2
  --> h6 : |lc (k + 1) v α ⬝ᵥ M *ᵥ lc (k + 1) v α - ∑ i ∈ range (k + 1), h i * α i ^ 2| ≤ ∑ i ∈ range (k + 1), e i * |h i| * α i ^ 2
  rw [abs_sub_comm] at h6
  --> h6 : |∑ i ∈ range (k + 1), h i * α i ^ 2 - …| ≤ …
  linarith [(sg_le τ _).trans h6]

lemma Cap.le (C : Cap M t k) (hM : M.IsSymm) (ht : 0 ≤ t) : sv M k ≤ t := by
  obtain ⟨l, N, u, E, -, h⟩ := sv_spec hM 0
  --> l : ℕ → ℝ;  N : ℕ;  u : ℕ → ι → ℝ;  E : Eig M N l u;  h : sv M = fun i => |l i|
  simp only [h]
  --> ⊢ |l k| ≤ t
  by_cases h0 : l k = 0
  --> h0 : l k = 0
  · simpa [h0]
  --> h0 : ¬l k = 0
  have h1 (α) (i) (hi : i ∈ range (k + 1)) : lc (k + 1) u α ⬝ᵥ u i = α i := by
    rw [dotProduct_comm, dot_lc, sum_eq_single_of_mem i hi fun j _ h => by simp [E.orth i j h.symm]]
    --> ⊢ α i * u i ⬝ᵥ u i = α i
    rcases E.norm i with h | h
    --> h : u i ⬝ᵥ u i = 1
    · simp [h]
    --> h : l i = 0 ∧ u i = 0
    · simpa [h, h0] using E.anti (mem_range_succ_iff.1 hi)
  have F : Fam M (k + 1) u l 0 := fun α => by
    --> α : ℕ → ℝ
    --> ⊢ |lc (k + 1) u α ⬝ᵥ lc (k + 1) u α - ∑ i ∈ range (k + 1), α i ^ 2| ≤ ∑ i ∈ range (k + 1), 0 i * α i ^ 2 ∧ |lc (k + 1) u α ⬝ᵥ M *ᵥ lc (k + 1) u α - ∑ i ∈ range (k + 1), l i * α i ^ 2| ≤ ∑ i ∈ range (k + 1), 0 i * |l i| * α i ^ 2
    simp only [Pi.zero_apply, zero_mul, sum_const_zero, abs_nonpos_iff, sub_eq_zero]
    --> ⊢ lc (k + 1) u α ⬝ᵥ lc (k + 1) u α = ∑ i ∈ range (k + 1), α i ^ 2 ∧ … = ∑ i ∈ range (k + 1), l i * α i ^ 2
    rw [dot_lc, dotProduct_comm, dot_lc]
    --> ⊢ ∑ i ∈ range (k + 1), α i * lc (k + 1) u α ⬝ᵥ u i = ∑ i ∈ range (k + 1), α i ^ 2 ∧ ∑ i ∈ range (k + 1), α i * M *ᵥ lc (k + 1) u α ⬝ᵥ u i = ∑ i ∈ range (k + 1), l i * α i ^ 2
    constructor <;> refine sum_congr rfl fun i hi => ?_
    --> i : ℕ;  hi : i ∈ range (k + 1)  ⊢ α i * lc (k + 1) u α ⬝ᵥ u i = α i ^ 2
    · rw [h1 α i hi, sq]
    --> i : ℕ;  hi : i ∈ range (k + 1)  ⊢ α i * M *ᵥ lc (k + 1) u α ⬝ᵥ u i = l i * α i ^ 2
    · rw [dotProduct_comm, E.eig, dotProduct_comm, h1 α i hi]; /-> ⊢ α i * (l i * α i) = l i * α i ^ 2 -/ ring
  obtain ⟨i, hi, h2⟩ := C.low ht F
  --> i : ℕ;  hi : i ≤ k;  h2 : |l i| * (1 - 0 i) ≤ t * (1 + 0 i)
  exact (E.anti hi).trans (by simpa using h2)

def Iso (c : ℝ) (U : Matrix ι κ ℝ) : Prop :=
  0 ≤ c ∧ ∀ x, c * (x ⬝ᵥ x) ≤ (U *ᵥ x) ⬝ᵥ U *ᵥ x ∧ (U *ᵥ x) ⬝ᵥ U *ᵥ x ≤ x ⬝ᵥ x

lemma symm_conj (hM : M.IsSymm) (U : Matrix ι κ ℝ) : (Uᵀ * M * U).IsSymm := by
  simp [Matrix.IsSymm, hM.eq, Matrix.mul_assoc]

lemma Iso.sv_le {c} {U : Matrix ι κ ℝ} (I : Iso c U) (hM : M.IsSymm) (k) : sv (Uᵀ * M * U) k ≤ sv M k := by
  obtain ⟨c, σ, C⟩ := cap_sv hM k
  --> I : Iso c✝ U;  c : ℕ → ι → ℝ;  σ : ℕ → Bool
  --> C : ∀ (τ : Bool) (x : ι → ℝ), (∀ i < k, σ i = τ → c i ⬝ᵥ x = 0) → sg τ * x ⬝ᵥ M *ᵥ x ≤ sv M k * x ⬝ᵥ x
  refine Cap.le ⟨fun i => c i ᵥ* U, σ, fun τ x hx => ?_⟩ (symm_conj hM U) ((sv_line M).nn k)
  --> τ : Bool;  x : κ → ℝ;  hx : ∀ i < k, σ i = τ → (fun i => c i ᵥ* U) i ⬝ᵥ x = 0
  --> ⊢ sg τ * x ⬝ᵥ (Uᵀ * M * U) *ᵥ x ≤ sv M k * x ⬝ᵥ x
  rw [dot_conj]
  --> ⊢ sg τ * U *ᵥ x ⬝ᵥ M *ᵥ U *ᵥ x ≤ sv M k * x ⬝ᵥ x
  exact (C τ _ (by simpa only [dotProduct_mulVec] using hx)).trans (mul_le_mul_of_nonneg_left (I.2 x).2 ((sv_line M).nn k))

def Lo (s : ℕ → ℝ) (n : ℕ) (h e : ℕ → ℝ) : Prop := ∀ k < n, ∃ i ≤ k, |h i| * (1 - e i) ≤ s k * (1 + e i)

lemma Fam.lo (F : Fam M n v h e) (hM : M.IsSymm) (hs : ∀ k, sv M k ≤ s k) : Lo s n h e := fun k hk => by
  --> ⊢ ∃ i ≤ k, |h i| * (1 - e i) ≤ s k * (1 + e i)
  obtain ⟨c, σ, C⟩ := cap_sv hM k
  --> c : ℕ → ι → ℝ;  σ : ℕ → Bool
  --> C : ∀ (τ : Bool) (x : ι → ℝ), (∀ i < k, σ i = τ → c i ⬝ᵥ x = 0) → sg τ * x ⬝ᵥ M *ᵥ x ≤ sv M k * x ⬝ᵥ x
  exact Cap.low ⟨c, σ, fun τ x hx => (C τ x hx).trans (mul_le_mul_of_nonneg_right (hs k) (dot_nn x))⟩
    (((sv_line M).nn k).trans (hs k)) (F.mono hk)

lemma jensen {w : ℕ → ℝ} {d : ℝ} (hw : ∀ i, 0 ≤ w i) (hs : ∀ i, 0 ≤ s i) (h1 : ∑ i ∈ range N, w i ≤ 1) (hd : 0 ≤ d)
    (h2 : d ≤ ∑ i ∈ range N, w i * s i) (p : ℕ) : d ^ (p + 1) ≤ ∑ i ∈ range N, w i * s i ^ (p + 1) := by
  have : ∑ i ∈ range N, ((p + 1) * d ^ p * (w i * s i) - p * d ^ (p + 1) * w i) ≤ ∑ i ∈ range N, w i * s i ^ (p + 1) := by
    refine sum_le_sum fun i _ => ?_
    --> i : ℕ;  x✝ : i ∈ range N
    --> ⊢ (↑p + 1) * d ^ p * (w i * s i) - ↑p * d ^ (p + 1) * w i ≤ w i * s i ^ (p + 1)
    have := mul_le_mul_of_nonneg_left (pow_add_mul_le_add_pow (b := s i - d) hd (by linarith [hs i]) (p + 1)) (hw i)
    --> this : w i * (d ^ (p + 1) + ↑(p + 1) * d ^ (p + 1 - 1) * (s i - d)) ≤ w i * (d + (s i - d)) ^ (p + 1)
    simp only [add_sub_cancel, Nat.add_sub_cancel] at this
    --> this : w i * (d ^ (p + 1) + ↑(p + 1) * d ^ p * (s i - d)) ≤ w i * s i ^ (p + 1)
    refine le_trans (le_of_eq ?_) this
    --> ⊢ (↑p + 1) * d ^ p * (w i * s i) - ↑p * d ^ (p + 1) * w i = w i * (d ^ (p + 1) + ↑(p + 1) * d ^ p * (s i - d))
    push_cast; /-> ⊢ (↑p + 1) * d ^ p * (w i * s i) - ↑p * d ^ (p + 1) * w i = w i * (d ^ (p + 1) + (↑p + 1) * d ^ p * (s i - d)) -/ ring
  rw [sum_sub_distrib, ← mul_sum, ← mul_sum] at this
  --> this : (↑p + 1) * d ^ p * ∑ i ∈ range N, w i * s i - ↑p * d ^ (p + 1) * ∑ i ∈ range N, w i ≤ ∑ i ∈ range N, w i * s i ^ (p + 1)
  grw [← this, h1, ← h2]; apply le_of_eq; /-> ⊢ d ^ (p + 1) = (↑p + 1) * d ^ p * d - ↑p * d ^ (p + 1) * 1 -/ ring

lemma Eig.one (E : Eig M N l u) (hK : K < N) {x} {ω d : ℝ} (h0 : 0 < ω) (h1 : x ⬝ᵥ x ≤ ω) (hd : 0 ≤ d)
    (h2 : d * ω ≤ |x ⬝ᵥ M *ᵥ x|) (p : ℕ) :
    d ^ (p + 1) ≤ |l K| ^ (p + 1) + ∑ j ∈ range K, (u j ⬝ᵥ x) ^ 2 / ω * (|l j| ^ (p + 1) - |l K| ^ (p + 1)) := by
  have h3 : ∑ j ∈ range N, (u j ⬝ᵥ x) ^ 2 / ω ≤ 1 := by
    simpa only [← sum_div, sq, ← E.comp, div_le_one h0]
  refine (jensen (s := fun j => |l j|) (fun _ => by positivity) (by simp) h3 hd ?_ p).trans ?_
  --> ⊢ d ≤ ∑ i ∈ range N, (u i ⬝ᵥ x) ^ 2 / ω * |l i|
  · simp only [div_mul_eq_mul_div, ← sum_div, le_div_iff₀ h0]
    --> ⊢ d * ω ≤ ∑ i ∈ range N, (u i ⬝ᵥ x) ^ 2 * |l i|
    grw [h2, E.comp, abs_sum_le_sum_abs]
    --> ⊢ ∑ i ∈ range N, |u i ⬝ᵥ x * u i ⬝ᵥ M *ᵥ x| ≤ ∑ i ∈ range N, (u i ⬝ᵥ x) ^ 2 * |l i|
    refine sum_le_sum fun j _ => le_of_eq ?_
    --> j : ℕ;  x✝ : j ∈ range N  ⊢ |u j ⬝ᵥ x * u j ⬝ᵥ M *ᵥ x| = (u j ⬝ᵥ x) ^ 2 * |l j|
    rw [E.eig, abs_mul, abs_mul, ← sq_abs]; /-> ⊢ |u j ⬝ᵥ x| * (|l j| * |u j ⬝ᵥ x|) = |u j ⬝ᵥ x| ^ 2 * |l j| -/ ring
  --> ⊢ ∑ i ∈ range N, (u i ⬝ᵥ x) ^ 2 / ω * |l i| ^ (p + 1) ≤ …
  · refine le_trans ?_ (add_le_add (mul_le_of_le_one_left (by positivity) h3) le_rfl)
    --> ⊢ … ≤ (∑ j ∈ range N, (u j ⬝ᵥ x) ^ 2 / ω) * |l K| ^ (p + 1) + …
    rw [← sum_cut hK.le, sum_mul, ← sum_add_distrib]
    --> ⊢ … ≤ ∑ x_1 ∈ range N, ((u x_1 ⬝ᵥ x) ^ 2 / ω * |l K| ^ (p + 1) + if x_1 < K then (u x_1 ⬝ᵥ x) ^ 2 / ω * (|l x_1| ^ (p + 1) - |l K| ^ (p + 1)) else 0)
    refine sum_le_sum fun j _ => ?_
    --> j : ℕ;  x✝ : j ∈ range N
    --> ⊢ (u j ⬝ᵥ x) ^ 2 / ω * |l j| ^ (p + 1) ≤ (u j ⬝ᵥ x) ^ 2 / ω * |l K| ^ (p + 1) + if j < K then (u j ⬝ᵥ x) ^ 2 / ω * (|l j| ^ (p + 1) - |l K| ^ (p + 1)) else 0
    split_ifs with h
    --> h : j < K
    --> ⊢ (u j ⬝ᵥ x) ^ 2 / ω * |l j| ^ (p + 1) ≤ (u j ⬝ᵥ x) ^ 2 / ω * |l K| ^ (p + 1) + (u j ⬝ᵥ x) ^ 2 / ω * (|l j| ^ (p + 1) - |l K| ^ (p + 1))
    · linarith
    --> h : ¬j < K  ⊢ (u j ⬝ᵥ x) ^ 2 / ω * |l j| ^ (p + 1) ≤ (u j ⬝ᵥ x) ^ 2 / ω * |l K| ^ (p + 1) + 0
    · rw [add_zero]; gcongr _ * ?_ ^ _; /-> ⊢ |l j| ≤ |l K| -/ exact E.anti (not_lt.1 h)

lemma lc_perp {y} (hy : ∀ i < K, y ⬝ᵥ v i = 0) (α) : y ⬝ᵥ lc K v α = 0 := by
  rw [dot_lc]; /-> ⊢ ∑ i ∈ range K, α i * y ⬝ᵥ v i = 0 -/ exact sum_eq_zero fun i hi => by simp [hy i (mem_range.1 hi)]

lemma Fam.bessel (F : Fam M K v h e) {y} (hy : ∀ i < K, y ⬝ᵥ v i = 0) (h0 : 0 < y ⬝ᵥ y) (z) :
    (z ⬝ᵥ y) ^ 2 / (y ⬝ᵥ y) + ∑ i ∈ range K, (z ⬝ᵥ v i) ^ 2 / (1 + e i) ≤ z ⬝ᵥ z := by
  let α := fun i => z ⬝ᵥ v i / (1 + e i)
  have h1 := (abs_le.1 (F α).1).2
  --> h1 : lc K v α ⬝ᵥ lc K v α - ∑ i ∈ range K, α i ^ 2 ≤ ∑ i ∈ range K, e i * α i ^ 2
  have h2 : z ⬝ᵥ lc K v α = ∑ i ∈ range K, (z ⬝ᵥ v i) ^ 2 / (1 + e i) := by
    rw [dot_lc]; /-> ⊢ ∑ i ∈ range K, α i * z ⬝ᵥ v i = ∑ i ∈ range K, (z ⬝ᵥ v i) ^ 2 / (1 + e i) -/ exact sum_congr rfl fun i _ => by ring
  have h3 : ∑ i ∈ range K, α i ^ 2 + ∑ i ∈ range K, e i * α i ^ 2 = ∑ i ∈ range K, (z ⬝ᵥ v i) ^ 2 / (1 + e i) := by
    rw [← sum_add_distrib]; refine sum_congr rfl fun i hi => ?_
    --> i : ℕ;  hi : i ∈ range K  ⊢ α i ^ 2 + e i * α i ^ 2 = (z ⬝ᵥ v i) ^ 2 / (1 + e i)
    have := (abs_nonneg _).trans (F.one (mem_range.1 hi)).1
    --> this : 0 ≤ e i
    simp only [α]; /-> ⊢ (z ⬝ᵥ v i / (1 + e i)) ^ 2 + e i * (z ⬝ᵥ v i / (1 + e i)) ^ 2 = (z ⬝ᵥ v i) ^ 2 / (1 + e i) -/ field_simp
  have h4 := dot_nn (z - lc K v α - (z ⬝ᵥ y / y ⬝ᵥ y) • y)
  --> h4 : 0 ≤ (z - lc K v α - (z ⬝ᵥ y / y ⬝ᵥ y) • y) ⬝ᵥ (z - lc K v α - (z ⬝ᵥ y / y ⬝ᵥ y) • y)
  simp only [sub_dotProduct, dotProduct_sub, smul_dotProduct, dotProduct_smul, smul_eq_mul, dotProduct_comm (lc K v α) z,
    dotProduct_comm (lc K v α) y, dotProduct_comm y z, lc_perp hy, div_mul_cancel₀ _ h0.ne'] at h4
  --> h4 : 0 ≤ z ⬝ᵥ z - z ⬝ᵥ lc K v α - z ⬝ᵥ y / y ⬝ᵥ y * z ⬝ᵥ y - (z ⬝ᵥ lc K v α - lc K v α ⬝ᵥ lc K v α - z ⬝ᵥ y / y ⬝ᵥ y * 0) - z ⬝ᵥ y / y ⬝ᵥ y * (z ⬝ᵥ y - 0 - z ⬝ᵥ y)
  linear_combination h4 + h1 - 2 * h2 + h3

lemma Fam.pinch (F : Fam M K v h e) (hM : M.IsSymm) {L : ℕ → ℝ} (hL : ∀ i < K, 0 ≤ L i ∧ L i * (1 + e i) ≤ |h i| * (1 - e i))
    (hμ : 0 ≤ μ) {p : ℕ} (hp : ∑ i ∈ range (K + 1), sv M i ^ (p + 1) ≤ μ ^ (p + 1) + ∑ i ∈ range K, L i ^ (p + 1))
    (y) (hy : ∀ i < K, y ⬝ᵥ v i = 0) : |y ⬝ᵥ M *ᵥ y| ≤ μ * (y ⬝ᵥ y) := by
  rcases (dot_nn y).eq_or_lt with h0 | h0
  --> h0 : 0 = y ⬝ᵥ y
  · simp [dotProduct_self_eq_zero.1 h0.symm]
  --> h0 : 0 < y ⬝ᵥ y
  obtain ⟨l, N, u, E, hK, hs⟩ := sv_spec hM K
  --> l : ℕ → ℝ;  N : ℕ;  u : ℕ → ι → ℝ;  E : Eig M N l u;  hK : K < N;  hs : sv M = fun i => |l i|
  rw [← div_le_iff₀ h0]
  --> ⊢ |y ⬝ᵥ M *ᵥ y| / y ⬝ᵥ y ≤ μ
  refine le_of_pow_le_pow_left₀ p.succ_ne_zero hμ ?_
  --> ⊢ (|y ⬝ᵥ M *ᵥ y| / y ⬝ᵥ y) ^ p.succ ≤ μ ^ p.succ
  have h1 := E.one hK h0 le_rfl (by positivity) (div_mul_cancel₀ _ h0.ne').le p
  --> h1 : (|y ⬝ᵥ M *ᵥ y| / y ⬝ᵥ y) ^ (p + 1) ≤ |l K| ^ (p + 1) + ∑ j ∈ range K, (u j ⬝ᵥ y) ^ 2 / y ⬝ᵥ y * (|l j| ^ (p + 1) - |l K| ^ (p + 1))
  have h2 := sum_le_sum fun i (hi : i ∈ range K) => E.one hK (x := v i) (ω := 1 + e i) (d := L i)
    (by linarith [(abs_nonneg _).trans (F.one (mem_range.1 hi)).1]) (by linarith [(abs_le.1 (F.one (mem_range.1 hi)).1).2])
    (hL i (mem_range.1 hi)).1 (by
      --> i : ℕ;  hi : i ∈ range K  ⊢ L i * (1 + e i) ≤ |v i ⬝ᵥ M *ᵥ v i|
      have := (F.one (mem_range.1 hi)).2
      --> this : |v i ⬝ᵥ M *ᵥ v i - h i| ≤ e i * |h i|
      rw [abs_sub_comm] at this
      --> this : |h i - v i ⬝ᵥ M *ᵥ v i| ≤ e i * |h i|
      linarith [(abs_sub_abs_le_abs_sub _ _).trans this, (hL i (mem_range.1 hi)).2]) p
  --> h2 : ∑ i ∈ range K, L i ^ (p + 1) ≤ ∑ i ∈ range K, (|l K| ^ (p + 1) + ∑ j ∈ range K, (u j ⬝ᵥ v i) ^ 2 / (1 + e i) * (|l j| ^ (p + 1) - |l K| ^ (p + 1)))
  have h3 := sum_le_sum fun j (hj : j ∈ range K) => mul_le_of_le_one_left (b := |l j| ^ (p + 1) - |l K| ^ (p + 1))
    (sub_nonneg.2 (pow_le_pow_left₀ (abs_nonneg _) (E.anti (mem_range.1 hj).le) _))
    ((F.bessel hy h0 (u j)).trans (by rcases E.norm j with h | h <;> simp [h]))
  --> h3 : ∑ i ∈ range K, ((u i ⬝ᵥ y) ^ 2 / y ⬝ᵥ y + ∑ i_1 ∈ range K, (u i ⬝ᵥ v i_1) ^ 2 / (1 + e i_1)) * (|l i| ^ (p + 1) - |l K| ^ (p + 1)) ≤ ∑ i ∈ range K, (|l i| ^ (p + 1) - |l K| ^ (p + 1))
  rw [sum_add_distrib, sum_comm] at h2
  --> h2 : ∑ i ∈ range K, L i ^ (p + 1) ≤ ∑ x ∈ range K, |l K| ^ (p + 1) + ∑ y ∈ range K, ∑ x ∈ range K, (u y ⬝ᵥ v x) ^ 2 / (1 + e x) * (|l y| ^ (p + 1) - |l K| ^ (p + 1))
  simp only [add_mul, sum_mul, sum_add_distrib, sum_sub_distrib] at h3
  --> h3 : ∑ x ∈ range K, (u x ⬝ᵥ y) ^ 2 / y ⬝ᵥ y * (|l x| ^ (p + 1) - |l K| ^ (p + 1)) + ∑ x ∈ range K, ∑ i ∈ range K, (u x ⬝ᵥ v i) ^ 2 / (1 + e i) * (|l x| ^ (p + 1) - |l K| ^ (p + 1)) ≤ ∑ x ∈ range K, |l x| ^ (p + 1) - ∑ x ∈ range K, |l K| ^ (p + 1)
  simp only [hs, sum_range_succ] at hp
  --> hp : ∑ x ∈ range K, |l x| ^ (p + 1) + |l K| ^ (p + 1) ≤ μ ^ (p + 1) + ∑ i ∈ range K, L i ^ (p + 1)
  simp only [Nat.succ_eq_add_one]
  --> ⊢ (|y ⬝ᵥ M *ᵥ y| / y ⬝ᵥ y) ^ (p + 1) ≤ μ ^ (p + 1)
  linarith

lemma exists_dual (K) (v : ℕ → ι → ℝ) : ∃ c : ℕ → ι → ℝ, ∀ x, ∀ i < K, (x - lc K v fun j => c j ⬝ᵥ x) ⬝ᵥ v i = 0 := by
  classical
  have (x : ι → ℝ) : ∃ α, ∀ i < K, v i ⬝ᵥ lc K v α = v i ⬝ᵥ x := by
    obtain ⟨a, ha, b, hb, h⟩ := (Submodule.span ℝ (Set.range fun i : Fin K => WithLp.toLp 2 (v i))).exists_add_mem_mem_orthogonal
      (WithLp.toLp 2 x)
    --> a : WithLp 2 (ι → ℝ);  ha : a ∈ Submodule.span ℝ (Set.range fun i => WithLp.toLp 2 (v ↑i))
    --> b : WithLp 2 (ι → ℝ);  hb : b ∈ (Submodule.span ℝ (Set.range fun i => WithLp.toLp 2 (v ↑i)))ᗮ
    --> h : WithLp.toLp 2 x = a + b
    obtain ⟨α, rfl⟩ := (Submodule.mem_span_range_iff_exists_fun ℝ).1 ha
    --> α : Fin K → ℝ
    --> ha : ∑ i, α i • WithLp.toLp 2 (v ↑i) ∈ Submodule.span ℝ (Set.range fun i => WithLp.toLp 2 (v ↑i))
    --> h : WithLp.toLp 2 x = ∑ i, α i • WithLp.toLp 2 (v ↑i) + b
    refine ⟨fun i => if h : i < K then α ⟨i, h⟩ else 0, fun i hi => ?_⟩
    --> i : ℕ;  hi : i < K  ⊢ (v i ⬝ᵥ lc K v fun i => if h : i < K then α ⟨i, h⟩ else 0) = v i ⬝ᵥ x
    have h1 := hb _ (Submodule.subset_span ⟨⟨i, hi⟩, rfl⟩)
    --> h1 : inner ℝ ((fun i => WithLp.toLp 2 (v ↑i)) ⟨i, hi⟩) b = 0
    have h2 := congrArg WithLp.ofLp h
    --> h2 : (WithLp.toLp 2 x).ofLp = (∑ i, α i • WithLp.toLp 2 (v ↑i) + b).ofLp
    simp [EuclideanSpace.inner_eq_star_dotProduct, dotProduct_comm _ (v i)] at h1 h2
    --> h1 : v i ⬝ᵥ b.ofLp = 0;  h2 : x = ∑ i, α i • v ↑i + b.ofLp
    simp [h2, h1, lc, sum_range]
  choose α hα using this
  --> α : (ι → ℝ) → ℕ → ℝ;  hα : ∀ (x : ι → ℝ), ∀ i < K, v i ⬝ᵥ lc K v (α x) = v i ⬝ᵥ x
  refine ⟨fun j p => α (Pi.single p 1) j, fun x i hi => ?_⟩
  --> x : ι → ℝ;  i : ℕ;  hi : i < K
  --> ⊢ (x - lc K v fun j => (fun j p => α (Pi.single p 1) j) j ⬝ᵥ x) ⬝ᵥ v i = 0
  have h (p) := (hα (Pi.single p 1) i hi).symm
  --> h : ∀ (p : ι), v i ⬝ᵥ Pi.single p 1 = v i ⬝ᵥ lc K v (α (Pi.single p 1))
  simp only [dot_lc, dotProduct_single, mul_one] at h
  --> h : ∀ (p : ι), v i p = ∑ i_1 ∈ range K, α (Pi.single p 1) i_1 * v i ⬝ᵥ v i_1
  rw [sub_dotProduct, sub_eq_zero, dotProduct_comm (lc _ _ _), dot_lc]
  --> ⊢ x ⬝ᵥ v i = ∑ i_1 ∈ range K, (fun j p => α (Pi.single p 1) j) i_1 ⬝ᵥ x * v i ⬝ᵥ v i_1
  rw [dotProduct, sum_congr rfl fun p _ => congrArg (x p * ·) (h p)]
  --> ⊢ ∑ p, x p * ∑ i_1 ∈ range K, α (Pi.single p 1) i_1 * v i ⬝ᵥ v i_1 = …
  simp only [mul_sum]; rw [sum_comm]
  --> ⊢ ∑ y ∈ range K, ∑ x_1, x x_1 * (α (Pi.single x_1 1) y * v i ⬝ᵥ v y) = ∑ x_1 ∈ range K, (fun p => α (Pi.single p 1) x_1) ⬝ᵥ x * v i ⬝ᵥ v x_1
  refine sum_congr rfl fun j _ => ?_
  --> j : ℕ;  x✝ : j ∈ range K
  --> ⊢ ∑ x_1, x x_1 * (α (Pi.single x_1 1) j * v i ⬝ᵥ v j) = (fun p => α (Pi.single p 1) j) ⬝ᵥ x * v i ⬝ᵥ v j
  simp only [← mul_assoc, ← sum_mul]; rw [dotProduct_comm _ x]; /-> ⊢ (∑ i, x i * α (Pi.single i 1) j) * v i ⬝ᵥ v j = (x ⬝ᵥ fun p => α (Pi.single p 1) j) * v i ⬝ᵥ v j -/ rfl

def Secular (K k : ℕ) (h e r : ℕ → ℝ) (t μ τ : ℝ) : Prop :=
  (∀ i < K, (i < k ∧ 0 < τ * h i) ∨ 0 < t * (1 - e i) - τ * h i - e i * |h i|) ∧
  ∑ i ∈ range K, (if i < k ∧ 0 < τ * h i then 0 else r i / (t * (1 - e i) - τ * h i - e i * |h i|)) ≤ t - μ

lemma Fam.secular (F : Fam M K v h e) (hM : M.IsSymm)
    (hr : ∀ i < K, (M *ᵥ v i - h i • v i) ⬝ᵥ (M *ᵥ v i - h i • v i) ≤ r i)
    (hμ : ∀ y, (∀ i < K, y ⬝ᵥ v i = 0) → |y ⬝ᵥ M *ᵥ y| ≤ μ * (y ⬝ᵥ y)) (ht : 0 ≤ t)
    (hs : ∀ τ, Secular K k h e r t μ (sg τ)) : sv M k ≤ t := by
  obtain ⟨c, hc⟩ := exists_dual K v
  --> c : ℕ → ι → ℝ;  hc : ∀ (x : ι → ℝ), ∀ i < K, (x - lc K v fun j => c j ⬝ᵥ x) ⬝ᵥ v i = 0
  refine Cap.le ⟨c, fun i => decide (0 < h i), fun τ x hx => ?_⟩ hM ht
  --> τ : Bool;  x : ι → ℝ;  hx : ∀ i < k, (fun i => decide (0 < h i)) i = τ → c i ⬝ᵥ x = 0
  --> ⊢ sg τ * x ⬝ᵥ M *ᵥ x ≤ t * x ⬝ᵥ x
  obtain ⟨α, y, h0, hy, hα⟩ : ∃ α y, x = y + lc K v α ∧ (∀ i < K, y ⬝ᵥ v i = 0) ∧ ∀ i, i < k ∧ 0 < sg τ * h i → α i = 0 :=
    ⟨fun j => c j ⬝ᵥ x, _, (sub_add_cancel _ _).symm, hc x, fun i h => hx i h.1 (sg_pos h.2)⟩
  have h1 : ∑ i ∈ range K, 2 * sg τ * (α i * (y ⬝ᵥ M *ᵥ v i)) ≤ ∑ i ∈ range K,
      (t * α i ^ 2 - t * (e i * α i ^ 2) - sg τ * (h i * α i ^ 2) - e i * |h i| * α i ^ 2 +
      (y ⬝ᵥ y) * if i < k ∧ 0 < sg τ * h i then 0 else r i / (t * (1 - e i) - sg τ * h i - e i * |h i|)) := by
    refine sum_le_sum fun i hi => ?_
    --> i : ℕ;  hi : i ∈ range K  ⊢ 2 * sg τ * (α i * y ⬝ᵥ M *ᵥ v i) ≤ … + …
    rw [mem_range] at hi
    --> hi : i < K
    split_ifs with h2
    --> h2 : i < k ∧ 0 < sg τ * h i  ⊢ 2 * sg τ * (α i * y ⬝ᵥ M *ᵥ v i) ≤ … + y ⬝ᵥ y * 0
    · simp [hα i h2]
    --> h2 : ¬(i < k ∧ 0 < sg τ * h i)  ⊢ 2 * sg τ * (α i * y ⬝ᵥ M *ᵥ v i) ≤ … + y ⬝ᵥ y * (r i / …)
    have h3 := ((hs τ).1 i hi).resolve_left h2
    --> h3 : 0 < t * (1 - e i) - sg τ * h i - e i * |h i|
    have h4 := (dot_cs y _).trans (mul_le_mul_of_nonneg_left (hr i hi) (dot_nn y))
    --> h4 : (y ⬝ᵥ (M *ᵥ v i - h i • v i)) ^ 2 ≤ y ⬝ᵥ y * r i
    rw [dotProduct_sub, dotProduct_smul, hy i hi, smul_zero, sub_zero] at h4
    --> h4 : (y ⬝ᵥ M *ᵥ v i) ^ 2 ≤ y ⬝ᵥ y * r i
    generalize hd : t * (1 - e i) - sg τ * h i - e i * |h i| = d at h3
    --> d : ℝ;  hd : t * (1 - e i) - sg τ * h i - e i * |h i| = d;  h3 : 0 < d
    --> ⊢ 2 * sg τ * (α i * y ⬝ᵥ M *ᵥ v i) ≤ … + y ⬝ᵥ y * (r i / d)
    have h5 : sg τ ^ 2 = 1 := by cases τ <;> simp [sg]
    have : 2 * sg τ * (α i * (y ⬝ᵥ M *ᵥ v i)) - d * α i ^ 2 ≤ y ⬝ᵥ y * r i / d := by
      rw [le_div_iff₀ h3]
      --> ⊢ (2 * sg τ * (α i * y ⬝ᵥ M *ᵥ v i) - d * α i ^ 2) * d ≤ y ⬝ᵥ y * r i
      linear_combination h4 + sq_nonneg (sg τ * (y ⬝ᵥ M *ᵥ v i) - d * α i) + (y ⬝ᵥ M *ᵥ v i) ^ 2 * h5
    linear_combination this - α i ^ 2 * hd
  simp only [sum_add_distrib, sum_sub_distrib, ← mul_sum] at h1
  --> h1 : 2 * sg τ * ∑ i ∈ range K, α i * y ⬝ᵥ M *ᵥ v i ≤ t * ∑ i ∈ range K, α i ^ 2 - t * ∑ i ∈ range K, e i * α i ^ 2 - sg τ * ∑ i ∈ range K, h i * α i ^ 2 - ∑ x ∈ range K, e x * |h x| * α x ^ 2 + y ⬝ᵥ y * ∑ i ∈ range K, …
  rw [← dot_lc, ← mulVec_lc] at h1
  --> h1 : 2 * sg τ * y ⬝ᵥ M *ᵥ lc K v α ≤ …
  simp only [h0, mulVec_add, dotProduct_add, add_dotProduct, dot_symm hM (lc K v α) y, dotProduct_comm (lc K v α) y, lc_perp hy]
  --> ⊢ sg τ * (y ⬝ᵥ M *ᵥ y + y ⬝ᵥ M *ᵥ lc K v α + (y ⬝ᵥ M *ᵥ lc K v α + lc K v α ⬝ᵥ M *ᵥ lc K v α)) ≤ t * (y ⬝ᵥ y + 0 + (0 + lc K v α ⬝ᵥ lc K v α))
  linarith [mul_le_mul_of_nonneg_left (hs τ).2 (dot_nn y), (sg_le τ _).trans (hμ y hy), (sg_le τ _).trans (F α).2,
    mul_le_mul_of_nonneg_left (abs_le.1 (F α).1).1 ht]

def Hi (s : ℕ → ℝ) (K : ℕ) (h e r : ℕ → ℝ) : Prop := ∃ (ι : Type) (_ : Fintype ι) (M : Matrix ι ι ℝ) (v : ℕ → ι → ℝ),
  M.IsSymm ∧ sv M = s ∧ Fam M K v h e ∧ ∀ i < K, (M *ᵥ v i - h i • v i) ⬝ᵥ (M *ᵥ v i - h i • v i) ≤ r i

end
end HC

end

section -- H.Rules

/-! Rules of inference about a sequence of singular values. -/
namespace HC
open Finset Matrix
noncomputable section
variable {N n k K p q : ℕ} {h e r s s' L U : ℕ → ℝ} {t μ Z m0 m1 m2 : ℝ}

def Below (L s : ℕ → ℝ) : Prop := ∀ i, 0 ≤ L i ∧ L i ≤ s i

lemma Line.sum_le (S : Line s) (n p) : ∑ i ∈ range n, s i ^ (2 * p + 2) ≤ mom s p := by
  obtain ⟨N, h, e⟩ := S.sum n
  --> N : ℕ;  h : n < N;  e : ∀ (p : ℕ), mom s p = ∑ i ∈ range N, s i ^ (2 * p + 2)
  rw [e]; /-> ⊢ ∑ i ∈ range n, s i ^ (2 * p + 2) ≤ ∑ i ∈ range N, s i ^ (2 * p + 2) -/ exact sum_le_sum_of_subset_of_nonneg (range_mono h.le) fun i _ _ => pow_nonneg (S.nn i) _

lemma Line.top_le (S : Line s) (p) : s 0 ^ (2 * p + 2) ≤ mom s p := by simpa using S.sum_le 1 p

lemma Line.mom_nn (S : Line s) (p) : 0 ≤ mom s p := S.sum_le 0 p

lemma Line.mlo (S : Line s) (B : Below L s) (n p) : ∑ i ∈ range n, L i ^ (2 * p + 2) ≤ mom s p :=
  le_trans (sum_le_sum fun i _ => pow_le_pow_left₀ (B i).1 (B i).2 _) (S.sum_le n p)

lemma Line.head (S : Line s) (B : Below L s) (hk : k < n)
    (H : mom s p ≤ t ^ (2 * p + 2) + ∑ i ∈ range n, L i ^ (2 * p + 2) - L k ^ (2 * p + 2)) :
    ∑ i ∈ range (k + 1), s i ^ (2 * p + 2) ≤ t ^ (2 * p + 2) + ∑ i ∈ range k, L i ^ (2 * p + 2) := by
  have h1 := (S.sum_le n p).trans H
  --> h1 : ∑ i ∈ range n, s i ^ (2 * p + 2) ≤ t ^ (2 * p + 2) + ∑ i ∈ range n, L i ^ (2 * p + 2) - L k ^ (2 * p + 2)
  simp only [← sum_range_add_sum_Ico _ (show k + 1 ≤ n from hk), sum_range_succ] at h1 ⊢
  --> h1 : ∑ i ∈ range k, s i ^ (2 * p + 2) + s k ^ (2 * p + 2) + ∑ i ∈ Ico (k + 1) n, s i ^ (2 * p + 2) ≤ t ^ (2 * p + 2) + (∑ i ∈ range k, L i ^ (2 * p + 2) + L k ^ (2 * p + 2) + ∑ i ∈ Ico (k + 1) n, L i ^ (2 * p + 2)) - L k ^ (2 * p + 2)
  --> ⊢ ∑ i ∈ range k, s i ^ (2 * p + 2) + s k ^ (2 * p + 2) ≤ t ^ (2 * p + 2) + ∑ i ∈ range k, L i ^ (2 * p + 2)
  linarith [sum_le_sum (s := Ico (k + 1) n) fun i _ => pow_le_pow_left₀ (B i).1 (B i).2 (2 * p + 2)]

lemma Line.pin (S : Line s) (B : Below L s) (hk : k < n) (ht : 0 ≤ t)
    (H : mom s p ≤ t ^ (2 * p + 2) + ∑ i ∈ range n, L i ^ (2 * p + 2) - L k ^ (2 * p + 2)) : s k ≤ t := by
  have h1 := S.head B hk H
  --> h1 : ∑ i ∈ range (k + 1), s i ^ (2 * p + 2) ≤ t ^ (2 * p + 2) + ∑ i ∈ range k, L i ^ (2 * p + 2)
  rw [sum_range_succ] at h1
  --> h1 : ∑ x ∈ range k, s x ^ (2 * p + 2) + s k ^ (2 * p + 2) ≤ t ^ (2 * p + 2) + ∑ i ∈ range k, L i ^ (2 * p + 2)
  refine le_of_pow_le_pow_left₀ (n := 2 * p + 2) (by simp) ht ?_
  --> ⊢ s k ^ (2 * p + 2) ≤ t ^ (2 * p + 2)
  linarith [sum_le_sum (s := range k) fun i _ => pow_le_pow_left₀ (B i).1 (B i).2 (2 * p + 2)]

lemma Hi.sec {K'} (T : Hi s K' h e r) (hK : K ≤ K') (B : Below L s) (hL : ∀ i < K, L i * (1 + e i) ≤ |h i| * (1 - e i))
    (hk : K < n) (hμ : 0 ≤ μ) (H : mom s p ≤ μ ^ (2 * p + 2) + ∑ i ∈ range n, L i ^ (2 * p + 2) - L K ^ (2 * p + 2))
    (ht : 0 ≤ t) (h1 : Secular K k h e r t μ 1) (h2 : Secular K k h e r t μ (-1)) : s k ≤ t := by
  obtain ⟨ι, _, M, v, hM, rfl, F, hr⟩ := T
  --> ι : Type;  w✝ : Fintype ι;  M : Matrix ι ι ℝ;  v : ℕ → ι → ℝ;  hM : M.IsSymm;  B : Below L (sv M)
  --> H : mom (sv M) p ≤ μ ^ (2 * p + 2) + ∑ i ∈ range n, L i ^ (2 * p + 2) - L K ^ (2 * p + 2)
  --> F : Fam M K' v h e;  hr : ∀ i < K', (M *ᵥ v i - h i • v i) ⬝ᵥ (M *ᵥ v i - h i • v i) ≤ r i
  --> ⊢ sv M k ≤ t
  refine (F.mono hK).secular hM (fun i hi => hr i (by omega))
    ((F.mono hK).pinch hM (fun i hi => ⟨(B i).1, hL i hi⟩) hμ ((sv_line M).head B hk H)) ht ?_
  --> ⊢ ∀ (τ : Bool), Secular K k h e r t μ (sg τ)
  rintro (_ | _) <;> assumption

lemma quasi {a x b c : ℝ} (ha : 0 ≤ a) (h1 : a ≤ x) (h2 : x ≤ b) (hq : 0 < q) (hp : q ≤ p) :
    x ^ p - c * x ^ q ≤ max (a ^ p - c * a ^ q) (b ^ p - c * b ^ q) := by
  have hx := ha.trans h1
  --> hx : 0 ≤ x
  have hb := hx.trans h2
  --> hb : 0 ≤ b
  have C := (convexOn_rpow (p := p / q) ((one_le_div (by positivity)).2 (by simpa))).sub
    ((LinearMap.mulLeft ℝ c).concaveOn (convex_Ici 0))
  --> C : ConvexOn ℝ (Set.Ici 0) ((fun x => x ^ (↑p / ↑q)) - ⇑(LinearMap.mulLeft ℝ c))
  have e {y : ℝ} (hy : 0 ≤ y) : (y ^ q) ^ (p / q : ℝ) = y ^ p := by
    rw [← Real.rpow_natCast_mul hy, mul_div_cancel₀ _ (by positivity), Real.rpow_natCast]
  have := C.le_max_of_mem_Icc (pow_nonneg ha q) (pow_nonneg hb q) ⟨pow_le_pow_left₀ ha h1 q, pow_le_pow_left₀ hx h2 q⟩
  --> this : ((fun x => x ^ (↑p / ↑q)) - ⇑(LinearMap.mulLeft ℝ c)) (x ^ q) ≤ max (((fun x => x ^ (↑p / ↑q)) - ⇑(LinearMap.mulLeft ℝ c)) (a ^ q)) (((fun x => x ^ (↑p / ↑q)) - ⇑(LinearMap.mulLeft ℝ c)) (b ^ q))
  simpa only [Pi.sub_apply, LinearMap.mulLeft_apply, e ha, e hx, e hb] using this

lemma Line.extend {c : ℝ} (S : Line s) (B : Below L s) (hU : ∀ i < K + 1, s i ≤ U i) (hK : K < n) (hq : q ≤ p)
    (hc : U K ^ (2 * (p - q)) ≤ c) (hZ : mom s q ≤ Z) : mom s p ≤ c * Z + ∑ i ∈ range n,
      max (L i ^ (2 * p + 2) - c * L i ^ (2 * q + 2)) (U (min i K) ^ (2 * p + 2) - c * U (min i K) ^ (2 * q + 2)) := by
  obtain ⟨N, hN, e⟩ := S.sum n
  --> N : ℕ;  hN : n < N;  e : ∀ (p : ℕ), mom s p = ∑ i ∈ range N, s i ^ (2 * p + 2)
  have h1 (i) : s i ≤ U (min i K) := (S.anti (min_le_left _ _)).trans (hU _ (by omega))
  have h2 (i) (hi : K ≤ i) : s i ^ (2 * (p - q)) ≤ c :=
    (pow_le_pow_left₀ (S.nn i) (by simpa [hi] using h1 i) _).trans hc
  have h3 := (pow_nonneg (S.nn K) _).trans (h2 K le_rfl)
  --> h3 : 0 ≤ c
  grw [← hZ, e, e, ← sum_cut hN.le, mul_sum, ← sum_add_distrib]
  --> ⊢ ∑ i ∈ range N, s i ^ (2 * p + 2) ≤ ∑ x ∈ range N, (c * s x ^ (2 * q + 2) + if x < n then max (L x ^ (2 * p + 2) - c * L x ^ (2 * q + 2)) (U (min x K) ^ (2 * p + 2) - c * U (min x K) ^ (2 * q + 2)) else 0)
  refine sum_le_sum fun i _ => ?_
  --> i : ℕ;  x✝ : i ∈ range N
  --> ⊢ s i ^ (2 * p + 2) ≤ c * s i ^ (2 * q + 2) + if i < n then max (L i ^ (2 * p + 2) - c * L i ^ (2 * q + 2)) (U (min i K) ^ (2 * p + 2) - c * U (min i K) ^ (2 * q + 2)) else 0
  split_ifs with h
  --> h : i < n  ⊢ s i ^ (2 * p + 2) ≤ c * s i ^ (2 * q + 2) + …
  · exact sub_le_iff_le_add'.1 (quasi (B i).1 (B i).2 (h1 i) (by omega) (by omega))
  --> h : ¬i < n  ⊢ s i ^ (2 * p + 2) ≤ c * s i ^ (2 * q + 2) + 0
  · rw [add_zero, show 2 * p + 2 = 2 * (p - q) + (2 * q + 2) by omega, pow_add]
    --> ⊢ s i ^ (2 * (p - q)) * s i ^ (2 * q + 2) ≤ c * s i ^ (2 * q + 2)
    exact mul_le_mul_of_nonneg_right (h2 i (by omega)) (pow_nonneg (S.nn i) _)

lemma Line.schatten (S : Line s) (hq : q ≤ p) (H : mom s q ≤ Real.exp ((2 * q + 2 : ℕ) * t)) :
    mom s p ≤ Real.exp ((2 * p + 2 : ℕ) * t) := by
  obtain ⟨N, -, e⟩ := S.sum 0
  --> N : ℕ;  e : ∀ (p : ℕ), mom s p = ∑ i ∈ range N, s i ^ (2 * p + 2)
  rw [Real.exp_nat_mul] at H ⊢
  --> H : mom s q ≤ Real.exp t ^ (2 * q + 2)  ⊢ mom s p ≤ Real.exp t ^ (2 * p + 2)
  have h1 := le_of_pow_le_pow_left₀ (by simp) (Real.exp_nonneg t) ((S.top_le q).trans H)
  --> h1 : s 0 ≤ Real.exp t
  grw [e, show 2 * p + 2 = 2 * (p - q) + (2 * q + 2) by omega, pow_add, ← H, e, mul_sum]
  --> ⊢ ∑ i ∈ range N, s i ^ (2 * (p - q) + (2 * q + 2)) ≤ ∑ i ∈ range N, Real.exp t ^ (2 * (p - q)) * s i ^ (2 * q + 2)
  refine sum_le_sum fun i _ => ?_
  --> i : ℕ;  x✝ : i ∈ range N
  --> ⊢ s i ^ (2 * (p - q) + (2 * q + 2)) ≤ Real.exp t ^ (2 * (p - q)) * s i ^ (2 * q + 2)
  have := S.nn i
  --> this : 0 ≤ s i
  rw [pow_add]; gcongr; /-> ⊢ s i ≤ Real.exp t -/ exact (S.anti i.zero_le).trans h1

lemma Line.unique (S : Line s) (S' : Line s') (H : ∀ p, mom s p = mom s' p) : s = s' := by
  ext k
  --> k : ℕ  ⊢ s k = s' k
  induction k using Nat.strong_induction_on with | _ k ih => ?_
  --> ih : ∀ m < k, s m = s' m
  wlog h : s' k ≤ s k generalizing s s'
  --> this : ∀ {s s' : ℕ → ℝ}, Line s → Line s' → (∀ (p : ℕ), mom s p = mom s' p) → (∀ m < k, s m = s' m) → s' k ≤ s k → s k = s' k
  --> h : ¬s' k ≤ s k
  · exact (this S' S (fun p => (H p).symm) (fun m h => (ih m h).symm) (le_of_not_ge h)).symm
  --> h : s' k ≤ s k
  refine le_antisymm (not_lt.1 fun h => ?_) h
  --> h : s' k < s k  ⊢ False
  obtain ⟨N, hN, e⟩ := S'.sum k
  --> N : ℕ;  hN : k < N;  e : ∀ (p : ℕ), mom s' p = ∑ i ∈ range N, s' i ^ (2 * p + 2)
  have h0 := S'.nn k
  --> h0 : 0 ≤ s' k
  have h1 := h0.trans_lt h
  --> h1 : 0 < s k
  have h2 := (div_lt_one h1).2 h
  --> h2 : s' k / s k < 1
  have h3 : (0 : ℝ) < (N - k : ℕ) := by simpa
  obtain ⟨p, hp⟩ := exists_pow_lt_of_lt_one (one_div_pos.2 h3) h2
  --> p : ℕ;  hp : (s' k / s k) ^ p < 1 / ↑(N - k)
  have h4 := (pow_le_pow_of_le_one (by positivity) h2.le (show p ≤ 2 * p + 2 by omega)).trans_lt hp
  --> h4 : (s' k / s k) ^ (2 * p + 2) < 1 / ↑(N - k)
  rw [div_pow, div_lt_div_iff₀ (by positivity) h3] at h4
  --> h4 : s' k ^ (2 * p + 2) * ↑(N - k) < 1 * s k ^ (2 * p + 2)
  have h5 := S.sum_le (k + 1) p
  --> h5 : ∑ i ∈ range (k + 1), s i ^ (2 * p + 2) ≤ mom s p
  rw [H, e, sum_range_succ, ← sum_range_add_sum_Ico _ hN.le, sum_congr rfl fun i hi => by rw [ih i (mem_range.1 hi)]] at h5
  --> h5 : ∑ i ∈ range k, s' i ^ (2 * p + 2) + s k ^ (2 * p + 2) ≤ ∑ k ∈ range k, s' k ^ (2 * p + 2) + ∑ k ∈ Ico k N, s' k ^ (2 * p + 2)
  have h6 := sum_le_sum (s := Ico k N) fun i hi => pow_le_pow_left₀ (S'.nn i) (S'.anti (mem_Ico.1 hi).1) (2 * p + 2)
  --> h6 : ∑ i ∈ Ico k N, s' i ^ (2 * p + 2) ≤ ∑ i ∈ Ico k N, s' k ^ (2 * p + 2)
  rw [sum_const, Nat.card_Ico, nsmul_eq_mul] at h6
  --> h6 : ∑ i ∈ Ico k N, s' i ^ (2 * p + 2) ≤ ↑(N - k) * s' k ^ (2 * p + 2)
  linarith

/-- What we know about the first three moments of the operator in some vector. -/
structure Trial (m : ℕ) (s : ℕ → ℝ) (m0 m1 m2 : ℝ) : Prop where
  ray : m1 ≤ s 0 * m0
  cross : m2 ≤ s 0 ^ 2 * m0
  temple : ∀ b t, s m ≤ b → b ≤ t → t ≤ s 0 → (t + b) * m1 ≤ m2 + t * b * m0

variable {ι κ : Type} [Fintype ι] [Fintype κ] {M : Matrix ι ι ℝ}

lemma Eig.trial {l u} (E : Eig M N l u) (H : ∀ i, l (i + 1) ≤ |l k| ∨ |l 0| ≤ l (i + 1)) (x) :
    Trial k (fun i => |l i|) (x ⬝ᵥ x) (x ⬝ᵥ M *ᵥ x) ((M *ᵥ x) ⬝ᵥ M *ᵥ x) := by
  rw [E.comp, E.comp x, E.comp (M *ᵥ x)]
  --> ⊢ Trial k (fun i => |l i|) (∑ i ∈ range N, u i ⬝ᵥ x * u i ⬝ᵥ x) (∑ i ∈ range N, u i ⬝ᵥ x * u i ⬝ᵥ M *ᵥ x) (∑ i ∈ range N, u i ⬝ᵥ M *ᵥ x * u i ⬝ᵥ M *ᵥ x)
  refine ⟨?_, ?_, fun b t h1 h2 h3 => ?_⟩ <;> simp only [E.eig, mul_sum, ← sum_add_distrib] <;>
    refine sum_le_sum fun i _ => ?_ <;> have h0 := sq_nonneg (u i ⬝ᵥ x)
  --> i : ℕ;  x✝ : i ∈ range N;  h0 : 0 ≤ (u i ⬝ᵥ x) ^ 2
  --> ⊢ u i ⬝ᵥ x * (l i * u i ⬝ᵥ x) ≤ |l 0| * (u i ⬝ᵥ x * u i ⬝ᵥ x)
  · linarith [mul_le_mul_of_nonneg_left ((le_abs_self _).trans (E.anti i.zero_le)) h0]
  --> i : ℕ;  x✝ : i ∈ range N;  h0 : 0 ≤ (u i ⬝ᵥ x) ^ 2
  --> ⊢ l i * u i ⬝ᵥ x * (l i * u i ⬝ᵥ x) ≤ |l 0| ^ 2 * (u i ⬝ᵥ x * u i ⬝ᵥ x)
  · rw [sq_abs]; /-> ⊢ l i * u i ⬝ᵥ x * (l i * u i ⬝ᵥ x) ≤ l 0 ^ 2 * (u i ⬝ᵥ x * u i ⬝ᵥ x) -/ linarith [mul_le_mul_of_nonneg_left (sq_le_sq.2 (E.anti i.zero_le)) h0]
  --> b t : ℝ;  h1 : |l k| ≤ b;  h2 : b ≤ t;  h3 : t ≤ |l 0|;  i : ℕ;  x✝ : i ∈ range N
  --> h0 : 0 ≤ (u i ⬝ᵥ x) ^ 2
  --> ⊢ (t + b) * (u i ⬝ᵥ x * (l i * u i ⬝ᵥ x)) ≤ l i * u i ⬝ᵥ x * (l i * u i ⬝ᵥ x) + t * b * (u i ⬝ᵥ x * u i ⬝ᵥ x)
  have : l i ≤ b ∨ t ≤ l i := by
    rcases i with _ | i
    --> x✝ : 0 ∈ range N;  h0 : 0 ≤ (u 0 ⬝ᵥ x) ^ 2  ⊢ l 0 ≤ b ∨ t ≤ l 0
    · rcases le_abs.1 h3 with h | h
      --> h : t ≤ l 0
      · exact .inr h
      --> h : t ≤ -l 0
      · left; /-> ⊢ l 0 ≤ b -/ linarith [abs_nonneg (l k)]
    --> x✝ : i + 1 ∈ range N;  h0 : 0 ≤ (u (i + 1) ⬝ᵥ x) ^ 2  ⊢ l (i + 1) ≤ b ∨ t ≤ l (i + 1)
    · exact (H i).imp (·.trans h1) h3.trans
  have : 0 ≤ (l i - b) * (l i - t) := by rcases this with h | h <;> nlinarith only [h, h2]
  linarith [mul_nonneg this h0]

lemma trial_sv (hM : M.IsSymm) (x) : Trial 1 (sv M) (x ⬝ᵥ x) (x ⬝ᵥ M *ᵥ x) ((M *ᵥ x) ⬝ᵥ M *ᵥ x) := by
  obtain ⟨l, N, u, E, -, h⟩ := sv_spec hM 0
  --> l : ℕ → ℝ;  N : ℕ;  u : ℕ → ι → ℝ;  E : Eig M N l u;  h : sv M = fun i => |l i|
  exact h ▸ E.trial (fun i => .inl ((le_abs_self _).trans (E.anti (by omega)))) x

open Filter in
lemma trial_two [DecidableEq ι] (hM : M.IsSymm)
    (H : ∀ n : ℕ, 0 ≤ (M ^ (2 * n + 1)).trace ∧ (M ^ (2 * n + 1)).trace ^ 2 ≤ (M ^ (4 * n + 1 + 1)).trace) (x) :
    Trial 2 (sv M) (x ⬝ᵥ x) (x ⬝ᵥ M *ᵥ x) ((M *ᵥ x) ⬝ᵥ M *ᵥ x) := by
  obtain ⟨l, N, u, E, hN, h⟩ := sv_spec hM 1
  --> l : ℕ → ℝ;  N : ℕ;  u : ℕ → ι → ℝ;  E : Eig M N l u;  hN : 1 < N;  h : sv M = fun i => |l i|
  refine h ▸ E.trial (fun i => ?_) x
  --> i : ℕ  ⊢ l (i + 1) ≤ |l 2| ∨ |l 0| ≤ l (i + 1)
  rcases i with _ | i
  swap; /-> ⊢ l (i + 1 + 1) ≤ |l 2| ∨ |l 0| ≤ l (i + 1 + 1) -/ exact .inl ((le_abs_self _).trans (E.anti (by omega)))
  --> ⊢ l (0 + 1) ≤ |l 2| ∨ |l 0| ≤ l (0 + 1)
  by_contra! hc
  --> hc : |l 2| < l (0 + 1) ∧ l (0 + 1) < |l 0|  ⊢ False
  rw [zero_add] at hc
  --> hc : |l 2| < l 1 ∧ l 1 < |l 0|
  obtain ⟨N, rfl⟩ := Nat.exists_eq_add_of_le (show 2 ≤ N from hN)
  --> E : Eig M (2 + N) l u;  hN : 1 < 2 + N
  have h0 := (abs_nonneg _).trans_lt hc.1
  --> h0 : 0 < l 1
  have h1 {a b : ℝ} (c) (ha : 0 ≤ a) (h : a < b) : ∀ᶠ n : ℕ in atTop, c * a ^ n < b ^ n := by
    have hb := ha.trans_lt h
    --> hb : 0 < b
    filter_upwards [((tendsto_pow_atTop_nhds_zero_of_lt_one (by positivity) ((div_lt_one hb).2 h)).const_mul c).eventually_lt_const
      (show c * 0 < 1 by simp)] with n hn
    --> n : ℕ;  hn : c * (a / b) ^ n < 1
    rwa [div_pow, ← mul_div_assoc, div_lt_one (by positivity)] at hn
  obtain ⟨n, hn⟩ := eventually_atTop.1 ((h1 (4 * N) (abs_nonneg _) hc.1).and (h1 4 h0.le hc.2))
  --> n : ℕ;  hn : ∀ (b : ℕ), n ≤ b → 4 * ↑N * |l 2| ^ b < l 1 ^ b ∧ 4 * l 1 ^ b < |l 0| ^ b
  have h2 (n : ℕ) : |∑ i ∈ range N, l (2 + i) ^ n| ≤ N * |l 2| ^ n := by
    grw [abs_sum_le_sum_abs, sum_le_sum (g := fun _ => |l 2| ^ n) fun i _ => by rw [abs_pow]; gcongr ?_ ^ _; /-> x✝ : i ∈ range N  ⊢ |l (2 + i)| ≤ |l 2| -/ exact E.anti (by omega)]
    --> ⊢ ∑ i ∈ range N, |l 2| ^ n ≤ ↑N * |l 2| ^ n
    simp
  obtain ⟨h3, h4⟩ := H n
  --> h3 : 0 ≤ (M ^ (2 * n + 1)).trace;  h4 : (M ^ (2 * n + 1)).trace ^ 2 ≤ (M ^ (4 * n + 1 + 1)).trace
  simp only [E.trace_eq, sum_range_add _ 2, sum_range_succ, sum_range_zero] at h3 h4
  --> h3 : 0 ≤ 0 + l 0 ^ (2 * n + 1) + l 1 ^ (2 * n + 1) + ∑ x ∈ range N, l (2 + x) ^ (2 * n + 1)
  --> h4 : (0 + l 0 ^ (2 * n + 1) + l 1 ^ (2 * n + 1) + ∑ x ∈ range N, l (2 + x) ^ (2 * n + 1)) ^ 2 ≤ 0 + l 0 ^ (4 * n + 1 + 1) + l 1 ^ (4 * n + 1 + 1) + ∑ x ∈ range N, l (2 + x) ^ (4 * n + 1 + 1)
  obtain ⟨h5, h6⟩ := hn (2 * n + 1) (by omega)
  --> h5 : 4 * ↑N * |l 2| ^ (2 * n + 1) < l 1 ^ (2 * n + 1)
  --> h6 : 4 * l 1 ^ (2 * n + 1) < |l 0| ^ (2 * n + 1)
  obtain ⟨h7, h8⟩ := abs_le.1 (h2 (2 * n + 1))
  --> h7 : -(↑N * |l 2| ^ (2 * n + 1)) ≤ ∑ i ∈ range N, l (2 + i) ^ (2 * n + 1)
  --> h8 : ∑ i ∈ range N, l (2 + i) ^ (2 * n + 1) ≤ ↑N * |l 2| ^ (2 * n + 1)
  have hy := pow_pos h0 (2 * n + 1)
  --> hy : 0 < l 1 ^ (2 * n + 1)
  rw [← abs_pow, lt_abs, or_iff_left (by linarith)] at h6
  --> h6 : 4 * l 1 ^ (2 * n + 1) < l 0 ^ (2 * n + 1)
  grw [← show l 0 ^ (2 * n + 1) + 3 / 4 * l 1 ^ (2 * n + 1) ≤ 0 + l 0 ^ (2 * n + 1) + l 1 ^ (2 * n + 1) +
    ∑ i ∈ range N, l (2 + i) ^ (2 * n + 1) by linarith, (abs_le.1 (h2 _)).2] at h4
  swap; /-> ⊢ 0 ≤ l 0 ^ (2 * n + 1) + 3 / 4 * l 1 ^ (2 * n + 1) -/ linarith
  --> h4 : (l 0 ^ (2 * n + 1) + 3 / 4 * l 1 ^ (2 * n + 1)) ^ 2 ≤ … + ↑N * |l 2| ^ (4 * n + 1 + 1)
  have h9 := (hn (4 * n + 1 + 1) (by omega)).1
  --> h9 : 4 * ↑N * |l 2| ^ (4 * n + 1 + 1) < l 1 ^ (4 * n + 1 + 1)
  simp only [show 4 * n + 1 + 1 = (2 * n + 1) * 2 by ring, pow_mul] at h4 h9
  --> h4 : … ≤ 0 + (l 0 ^ (2 * n + 1)) ^ 2 + (l 1 ^ (2 * n + 1)) ^ 2 + ↑N * (|l 2| ^ (2 * n + 1)) ^ 2
  --> h9 : 4 * ↑N * (|l 2| ^ (2 * n + 1)) ^ 2 < (l 1 ^ (2 * n + 1)) ^ 2
  nlinarith only [h4, h9, h6, hy]

lemma frob_form {A : ℕ → ℕ → ℝ} (he : ∀ i < n, 0 < e i)
    (H : ∑ i ∈ range n, ∑ j ∈ range n, (A i j - if i = j then h i else 0) ^ 2 / (e i * e j) ≤ 1) (α : ℕ → ℝ) :
    |∑ i ∈ range n, ∑ j ∈ range n, α i * α j * A i j - ∑ i ∈ range n, h i * α i ^ 2| ≤ ∑ i ∈ range n, e i * α i ^ 2 := by
  simp only [sum_range] at H ⊢
  --> H : ∑ i, ∑ i_1, (A ↑i ↑i_1 - if ↑i = ↑i_1 then h ↑i else 0) ^ 2 / (e ↑i * e ↑i_1) ≤ 1
  --> ⊢ |∑ i, ∑ i_1, α ↑i * α ↑i_1 * A ↑i ↑i_1 - ∑ i, h ↑i * α ↑i ^ 2| ≤ ∑ i, e ↑i * α ↑i ^ 2
  have h0 (i : Fin n) := he i i.2
  --> h0 : ∀ (i : Fin n), 0 < e ↑i
  refine abs_le_of_sq_le_sq ?_ (sum_nonneg fun i _ => by have := h0 i; /-> i : Fin n;  x✝ : i ∈ univ;  this : 0 < e ↑i  ⊢ 0 ≤ e ↑i * α ↑i ^ 2 -/ positivity)
  --> ⊢ (∑ i, ∑ i_1, α ↑i * α ↑i_1 * A ↑i ↑i_1 - ∑ i, h ↑i * α ↑i ^ 2) ^ 2 ≤ (∑ i, e ↑i * α ↑i ^ 2) ^ 2
  have := sum_sq_le_sum_mul_sum_of_sq_le_mul (univ : Finset (Fin n × Fin n))
    (r := fun p => α p.1 * α p.2 * (A p.1 p.2 - if p.1.1 = p.2 then h p.1 else 0))
    (f := fun p => (A p.1 p.2 - if p.1.1 = p.2 then h p.1 else 0) ^ 2 / (e p.1 * e p.2))
    (g := fun p => (e p.1 * α p.1 ^ 2) * (e p.2 * α p.2 ^ 2))
    (fun p _ => by have := h0 p.1; have := h0 p.2; positivity) (fun p _ => by have := h0 p.1; have := h0 p.2; /-> p : Fin n × Fin n;  x✝ : p ∈ univ;  this✝ : 0 < e ↑p.1;  this : 0 < e ↑p.2  ⊢ 0 ≤ e ↑p.1 * α ↑p.1 ^ 2 * (e ↑p.2 * α ↑p.2 ^ 2) -/ positivity)
    (fun p _ => by have := h0 p.1; have := h0 p.2; apply le_of_eq; /-> p : Fin n × Fin n;  x✝ : p ∈ univ;  this✝ : 0 < e ↑p.1;  this : 0 < e ↑p.2  ⊢ (α ↑p.1 * α ↑p.2 * (A ↑p.1 ↑p.2 - if ↑p.1 = ↑p.2 then h ↑p.1 else 0)) ^ 2 = (A ↑p.1 ↑p.2 - if ↑p.1 = ↑p.2 then h ↑p.1 else 0) ^ 2 / (e ↑p.1 * e ↑p.2) * (e ↑p.1 * α ↑p.1 ^ 2 * (e ↑p.2 * α ↑p.2 ^ 2)) -/ field_simp)
  --> this : (∑ i, α ↑i.1 * α ↑i.2 * (A ↑i.1 ↑i.2 - if ↑i.1 = ↑i.2 then h ↑i.1 else 0)) ^ 2 ≤ (∑ i, (A ↑i.1 ↑i.2 - if ↑i.1 = ↑i.2 then h ↑i.1 else 0) ^ 2 / (e ↑i.1 * e ↑i.2)) * ∑ i, e ↑i.1 * α ↑i.1 ^ 2 * (e ↑i.2 * α ↑i.2 ^ 2)
  simp only [Fintype.sum_prod_type, ← sum_mul_sum, ← sq] at this
  --> this : (∑ x, ∑ x_1, α ↑x * α ↑x_1 * (A ↑x ↑x_1 - if ↑x = ↑x_1 then h ↑x else 0)) ^ 2 ≤ (∑ x, ∑ x_1, (A ↑x ↑x_1 - if ↑x = ↑x_1 then h ↑x else 0) ^ 2 / (e ↑x * e ↑x_1)) * (∑ i, e ↑i * α ↑i ^ 2) ^ 2
  grw [H, one_mul] at this
  --> this : (∑ x, ∑ x_1, α ↑x * α ↑x_1 * (A ↑x ↑x_1 - if ↑x = ↑x_1 then h ↑x else 0)) ^ 2 ≤ (∑ i, e ↑i * α ↑i ^ 2) ^ 2
  refine le_trans (le_of_eq ?_) this
  --> ⊢ … = (∑ x, ∑ x_1, α ↑x * α ↑x_1 * (A ↑x ↑x_1 - if ↑x = ↑x_1 then h ↑x else 0)) ^ 2
  simp [mul_sub, Fin.val_inj, sq, mul_comm (h _)]

lemma fam_of_frob {v : ℕ → ι → ℝ} (he : ∀ i < n, 0 < e i ∧ 0 < |h i|)
    (H : ∑ i ∈ range n, ∑ j ∈ range n, max ((v j ⬝ᵥ v i - if i = j then 1 else 0) ^ 2 / (e i * e j))
      ((v j ⬝ᵥ M *ᵥ v i - if i = j then h i else 0) ^ 2 / (e i * |h i| * (e j * |h j|))) ≤ 1) : Fam M n v h e := fun α => by
  --> ⊢ |lc n v α ⬝ᵥ lc n v α - ∑ i ∈ range n, α i ^ 2| ≤ ∑ i ∈ range n, e i * α i ^ 2 ∧ |lc n v α ⬝ᵥ M *ᵥ lc n v α - ∑ i ∈ range n, h i * α i ^ 2| ≤ ∑ i ∈ range n, e i * |h i| * α i ^ 2
  rw [mulVec_lc, lc_lc, lc_lc]
  --> ⊢ |∑ i ∈ range n, ∑ j ∈ range n, α i * α j * v j ⬝ᵥ v i - ∑ i ∈ range n, α i ^ 2| ≤ ∑ i ∈ range n, e i * α i ^ 2 ∧ |∑ i ∈ range n, ∑ j ∈ range n, α i * α j * v j ⬝ᵥ M *ᵥ v i - ∑ i ∈ range n, h i * α i ^ 2| ≤ …
  constructor
  --> ⊢ |∑ i ∈ range n, ∑ j ∈ range n, α i * α j * v j ⬝ᵥ v i - ∑ i ∈ range n, α i ^ 2| ≤ ∑ i ∈ range n, e i * α i ^ 2
  · simpa only [one_mul] using frob_form (fun i hi => (he i hi).1)
      ((sum_le_sum fun i _ => sum_le_sum fun j _ => le_max_left _ _).trans H) α
  --> ⊢ |∑ i ∈ range n, ∑ j ∈ range n, α i * α j * v j ⬝ᵥ M *ᵥ v i - ∑ i ∈ range n, h i * α i ^ 2| ≤ ∑ i ∈ range n, e i * |h i| * α i ^ 2
  · exact frob_form (fun i hi => mul_pos (he i hi).1 (he i hi).2)
      ((sum_le_sum fun i _ => sum_le_sum fun j _ => le_max_right _ _).trans H) α

lemma Fam.weaken {v e'} (F : Fam M n v h e) (he : ∀ i < n, e i ≤ e' i) : Fam M n v h e' := fun α => by
  --> ⊢ |lc n v α ⬝ᵥ lc n v α - ∑ i ∈ range n, α i ^ 2| ≤ ∑ i ∈ range n, e' i * α i ^ 2 ∧ |lc n v α ⬝ᵥ M *ᵥ lc n v α - ∑ i ∈ range n, h i * α i ^ 2| ≤ ∑ i ∈ range n, e' i * |h i| * α i ^ 2
  refine ⟨(F α).1.trans ?_, (F α).2.trans ?_⟩ <;> gcongr with i hi <;> exact he i (mem_range.1 hi)

def resid (M : Matrix ι ι ℝ) (v : ι → ℝ) (h : ℝ) : ℝ := (M *ᵥ v - h • v) ⬝ᵥ (M *ᵥ v - h • v)

lemma Fam.hi {U : Matrix ι κ ℝ} {v c} {e' : ℕ → ℝ} (F : Fam (Uᵀ * M * U) n v h e) (hM : M.IsSymm) (I : Iso c U)
    (he : ∀ i < n, e i ≤ e' i ∧ 1 - e' i ≤ c * (1 - e i))
    (hr : ∀ i < n, resid M (U *ᵥ v i) (h i) ≤ r i) : Hi (sv M) n h e' r := by
  refine ⟨ι, _, M, fun i => U *ᵥ v i, hM, rfl, fun α => ?_, hr⟩
  --> α : ℕ → ℝ
  --> ⊢ |lc n (fun i => U *ᵥ v i) α ⬝ᵥ lc n (fun i => U *ᵥ v i) α - ∑ i ∈ range n, α i ^ 2| ≤ ∑ i ∈ range n, e' i * α i ^ 2 ∧ |lc n (fun i => U *ᵥ v i) α ⬝ᵥ M *ᵥ lc n (fun i => U *ᵥ v i) α - ∑ i ∈ range n, h i * α i ^ 2| ≤ ∑ i ∈ range n, e' i * |h i| * α i ^ 2
  · have F' := F.weaken (fun i hi => (he i hi).1) α
    --> F' : |lc n v α ⬝ᵥ lc n v α - ∑ i ∈ range n, α i ^ 2| ≤ ∑ i ∈ range n, e' i * α i ^ 2 ∧ |lc n v α ⬝ᵥ (Uᵀ * M * U) *ᵥ lc n v α - ∑ i ∈ range n, h i * α i ^ 2| ≤ ∑ i ∈ range n, e' i * |h i| * α i ^ 2
    rw [← mulVec_lc, ← dot_conj]
    --> ⊢ |U *ᵥ lc n v α ⬝ᵥ U *ᵥ lc n v α - ∑ i ∈ range n, α i ^ 2| ≤ ∑ i ∈ range n, e' i * α i ^ 2 ∧ |lc n v α ⬝ᵥ (Uᵀ * M * U) *ᵥ lc n v α - ∑ i ∈ range n, h i * α i ^ 2| ≤ …
    refine ⟨abs_le.2 ⟨?_, by linarith [(abs_le.1 F'.1).2, (I.2 (lc n v α)).2]⟩, F'.2⟩
    --> ⊢ -∑ i ∈ range n, e' i * α i ^ 2 ≤ U *ᵥ lc n v α ⬝ᵥ U *ᵥ lc n v α - ∑ i ∈ range n, α i ^ 2
    have := sum_le_sum fun i hi => mul_le_mul_of_nonneg_right (he i (mem_range.1 hi)).2 (sq_nonneg (α i))
    --> this : ∑ i ∈ range n, (1 - e' i) * α i ^ 2 ≤ ∑ i ∈ range n, c * (1 - e i) * α i ^ 2
    simp only [mul_assoc, ← mul_sum, sub_mul, one_mul, sum_sub_distrib] at this
    --> this : ∑ x ∈ range n, α x ^ 2 - ∑ x ∈ range n, e' x * α x ^ 2 ≤ c * (∑ x ∈ range n, α x ^ 2 - ∑ x ∈ range n, e x * α x ^ 2)
    linarith [(I.2 (lc n v α)).1, mul_le_mul_of_nonneg_left (abs_le.1 (F α).1).1 I.1]

end
end HC

end

section -- H.Net

/-! Two-dimensional face networks, labelled matrices and their compressions. -/
namespace HC
open Finset Matrix Kronecker
noncomputable section
variable {ι κ ι' κ' : Type} [Fintype ι] [Fintype κ] [Fintype ι'] [Fintype κ'] {n k S P : ℕ}

abbrev Cy (n : ℕ) (α : Type) := Fin (n + 1) → α

open Classical in
def ind (P : Prop) : ℝ := if P then 1 else 0

@[simp] lemma ind_true : ind True = 1 := by simp [ind]
@[simp] lemma ind_false : ind False = 0 := by simp [ind]
lemma ind_eq (P : Prop) [Decidable P] : ind P = if P then 1 else 0 := by by_cases h : P <;> simp [h]
lemma ind_and (P Q : Prop) : ind (P ∧ Q) = ind P * ind Q := by by_cases h : P <;> simp [h]
lemma prod_ind (P : ι → Prop) : ∏ i, ind (P i) = ind (∀ i, P i) := by
  simp only [ind, Finset.prod_boole]; congr; simp
@[simp] lemma sum_ind (a : ι) (f : ι → ℝ) : ∑ i, ind (a = i) * f i = f a := by classical simp [ind_eq]
@[simp] lemma sum_ind' (a : ι) (f : ι → ℝ) : ∑ i, ind (i = a) * f i = f a := by classical simp [ind_eq]

def Enum {α β : Type} (d : α → β) (P : β → Prop) : Prop := d.Injective ∧ ∀ y, P y ↔ ∃ a, d a = y

lemma Enum.pi {α β : Type} {d : α → β} {P} (E : Enum d P) (n) :
    Enum (fun (x : Cy n α) i => d (x i)) fun y => ∀ i, P (y i) :=
  ⟨E.1.comp_left, fun y => by simp only [E.2, funext_iff, Classical.skolem]⟩

lemma Enum.sum {d : ι → κ} {P} (E : Enum d P) (f : κ → ℝ) : ∑ a, f (d a) = ∑ y, ind (P y) * f y :=
  Fintype.sum_of_injective d E.1 _ _ (fun y h => by simp [mt (E.2 y).1 h]) fun a => by simp [E.2]

lemma sum_fcons (f : Cy n ι → ℝ) : ∑ x, f x = ∑ a, ∑ x : Fin n → ι, f (Fin.cons a x) := by
  rw [← (Fin.consEquiv _).sum_comp, Fintype.sum_prod_type]; /-> ⊢ ∑ x, ∑ y, f ((Fin.consEquiv fun i => ι) (x, y)) = ∑ a, ∑ x, f (Fin.cons a x) -/ rfl

lemma sum_zip (f : Cy n (ι × κ) → ℝ) : ∑ x, f x = ∑ x : Cy n ι, ∑ y : Cy n κ, f fun i => (x i, y i) := by
  rw [← (Equiv.arrowProdEquivProdArrow _ _ _).symm.sum_comp, Fintype.sum_prod_type]; /-> ⊢ ∑ x, ∑ y, f ((Equiv.arrowProdEquivProdArrow (Fin (n + 1)) (fun i => ι) fun i => κ).symm (x, y)) = ∑ x, ∑ y, f fun i => (x i, y i) -/ rfl

lemma trace_pow [DecidableEq ι] (M : Matrix ι ι ℝ) (n) : (M ^ (n + 1)).trace = ∑ x : Cy n ι, ∏ i, M (x i) (x (i + 1)) := by
  have h (a b) : (M ^ (n + 1)) a b = ∑ x : Fin n → ι, ∏ i, M ((Fin.cons a x : Cy n ι) i) ((Fin.snoc x b : Cy n ι) i) := by
    induction n generalizing a with
    --> ⊢ (M ^ (0 + 1)) a b = ∑ x, ∏ i, M (Fin.cons a x i) (Fin.snoc x b i)
    | zero => simp [Fin.snoc]
    | succ n ih =>
      --> ih : ∀ (a : ι), (M ^ (n + 1)) a b = ∑ x, ∏ i, M (Fin.cons a x i) (Fin.snoc x b i)
      --> ⊢ (M ^ (n + 1 + 1)) a b = ∑ x, ∏ i, M (Fin.cons a x i) (Fin.snoc x b i)
      rw [pow_succ', Matrix.mul_apply, sum_fcons]
      --> ⊢ ∑ j, M a j * (M ^ (n + 1)) j b = ∑ a_1, ∑ x, ∏ i, M (Fin.cons a (Fin.cons a_1 x) i) (Fin.snoc (Fin.cons a_1 x) b i)
      simp only [ih, mul_sum, Fin.prod_univ_succ (n := n + 1), ← Fin.cons_snoc_eq_snoc_cons, Fin.cons_zero, Fin.cons_succ]
  simp only [trace, diag_apply, h, sum_fcons, Fin.snoc_eq_cons_rotate, finRotate_apply]

abbrev Wt := ℕ → ℕ → ℕ → ℕ → ℝ

def WSymm (S : ℕ) (W : Wt) : Prop := ∀ a b c e : Fin S, W a b c e = W c e a b ∧ W a b c e = W a c b e

def ringM (S : ℕ) (W : Wt) (n : ℕ) : Matrix (Cy n (Fin S)) (Cy n (Fin S)) ℝ :=
  of fun x y => ∏ i, W (x i) (x (i + 1)) (y i) (y (i + 1))

def amp {α : Type} {n m : ℕ} (W : α → α → α → α → ℝ) (x : Cy m (Cy n α)) : ℝ :=
  ∏ j, ∏ i, W (x j i) (x j (i + 1)) (x (j + 1) i) (x (j + 1) (i + 1))

def Z2 (S : ℕ) (W : Wt) (n m : ℕ) : ℝ := ∑ x : Cy m (Cy n (Fin S)), amp (fun a b c e : Fin S => W a b c e) x

variable {W : Wt}

lemma WSymm.flip (H : WSymm S W) (a b c e : Fin S) : W a b c e = W b a e c :=
  (H _ _ _ _).2.trans ((H _ _ _ _).1.trans (H _ _ _ _).2)

lemma WSymm.ring (H : WSymm S W) (n) : (ringM S W n).IsSymm :=
  IsSymm.ext fun _ _ => by simp only [ringM, of_apply]; /-> ⊢ ∏ i, W ↑(x✝ i) ↑(x✝ (i + 1)) ↑(x✝¹ i) ↑(x✝¹ (i + 1)) = ∏ i, W ↑(x✝¹ i) ↑(x✝¹ (i + 1)) ↑(x✝ i) ↑(x✝ (i + 1)) -/ exact prod_congr rfl fun _ _ => (H _ _ _ _).1

lemma WSymm.mom_eq (H : WSymm S W) (n p) : mom (sv (ringM S W n)) p = Z2 S W n (2 * p + 1) := by
  rw [mom_sv (H.ring n), trace_pow]; /-> ⊢ ∑ x, ∏ i, ringM S W n (x i) (x (i + 1)) = Z2 S W n (2 * p + 1) -/ rfl

lemma WSymm.mom_comm (H : WSymm S W) (p q) : mom (sv (ringM S W (2 * q + 1))) p = mom (sv (ringM S W (2 * p + 1))) q := by
  rw [H.mom_eq, H.mom_eq]
  --> ⊢ Z2 S W (2 * q + 1) (2 * p + 1) = Z2 S W (2 * p + 1) (2 * q + 1)
  refine Fintype.sum_equiv (Equiv.piComm _) _ _ fun x => ?_
  --> x : Fin (2 * p + 1 + 1) → Fin (2 * q + 1 + 1) → Fin S
  --> ⊢ amp (fun a b c e => W ↑a ↑b ↑c ↑e) x = amp (fun a b c e => W ↑a ↑b ↑c ↑e) ((Equiv.piComm fun a b => Fin S) x)
  rw [amp, prod_comm]
  --> ⊢ ∏ y, ∏ x_1, W ↑(x x_1 y) ↑(x x_1 (y + 1)) ↑(x (x_1 + 1) y) ↑(x (x_1 + 1) (y + 1)) = …
  exact prod_congr rfl fun _ _ => prod_congr rfl fun _ _ => (H _ _ _ _).2

def had (l : ι → ℕ) (m : κ → ℕ) (F : Matrix ι ι ℝ) (G : Matrix κ κ ℝ) : Matrix (ι × κ) (ι × κ) ℝ :=
  of fun p q => ind (l p.1 = m p.2) * (F p.1 q.1 * G p.2 q.2) * ind (l q.1 = m q.2)

def glab (S : ℕ) (l : ι → ℕ) (p : ι × Fin S) : ℕ := l p.1 / S * S + p.2

def grow (S : ℕ) (W : Wt) (l : ι → ℕ) (F : Matrix ι ι ℝ) : Matrix (ι × Fin S) (ι × Fin S) ℝ :=
  of fun p q => W (l p.1 % S) (l q.1 % S) p.2 q.2 * F p.1 q.1

variable {l : ι → ℕ} {m : κ → ℕ} {F : Matrix ι ι ℝ} {G : Matrix κ κ ℝ}
  {l' : ι' → ℕ} {m' : κ' → ℕ} {F' : Matrix ι' ι' ℝ} {G' : Matrix κ' κ' ℝ}

lemma mk_div {c : ℕ} (h : c < S) (x) : (x * S + c) / S = x := by
  rw [add_comm, Nat.add_mul_div_right _ _ (by omega), Nat.div_eq_of_lt h, zero_add]

lemma mk_mod {c : ℕ} (h : c < S) (x) : (x * S + c) % S = c := by simp [Nat.mod_eq_of_lt h]

lemma eq_iff_dm (S a b : ℕ) : a = b ↔ a / S = b / S ∧ a % S = b % S := Nat.ext_div_mod_iff S a b

@[simp] lemma glab_div (p) : glab S l p / S = l p.1 / S := mk_div p.2.2 _
@[simp] lemma glab_mod (p) : glab S l p % S = p.2 := mk_mod p.2.2 _

lemma had_symm (hF : F.IsSymm) (hG : G.IsSymm) : (had l m F G).IsSymm :=
  IsSymm.ext fun p q => by simp only [had, of_apply, hF.apply p.1, hG.apply p.2]; /-> ⊢ ind (l q.1 = m q.2) * (F p.1 q.1 * G p.2 q.2) * ind (l p.1 = m p.2) = ind (l p.1 = m p.2) * (F p.1 q.1 * G p.2 q.2) * ind (l q.1 = m q.2) -/ ring

section
variable [NeZero S] [NeZero P]

lemma grow_symm (H : WSymm S W) (hF : F.IsSymm) : (grow S W l F).IsSymm := IsSymm.ext fun p q => by
  --> ⊢ grow S W l F q p = grow S W l F p q
  have h (a b c e : Fin S) : W a b c e = W b a e c := (H _ _ _ _).2.trans ((H _ _ _ _).1.trans (H _ _ _ _).2)
  exact congrArg₂ (· * ·) (h (Fin.ofNat S (l q.1)) (Fin.ofNat S (l p.1)) _ _) (hF.apply _ _)

def phi (l : ι → ℕ) (F : Matrix ι ι ℝ) (x : Cy n (Fin P)) (y : Cy n (Fin S)) : ℝ := ∑ p : Cy n ι,
  ind ((fun i => Fin.ofNat P (l (p i) / S)) = x) * (ind ((fun i => Fin.ofNat S (l (p i))) = y) * ∏ i, F (p i) (p (i + 1)))

lemma phi_dot (x : Cy n (Fin P)) (f : Cy n (Fin S) → ℝ) : phi l F x ⬝ᵥ f = ∑ p : Cy n ι,
    ind ((fun i => Fin.ofNat P (l (p i) / S)) = x) * ((∏ i, F (p i) (p (i + 1))) * f fun i => Fin.ofNat S (l (p i))) := by
  simp only [dotProduct, phi, sum_mul]; rw [sum_comm]; /-> ⊢ ∑ y, ∑ x_1, ind ((fun i => Fin.ofNat P (l (y i) / S)) = x) * (ind ((fun i => Fin.ofNat S (l (y i))) = x_1) * ∏ i, F (y i) (y (i + 1))) * f x_1 = … -/ simp only [mul_assoc, ← mul_sum, sum_ind]

lemma mom_had (hF : F.IsSymm) (hG : G.IsSymm) (hl : ∀ p, l p / S < P) (hm : ∀ p, m p / S < P) (n) :
    mom (sv (had l m F G)) n = ∑ x : Cy (2 * n + 1) (Fin P), phi (S := S) l F x ⬝ᵥ phi m G x := by
  classical
  simp only [phi_dot]
  --> ⊢ mom (sv (had l m F G)) n = ∑ x, ∑ p, ind ((fun i => Fin.ofNat P (l (p i) / S)) = x) * ((∏ i, F (p i) (p (i + 1))) * phi m G x fun i => Fin.ofNat S (l (p i)))
  rw [mom_sv (had_symm hF hG), trace_pow, sum_comm, sum_zip]
  --> ⊢ ∑ x, ∑ y, ∏ i, had l m F G ((fun i => (x i, y i)) i) ((fun i => (x i, y i)) (i + 1)) = ∑ y, ∑ x, ind ((fun i => Fin.ofNat P (l (y i) / S)) = x) * ((∏ i, F (y i) (y (i + 1))) * phi m G x fun i => Fin.ofNat S (l (y i)))
  refine sum_congr rfl fun p _ => ?_
  --> p : Cy (2 * n + 1) ι;  x✝ : p ∈ univ
  --> ⊢ ∑ y, ∏ i, had l m F G ((fun i => (p i, y i)) i) ((fun i => (p i, y i)) (i + 1)) = ∑ x, ind ((fun i => Fin.ofNat P (l (p i) / S)) = x) * ((∏ i, F (p i) (p (i + 1))) * phi m G x fun i => Fin.ofNat S (l (p i)))
  rw [sum_ind, phi, mul_sum]
  --> ⊢ … = ∑ i, (∏ i, F (p i) (p (i + 1))) * (ind ((fun i_1 => Fin.ofNat P (m (i i_1) / S)) = fun i => Fin.ofNat P (l (p i) / S)) * (ind ((fun i_1 => Fin.ofNat S (m (i i_1))) = fun i => Fin.ofNat S (l (p i))) * ∏ i_1, G (i i_1) (i (i_1 + 1))))
  refine sum_congr rfl fun q _ => ?_
  --> q : Cy (2 * n + 1) κ;  x✝ : q ∈ univ
  --> ⊢ ∏ i, had l m F G ((fun i => (p i, q i)) i) ((fun i => (p i, q i)) (i + 1)) = (∏ i, F (p i) (p (i + 1))) * (ind ((fun i => Fin.ofNat P (m (q i) / S)) = fun i => Fin.ofNat P (l (p i) / S)) * (ind ((fun i => Fin.ofNat S (m (q i))) = fun i => Fin.ofNat S (l (p i))) * ∏ i, G (q i) (q (i + 1))))
  rw [← mul_assoc (ind _), ← ind_and]
  --> ⊢ … = (∏ i, F (p i) (p (i + 1))) * (ind (… ∧ (fun i => Fin.ofNat S (m (q i))) = fun i => Fin.ofNat S (l (p i))) * ∏ i, G (q i) (q (i + 1)))
  simp only [had, of_apply, prod_mul_distrib, prod_ind, funext_iff, Fin.ext_iff, Fin.val_ofNat, Nat.mod_eq_of_lt (hl _),
    Nat.mod_eq_of_lt (hm _), ← forall_and, ← eq_iff_dm, eq_comm (a := m _)]
  --> ⊢ ind (∀ (i : Fin (2 * n + 1 + 1)), l (p i) = m (q i)) * ((∏ x, F (p x) (p (x + 1))) * ∏ x, G (q x) (q (x + 1))) * ind (∀ (i : Fin (2 * n + 1 + 1)), l (p (i + 1)) = m (q (i + 1))) = (∏ x, F (p x) (p (x + 1))) * (ind (∀ (i : Fin (2 * n + 1 + 1)), l (p i) = m (q i)) * ∏ i, G (q i) (q (i + 1)))
  by_cases h : ∀ i, l (p i) = m (q i) <;> simp [h]

lemma phi_grow (x : Cy n (Fin P)) : phi (glab S l) (grow S W l F) x = phi l F x ᵥ* ringM S W n := by
  ext y
  --> y : Cy n (Fin S)  ⊢ phi (glab S l) (grow S W l F) x y = (phi l F x ᵥ* ringM S W n) y
  have h (p) : Fin.ofNat S (glab S l p) = p.2 := Fin.ext (glab_mod p)
  rw [vecMul, phi_dot, phi, sum_zip]
  --> ⊢ ∑ x_1, ∑ y_1, ind ((fun i => Fin.ofNat P (glab S l ((fun i => (x_1 i, y_1 i)) i) / S)) = x) * (ind ((fun i => Fin.ofNat S (glab S l ((fun i => (x_1 i, y_1 i)) i))) = y) * ∏ i, grow S W l F ((fun i => (x_1 i, y_1 i)) i) ((fun i => (x_1 i, y_1 i)) (i + 1))) = ∑ p, ind ((fun i => Fin.ofNat P (l (p i) / S)) = x) * ((∏ i, F (p i) (p (i + 1))) * ringM S W n (fun i => Fin.ofNat S (l (p i))) y)
  simp only [glab_div, h, ← mul_sum, sum_ind', grow, of_apply, prod_mul_distrib, ringM, Fin.val_ofNat, mul_comm (∏ i, F _ _)]

theorem trial_chan (H : WSymm S W) (hF : F.IsSymm) (hl : ∀ p, l p / S < 1) (n) :
    Trial 1 (sv (ringM S W (2 * n + 1))) (mom (sv (had l l F F)) n) (mom (sv (had l (glab S l) F (grow S W l F))) n)
      (mom (sv (had (glab S l) (glab S l) (grow S W l F) (grow S W l F))) n) := by
  have h1 := grow_symm (l := l) H hF
  --> h1 : (grow S W l F).IsSymm
  have h2 (p) : glab S l p / S < 1 := by rw [glab_div]; /-> ⊢ l p.1 / S < 1 -/ exact hl _
  rw [mom_had hF hF hl hl, mom_had hF h1 hl h2, mom_had h1 h1 h2 h2]
  --> ⊢ Trial 1 (sv (ringM S W (2 * n + 1))) (∑ x, phi l F x ⬝ᵥ phi l F x) (∑ x, phi l F x ⬝ᵥ phi (glab S l) (grow S W l F) x) (∑ x, phi (glab S l) (grow S W l F) x ⬝ᵥ phi (glab S l) (grow S W l F) x)
  simp only [Fintype.sum_unique, phi_grow, ← mulVec_transpose, (H.ring _).eq]
  --> ⊢ Trial 1 (sv (ringM S W (2 * n + 1))) (phi l F default ⬝ᵥ phi l F default) (phi l F default ⬝ᵥ ringM S W (2 * n + 1) *ᵥ phi l F default) (ringM S W (2 * n + 1) *ᵥ phi l F default ⬝ᵥ ringM S W (2 * n + 1) *ᵥ phi l F default)
  exact trial_sv (H.ring _) _

/-- `F` is the transfer matrix of an interval of `k + 1` faces. -/
def IsInt (S : ℕ) [NeZero S] (W : Wt) (k : ℕ) (l : ι → ℕ) (F : Matrix ι ι ℝ) : Prop :=
  F.IsSymm ∧ (∀ p, l p / S < S) ∧ ∀ n x, phi l F x = (ringM S W n ^ (k + 1)) x

lemma IsInt.succ (I : IsInt S W k l F) (H : WSymm S W) : IsInt S W (k + 1) (glab S l) (grow S W l F) :=
  ⟨grow_symm H I.1, by simp [I.2.1], fun n x => by rw [phi_grow, I.2.2, pow_succ _ (k + 1)]; /-> ⊢ (ringM S W n ^ (k + 1)) x ᵥ* ringM S W n = (ringM S W n ^ (k + 1) * ringM S W n) x -/ rfl⟩

lemma IsInt.sv_eq (I : IsInt S W k l F) (H : WSymm S W) : sv (had l l F F) = sv (ringM S W (2 * k + 1)) := by
  refine (sv_line _).unique (sv_line _) fun p => ?_
  --> p : ℕ  ⊢ mom (sv (had l l F F)) p = mom (sv (ringM S W (2 * k + 1))) p
  rw [mom_had I.1 I.1 I.2.1 I.2.1, H.mom_comm, mom_sv (H.ring _), show 2 * k + 1 + 1 = k + 1 + (k + 1) by ring, pow_add]
  --> ⊢ ∑ x, phi l F x ⬝ᵥ phi l F x = (ringM S W (2 * p + 1) ^ (k + 1) * ringM S W (2 * p + 1) ^ (k + 1)).trace
  simp only [I.2.2]
  --> ⊢ ∑ x, (ringM S W (2 * p + 1) ^ (k + 1)) x ⬝ᵥ (ringM S W (2 * p + 1) ^ (k + 1)) x = …
  exact sum_congr rfl fun x _ => sum_congr rfl fun y _ => congrArg _ (((H.ring _).pow _).apply _ _)

lemma isInt_base (hF : F.IsSymm) {Q} (hl : ∀ p, l p / S < S) (E : Enum (fun p => (Fin.ofNat S (l p / S), Fin.ofNat S (l p))) Q)
    (hQ : ∀ t, ¬Q t → ∀ y b : Fin S, W t.1 y t.2 b = 0) (h : ∀ p q, F p q = W (l p / S) (l q / S) (l p % S) (l q % S)) :
    IsInt S W 0 l F := by
  refine ⟨hF, hl, fun n x => funext fun y => ?_⟩
  --> n : ℕ;  x y : Cy n (Fin S)  ⊢ phi l F x y = (ringM S W n ^ (0 + 1)) x y
  have := (E.pi n).sum fun t => ind ((fun i => (t i).1) = x) * (ind ((fun i => (t i).2) = y) *
    ∏ i, W (t i).1 (t (i + 1)).1 (t i).2 (t (i + 1)).2)
  simp only [Fin.val_ofNat, Nat.mod_eq_of_lt (hl _), ← h] at this
  --> this : ∑ x_1, ind ((fun i => Fin.ofNat S (l (x_1 i) / S)) = x) * (ind ((fun i => Fin.ofNat S (l (x_1 i))) = y) * ∏ x, F (x_1 x) (x_1 (x + 1))) = ∑ y_1, ind (∀ (i : Fin (n + 1)), Q (y_1 i)) * (ind ((fun i => (y_1 i).1) = x) * (ind ((fun i => (y_1 i).2) = y) * ∏ i, W ↑(y_1 i).1 ↑(y_1 (i + 1)).1 ↑(y_1 i).2 ↑(y_1 (i + 1)).2))
  refine this.trans ?_
  --> ⊢ ∑ y_1, ind (∀ (i : Fin (n + 1)), Q (y_1 i)) * (ind ((fun i => (y_1 i).1) = x) * (ind ((fun i => (y_1 i).2) = y) * ∏ i, W ↑(y_1 i).1 ↑(y_1 (i + 1)).1 ↑(y_1 i).2 ↑(y_1 (i + 1)).2)) = (ringM S W n ^ (0 + 1)) x y
  simp only [sum_zip, mul_left_comm (ind (∀ i, Q _)), ← mul_sum, sum_ind', zero_add, pow_one]
  --> ⊢ ind (∀ (i : Fin (n + 1)), Q (x i, y i)) * ∏ x_1, W ↑(x x_1) ↑(x (x_1 + 1)) ↑(y x_1) ↑(y (x_1 + 1)) = ringM S W n x y
  simp only [ringM, of_apply, ← prod_ind, ← prod_mul_distrib]
  --> ⊢ ∏ x_1, ind (Q (x x_1, y x_1)) * … = ∏ i, W ↑(x i) ↑(x (i + 1)) ↑(y i) ↑(y (i + 1))
  refine prod_congr rfl fun i _ => ?_
  --> i : Fin (n + 1);  x✝ : i ∈ univ
  --> ⊢ ind (Q (x i, y i)) * W ↑(x i) ↑(x (i + 1)) ↑(y i) ↑(y (i + 1)) = W ↑(x i) ↑(x (i + 1)) ↑(y i) ↑(y (i + 1))
  by_cases h : Q (x i, y i)
  --> h : Q (x i, y i)
  · simp [h]
  --> h : ¬Q (x i, y i)
  · rw [hQ _ h, mul_zero]
end

variable {U : Matrix ι' ι ℝ} {V : Matrix κ' κ ℝ} {c d : ℝ}

lemma iso_one [DecidableEq ι] : Iso 1 (1 : Matrix ι ι ℝ) := by simp [Iso]

lemma Iso.mul {V : Matrix ι κ ℝ} (I : Iso c U) (J : Iso d V) : Iso (c * d) (U * V) := by
  refine ⟨mul_nonneg I.1 J.1, fun x => ?_⟩
  --> x : κ → ℝ  ⊢ c * d * x ⬝ᵥ x ≤ (U * V) *ᵥ x ⬝ᵥ (U * V) *ᵥ x ∧ (U * V) *ᵥ x ⬝ᵥ (U * V) *ᵥ x ≤ x ⬝ᵥ x
  rw [← mulVec_mulVec, mul_assoc]
  --> ⊢ c * (d * x ⬝ᵥ x) ≤ U *ᵥ V *ᵥ x ⬝ᵥ U *ᵥ V *ᵥ x ∧ U *ᵥ V *ᵥ x ⬝ᵥ U *ᵥ V *ᵥ x ≤ x ⬝ᵥ x
  exact ⟨(mul_le_mul_of_nonneg_left (J.2 _).1 I.1).trans (I.2 _).1, (I.2 _).2.trans (J.2 _).2⟩

lemma Iso.kron (I : Iso c U) (J : Iso d V) : Iso (c * d) (U ⊗ₖ V) := by
  refine ⟨mul_nonneg I.1 J.1, fun x => ?_⟩
  --> x : ι × κ → ℝ
  --> ⊢ c * d * x ⬝ᵥ x ≤ kroneckerMap (fun x1 x2 => x1 * x2) U V *ᵥ x ⬝ᵥ kroneckerMap (fun x1 x2 => x1 * x2) U V *ᵥ x ∧ kroneckerMap (fun x1 x2 => x1 * x2) U V *ᵥ x ⬝ᵥ kroneckerMap (fun x1 x2 => x1 * x2) U V *ᵥ x ≤ x ⬝ᵥ x
  let x' := fun i j => x (i, j)
  let y := fun j i => (V *ᵥ x' i) j
  have h0 (p) : ((U ⊗ₖ V) *ᵥ x) p = (U *ᵥ y p.2) p.1 := by
    simp [y, x', mulVec, dotProduct, Fintype.sum_prod_type, mul_sum, mul_assoc]
  have h1 : x ⬝ᵥ x = ∑ i, x' i ⬝ᵥ x' i := Fintype.sum_prod_type _
  have h2 : ∑ i, (V *ᵥ x' i) ⬝ᵥ V *ᵥ x' i = ∑ j, y j ⬝ᵥ y j := sum_comm
  have h3 : ((U ⊗ₖ V) *ᵥ x) ⬝ᵥ (U ⊗ₖ V) *ᵥ x = ∑ j, (U *ᵥ y j) ⬝ᵥ U *ᵥ y j := by
    simp only [dotProduct, h0, Fintype.sum_prod_type_right]
  rw [h1, h3]; constructor
  --> ⊢ c * d * ∑ i, x' i ⬝ᵥ x' i ≤ ∑ j, U *ᵥ y j ⬝ᵥ U *ᵥ y j
  · grw [← sum_le_sum fun j _ => (I.2 (y j)).1, ← mul_sum, ← h2, mul_assoc, mul_sum _ _ d]
    --> ⊢ c * ∑ i, d * x' i ⬝ᵥ x' i ≤ c * ∑ i, V *ᵥ x' i ⬝ᵥ V *ᵥ x' i
    exact mul_le_mul_of_nonneg_left (sum_le_sum fun i _ => (J.2 _).1) I.1
  --> ⊢ ∑ j, U *ᵥ y j ⬝ᵥ U *ᵥ y j ≤ ∑ i, x' i ⬝ᵥ x' i
  · exact (sum_le_sum fun j _ => (I.2 _).2).trans (h2.ge.trans (sum_le_sum fun i _ => (J.2 _).2))

lemma Iso.tr (I : Iso c U) (y) : (Uᵀ *ᵥ y) ⬝ᵥ Uᵀ *ᵥ y ≤ y ⬝ᵥ y := by
  have := dot_nn (U *ᵥ Uᵀ *ᵥ y - y)
  --> this : 0 ≤ (U *ᵥ Uᵀ *ᵥ y - y) ⬝ᵥ (U *ᵥ Uᵀ *ᵥ y - y)
  simp only [sub_dotProduct, dotProduct_sub] at this
  --> this : 0 ≤ U *ᵥ Uᵀ *ᵥ y ⬝ᵥ U *ᵥ Uᵀ *ᵥ y - y ⬝ᵥ U *ᵥ Uᵀ *ᵥ y - (U *ᵥ Uᵀ *ᵥ y ⬝ᵥ y - y ⬝ᵥ y)
  linarith [(I.2 (Uᵀ *ᵥ y)).2, dot_tr U (Uᵀ *ᵥ y) y, dotProduct_comm y (U *ᵥ Uᵀ *ᵥ y)]

def fro (A : Matrix ι ι ℝ) : ℝ := ‖WithLp.toLp 2 A.vec‖

lemma fro_nn : 0 ≤ fro F := norm_nonneg _

lemma fro_sq : fro F ^ 2 = ∑ p, ∑ q, F p q ^ 2 := by
  simp [fro, EuclideanSpace.norm_sq_eq, Fintype.sum_prod_type_right]

lemma fro_tri (A B C : Matrix ι ι ℝ) : fro (A - C) ≤ fro (A - B) + fro (B - C) :=
  norm_sub_le_norm_sub_add_norm_sub (WithLp.toLp 2 A.vec) (WithLp.toLp 2 B.vec) (WithLp.toLp 2 C.vec)

lemma abs_le_fro (F : Matrix ι ι ℝ) (p q) : |F p q| ≤ fro F := PiLp.norm_apply_le (WithLp.toLp 2 F.vec) (q, p)

lemma fro_le (h0 : 0 ≤ c) (h : ∀ p q, |F p q| ≤ c) : fro F ≤ Fintype.card ι * c := by
  refine le_of_sq_le_sq ?_ (by positivity)
  --> ⊢ fro F ^ 2 ≤ (↑(Fintype.card ι) * c) ^ 2
  grw [fro_sq, sum_le_sum fun p _ => sum_le_sum fun q _ => sq_le_sq.2 ((h p q).trans (le_abs_self _))]
  --> ⊢ ∑ i, ∑ i, c ^ 2 ≤ (↑(Fintype.card ι) * c) ^ 2
  simp [mul_pow, sq (Fintype.card ι : ℝ), mul_assoc]

lemma Iso.fro_le (I : Iso c U) : fro (Uᵀ * F' * U) ≤ fro F' := by
  refine le_of_sq_le_sq ?_ fro_nn
  --> ⊢ fro (Uᵀ * F' * U) ^ 2 ≤ fro F' ^ 2
  have := (I.kron I).tr F'.vec
  --> this : (kroneckerMap (fun x1 x2 => x1 * x2) U U)ᵀ *ᵥ F'.vec ⬝ᵥ (kroneckerMap (fun x1 x2 => x1 * x2) U U)ᵀ *ᵥ F'.vec ≤ F'.vec ⬝ᵥ F'.vec
  rw [← kroneckerMap_transpose, kronecker_mulVec_vec] at this
  --> this : (Uᵀ * F' * Uᵀᵀ).vec ⬝ᵥ (Uᵀ * F' * Uᵀᵀ).vec ≤ F'.vec ⬝ᵥ F'.vec
  rw [fro_sq, fro_sq]
  --> ⊢ ∑ p, ∑ q, (Uᵀ * F' * U) p q ^ 2 ≤ ∑ p, ∑ q, F' p q ^ 2
  simpa [dotProduct, Fintype.sum_prod_type_right, sq] using this

lemma fro_grow [NeZero S] (h0 : 0 ≤ c) (h : ∀ a < S, ∀ b < S, ∑ c ∈ range S, ∑ e ∈ range S, W a b c e ^ 2 ≤ c ^ 2) :
    fro (grow S W l F) ≤ c * fro F := by
  refine le_of_sq_le_sq ?_ (mul_nonneg h0 fro_nn)
  --> ⊢ fro (grow S W l F) ^ 2 ≤ (c * fro F) ^ 2
  simp only [mul_pow, fro_sq, Fintype.sum_prod_type, mul_sum, grow, of_apply]
  --> ⊢ ∑ x, ∑ x_1, ∑ x_2, ∑ x_3, W (l x % S) (l x_2 % S) ↑x_1 ↑x_3 ^ 2 * F x x_2 ^ 2 ≤ ∑ x, ∑ i, c ^ 2 * F x i ^ 2
  refine sum_le_sum fun p _ => ?_
  --> p : ι;  x✝ : p ∈ univ
  --> ⊢ ∑ x, ∑ x_1, ∑ x_2, W (l p % S) (l x_1 % S) ↑x ↑x_2 ^ 2 * F p x_1 ^ 2 ≤ ∑ i, c ^ 2 * F p i ^ 2
  rw [sum_comm]; refine sum_le_sum fun q _ => ?_
  --> q : ι;  x✝ : q ∈ univ
  --> ⊢ ∑ x, ∑ x_1, W (l p % S) (l q % S) ↑x ↑x_1 ^ 2 * F p q ^ 2 ≤ c ^ 2 * F p q ^ 2
  grw [← h _ (Fin.ofNat S (l p)).2 _ (Fin.ofNat S (l q)).2]
  --> ⊢ … ≤ (∑ c ∈ range S, ∑ e ∈ range S, W (↑(Fin.ofNat S (l p))) (↑(Fin.ofNat S (l q))) c e ^ 2) * F p q ^ 2
  simp only [sum_range, sum_mul, Fin.val_ofNat, le_rfl]

/-- A near-isometry that respects the labels. -/
def Emb (c : ℝ) (l : ι → ℕ) (l' : ι' → ℕ) (U : Matrix ι' ι ℝ) : Prop := Iso c U ∧ ∀ p m, U p m = 0 ∨ l' p = l m

lemma emb_one [DecidableEq ι] : Emb 1 l l 1 := ⟨iso_one, fun p m => by by_cases h : p = m <;> simp [h]⟩

lemma Emb.had_eq (I : Emb c l l' U) (J : Emb d m m' V) :
    had l m (Uᵀ * F' * U) (Vᵀ * G' * V) = (U ⊗ₖ V)ᵀ * had l' m' F' G' * (U ⊗ₖ V) := by
  ext p q
  --> p q : ι × κ  ⊢ had l m (Uᵀ * F' * U) (Vᵀ * G' * V) p q = (… * …) p q
  rw [had, of_apply, ← kronecker_apply, mul_kronecker_mul, mul_kronecker_mul]
  --> ⊢ ind (l p.1 = m p.2) * (kroneckerMap (fun x1 x2 => x1 * x2) Uᵀ Vᵀ * kroneckerMap (fun x1 x2 => x1 * x2) F' G' * …) (p.1, p.2) (q.1, q.2) * ind (l q.1 = m q.2) = ((kroneckerMap (fun x1 x2 => x1 * x2) U V)ᵀ * had l' m' F' G' * kroneckerMap (fun x1 x2 => x1 * x2) U V) p q
  simp only [Matrix.mul_apply, sum_mul, mul_sum, had, of_apply, transpose_apply, kroneckerMap_apply]
  --> ⊢ ∑ x, ∑ i, ind (l p.1 = m p.2) * (U i.1 p.1 * V i.2 p.2 * (F' i.1 x.1 * G' i.2 x.2) * (U x.1 q.1 * V x.2 q.2)) * ind (l q.1 = m q.2) = ∑ j, ∑ i, U i.1 p.1 * V i.2 p.2 * (ind (l' i.1 = m' i.2) * (F' i.1 j.1 * G' i.2 j.2) * ind (l' j.1 = m' j.2)) * (U j.1 q.1 * V j.2 q.2)
  refine sum_congr rfl fun a _ => sum_congr rfl fun b _ => ?_
  --> a : ι' × κ';  x✝¹ : a ∈ univ;  b : ι' × κ';  x✝ : b ∈ univ
  --> ⊢ ind (l p.1 = m p.2) * (U b.1 p.1 * V b.2 p.2 * (F' b.1 a.1 * G' b.2 a.2) * (U a.1 q.1 * V a.2 q.2)) * ind (l q.1 = m q.2) = U b.1 p.1 * V b.2 p.2 * (ind (l' b.1 = m' b.2) * (F' b.1 a.1 * G' b.2 a.2) * ind (l' a.1 = m' a.2)) * (U a.1 q.1 * V a.2 q.2)
  rcases I.2 a.1 q.1 with h1 | h1; /-> h1 : U a.1 q.1 = 0 -/ simp [h1]
  --> h1 : l' a.1 = l q.1
  rcases J.2 a.2 q.2 with h2 | h2; /-> h2 : V a.2 q.2 = 0 -/ simp [h2]
  --> h2 : m' a.2 = m q.2
  rcases I.2 b.1 p.1 with h3 | h3; /-> h3 : U b.1 p.1 = 0 -/ simp [h3]
  --> h3 : l' b.1 = l p.1
  rcases J.2 b.2 p.2 with h4 | h4; /-> h4 : V b.2 p.2 = 0 -/ simp [h4]
  --> h4 : m' b.2 = m p.2
  rw [h1, h2, h3, h4]; /-> ⊢ … = U b.1 p.1 * V b.2 p.2 * (ind (l p.1 = m p.2) * (F' b.1 a.1 * G' b.2 a.2) * ind (l q.1 = m q.2)) * (U a.1 q.1 * V a.2 q.2) -/ ring

def Comp (l : ι → ℕ) (F : Matrix ι ι ℝ) (l' : ι' → ℕ) (F' : Matrix ι' ι' ℝ) : Prop :=
  ∃ c U, Emb c l l' U ∧ F = Uᵀ * F' * U

lemma Comp.refl : Comp l F l F := by classical exact ⟨_, _, emb_one, by simp⟩

lemma Comp.symm (C : Comp l F l' F') (h : F'.IsSymm) : F.IsSymm := by
  obtain ⟨c, U, -, rfl⟩ := C; /-> c : ℝ;  U : Matrix ι' ι ℝ  ⊢ (Uᵀ * F' * U).IsSymm -/ exact symm_conj h U

lemma Comp.trans (C : Comp m G l F) (D : Comp l F l' F') : Comp m G l' F' := by
  obtain ⟨c, U, I, rfl⟩ := C
  --> c : ℝ;  U : Matrix ι κ ℝ;  I : Emb c m l U  ⊢ Comp m (Uᵀ * F * U) l' F'
  obtain ⟨d, V, J, rfl⟩ := D
  --> d : ℝ;  V : Matrix ι' ι ℝ;  J : Emb d l l' V  ⊢ Comp m (Uᵀ * (Vᵀ * F' * V) * U) l' F'
  refine ⟨_, _, ⟨J.1.mul I.1, fun p m => or_iff_not_imp_left.2 fun h => ?_⟩, by simp [Matrix.mul_assoc]⟩
  --> I : Emb c m✝ l U;  p : ι';  m : κ;  h : ¬(V * U) p m = 0  ⊢ l' p = m✝ m
  obtain ⟨q, -, h⟩ := exists_ne_zero_of_sum_ne_zero h
  --> q : ι;  h : (fun j => V p j) q * (fun j => U j m) q ≠ 0
  exact ((J.2 p q).resolve_left (left_ne_zero_of_mul h)).trans ((I.2 q m).resolve_left (right_ne_zero_of_mul h))

lemma Comp.succ (C : Comp l F l' F') : Comp (glab S l) (grow S W l F) (glab S l') (grow S W l' F') := by
  obtain ⟨c, U, I, rfl⟩ := C
  --> c : ℝ;  U : Matrix ι' ι ℝ;  I : Emb c l l' U
  --> ⊢ Comp (glab S l) (grow S W l (Uᵀ * F' * U)) (glab S l') (grow S W l' F')
  refine ⟨_, U ⊗ₖ 1, ⟨I.1.kron iso_one, fun p m => ?_⟩, ?_⟩
  --> p : ι' × Fin S;  m : ι × Fin S
  --> ⊢ kroneckerMap (fun x1 x2 => x1 * x2) U 1 p m = 0 ∨ glab S l' p = glab S l m
  · rcases I.2 p.1 m.1 with h | h <;> by_cases h2 : p.2 = m.2 <;> simp [h, h2, glab]
  --> ⊢ grow S W l (Uᵀ * F' * U) = (kroneckerMap (fun x1 x2 => x1 * x2) U 1)ᵀ * grow S W l' F' * kroneckerMap (fun x1 x2 => x1 * x2) U 1
  ext p q
  --> p q : ι × Fin S  ⊢ grow S W l (Uᵀ * F' * U) p q = (… * …) p q
  simp [Matrix.mul_apply, grow, Fintype.sum_prod_type, Matrix.one_apply]
  --> ⊢ W (l p.1 % S) (l q.1 % S) ↑p.2 ↑q.2 * ∑ j, (∑ j_1, U j_1 p.1 * F' j_1 j) * U j q.1 = ∑ x, (∑ x_1, U x_1 p.1 * (W (l' x_1 % S) (l' x % S) ↑p.2 ↑q.2 * F' x_1 x)) * U x q.1
  simp only [sum_mul, mul_sum]
  --> ⊢ ∑ x, ∑ i, W (l p.1 % S) (l q.1 % S) ↑p.2 ↑q.2 * (U i p.1 * F' i x * U x q.1) = ∑ x, ∑ i, U i p.1 * (W (l' i % S) (l' x % S) ↑p.2 ↑q.2 * F' i x) * U x q.1
  refine sum_congr rfl fun a _ => sum_congr rfl fun b _ => ?_
  --> a : ι';  x✝¹ : a ∈ univ;  b : ι';  x✝ : b ∈ univ
  --> ⊢ W (l p.1 % S) (l q.1 % S) ↑p.2 ↑q.2 * (U b p.1 * F' b a * U a q.1) = U b p.1 * (W (l' b % S) (l' a % S) ↑p.2 ↑q.2 * F' b a) * U a q.1
  rcases I.2 a q.1 with h1 | h1; /-> h1 : U a q.1 = 0 -/ simp [h1]
  --> h1 : l' a = l q.1
  rcases I.2 b p.1 with h2 | h2; /-> h2 : U b p.1 = 0 -/ simp [h2]
  --> h2 : l' b = l p.1
  rw [h1, h2]; /-> ⊢ … = U b p.1 * (W (l p.1 % S) (l q.1 % S) ↑p.2 ↑q.2 * F' b a) * U a q.1 -/ ring

lemma Comp.sv_le (C : Comp l F l' F') (D : Comp m G m' G') (hF : F'.IsSymm) (hG : G'.IsSymm) (k) :
    sv (had l m F G) k ≤ sv (had l' m' F' G') k := by
  obtain ⟨c, U, I, rfl⟩ := C
  --> c : ℝ;  U : Matrix ι' ι ℝ;  I : Emb c l l' U
  --> ⊢ sv (had l m (Uᵀ * F' * U) G) k ≤ sv (had l' m' F' G') k
  obtain ⟨d, V, J, rfl⟩ := D
  --> d : ℝ;  V : Matrix κ' κ ℝ;  J : Emb d m m' V
  --> ⊢ sv (had l m (Uᵀ * F' * U) (Vᵀ * G' * V)) k ≤ sv (had l' m' F' G') k
  rw [I.had_eq J]; /-> ⊢ sv ((kroneckerMap (fun x1 x2 => x1 * x2) U V)ᵀ * had l' m' F' G' * kroneckerMap (fun x1 x2 => x1 * x2) U V) k ≤ sv (had l' m' F' G') k -/ exact (I.1.kron J.1).sv_le (had_symm hF hG) k

def SubInt (S : ℕ) [NeZero S] (W : Wt) (k : ℕ) (l : ι → ℕ) (F : Matrix ι ι ℝ) : Prop :=
  ∃ (κ : Type) (_ : Fintype κ) (m : κ → ℕ) (G : _), IsInt S W k m G ∧ Comp l F m G

lemma SubInt.succ [NeZero S] (I : SubInt S W k l F) (H : WSymm S W) (C : Comp m G (glab S l) (grow S W l F)) :
    SubInt S W (k + 1) m G := by
  obtain ⟨κ, _, m, G, I, D⟩ := I
  --> m✝ : κ✝ → ℕ;  G✝ : Matrix κ✝ κ✝ ℝ;  C : Comp m✝ G✝ (glab S l) (grow S W l F);  I : IsInt S W k m G
  --> D : Comp l F m G  ⊢ SubInt S W (k + 1) m✝ G✝
  exact ⟨_, _, _, _, I.succ H, C.trans D.succ⟩

lemma iso_of_rows [DecidableEq ι] (hc : 2 * c ≤ 1) (h : ∀ m, ∑ m', |(Uᵀ * U) m m' - if m = m' then 1 - c else 0| ≤ c) :
    Iso (1 - 2 * c) U := by
  refine ⟨by linarith, fun x => ?_⟩
  --> x : ι → ℝ  ⊢ (1 - 2 * c) * x ⬝ᵥ x ≤ U *ᵥ x ⬝ᵥ U *ᵥ x ∧ U *ᵥ x ⬝ᵥ U *ᵥ x ≤ x ⬝ᵥ x
  let A := Uᵀ * U - diagonal fun _ => 1 - c
  have hA : A.IsSymm := by simp [A, Matrix.IsSymm]
  have h1 : x ⬝ᵥ A *ᵥ x = (U *ᵥ x) ⬝ᵥ U *ᵥ x - (1 - c) * (x ⬝ᵥ x) := by
    simp only [A, sub_mulVec, ← mulVec_mulVec, dotProduct_sub, dot_tr, diagonal_const_mulVec, dotProduct_smul, smul_eq_mul]
  have h2 : ∑ i, ∑ j, |A i j| * (x i * x i) ≤ c * (x ⬝ᵥ x) := by
    rw [dotProduct, mul_sum]; refine sum_le_sum fun i _ => ?_
    --> i : ι;  x✝ : i ∈ univ  ⊢ ∑ j, |A i j| * (x i * x i) ≤ c * (x i * x i)
    rw [← sum_mul]; /-> ⊢ (∑ i_1, |A i i_1|) * (x i * x i) ≤ c * (x i * x i) -/ exact mul_le_mul_of_nonneg_right (h i) (mul_self_nonneg _)
  have h3 : 2 * |x ⬝ᵥ A *ᵥ x| ≤ ∑ i, ∑ j, |A i j| * (x i * x i) + ∑ i, ∑ j, |A j i| * (x j * x j) := by
    simp only [dotProduct, mulVec, mul_sum, ← sum_add_distrib]
    --> ⊢ 2 * |∑ x_1, ∑ i, x x_1 * (A x_1 i * x i)| ≤ ∑ x_1, ∑ x_2, (|A x_1 x_2| * (x x_1 * x x_1) + |A x_2 x_1| * (x x_2 * x x_2))
    grw [abs_sum_le_sum_abs, mul_sum]; refine sum_le_sum fun i _ => ?_
    --> i : ι;  x✝ : i ∈ univ
    --> ⊢ 2 * |∑ i_1, x i * (A i i_1 * x i_1)| ≤ ∑ x_1, (|A i x_1| * (x i * x i) + |A x_1 i| * (x x_1 * x x_1))
    grw [abs_sum_le_sum_abs, mul_sum]; refine sum_le_sum fun j _ => ?_
    --> j : ι;  x✝ : j ∈ univ  ⊢ 2 * |x i * (A i j * x j)| ≤ |A i j| * (x i * x i) + |A j i| * (x j * x j)
    rw [hA.apply i j, abs_mul, abs_mul, ← abs_mul_abs_self (x i), ← abs_mul_abs_self (x j)]
    --> ⊢ 2 * (|x i| * (|A i j| * |x j|)) ≤ |A i j| * (|x i| * |x i|) + |A i j| * (|x j| * |x j|)
    linarith only [mul_nonneg (abs_nonneg (A i j)) (sq_nonneg (|x i| - |x j|))]
  nth_rw 2 [sum_comm] at h3
  --> h3 : 2 * |x ⬝ᵥ A *ᵥ x| ≤ ∑ i, ∑ j, |A i j| * (x i * x i) + ∑ y, ∑ x_1, |A y x_1| * (x y * x y)
  constructor <;> linarith [le_abs_self (x ⬝ᵥ A *ᵥ x), neg_le_abs (x ⬝ᵥ A *ᵥ x)]

end
end HC

end

section -- H.Res

/-! Perturbation of `had`, and a bound for the residual of a compressed vector. -/
namespace HC
open Finset Matrix Kronecker
noncomputable section
variable {ι κ ι' : Type} [Fintype ι] [Fintype κ] [Fintype ι'] [DecidableEq ι] [DecidableEq κ] [DecidableEq ι']
  {l : ι → ℕ} {m : κ → ℕ} {l' : ι' → ℕ} {c h σ : ℝ} {U : Matrix ι' ι ℝ} {L : ℕ}

lemma fro_had (F G : Matrix ι ι ℝ) : fro (had l l F G) ≤ fro F * fro G := by
  refine le_of_sq_le_sq ?_ (mul_nonneg fro_nn fro_nn)
  --> ⊢ fro (had l l F G) ^ 2 ≤ (fro F * fro G) ^ 2
  simp only [mul_pow, fro_sq, Fintype.sum_prod_type, sum_mul_sum, had, of_apply, ind_eq]
  --> ⊢ ∑ x, ∑ x_1, ∑ x_2, ∑ x_3, (if l x = l x_1 then 1 else 0) ^ 2 * (F x x_2 ^ 2 * G x_1 x_3 ^ 2) * (if l x_2 = l x_3 then 1 else 0) ^ 2 ≤ ∑ x, ∑ x_1, ∑ i, ∑ j, F x i ^ 2 * G x_1 j ^ 2
  gcongr ∑ _, ∑ _, ∑ _, ∑ _, ?_
  --> x✝³ : ι;  a✝³ : x✝³ ∈ univ;  x✝² : ι;  a✝² : x✝² ∈ univ;  x✝¹ : ι;  a✝¹ : x✝¹ ∈ univ;  x✝ : ι
  --> a✝ : x✝ ∈ univ
  --> ⊢ (if l x✝³ = l x✝² then 1 else 0) ^ 2 * (F x✝³ x✝¹ ^ 2 * G x✝² x✝ ^ 2) * (if l x✝¹ = l x✝ then 1 else 0) ^ 2 ≤ F x✝³ x✝¹ ^ 2 * G x✝² x✝ ^ 2
  split_ifs <;> simp <;> positivity

lemma sv_near {F G : Matrix ι ι ℝ} (hF : F.IsSymm) (hG : G.IsSymm) (k) : sv F k ≤ sv G k + fro (G - F) := by
  obtain ⟨c, σ, C⟩ := cap_sv hG k
  --> c : ℕ → ι → ℝ;  σ : ℕ → Bool
  --> C : ∀ (τ : Bool) (x : ι → ℝ), (∀ i < k, σ i = τ → c i ⬝ᵥ x = 0) → sg τ * x ⬝ᵥ G *ᵥ x ≤ sv G k * x ⬝ᵥ x
  refine Cap.le ⟨c, σ, fun τ x hx => ?_⟩ hF (add_nonneg ((sv_line G).nn k) fro_nn)
  --> τ : Bool;  x : ι → ℝ;  hx : ∀ i < k, σ i = τ → c i ⬝ᵥ x = 0
  --> ⊢ sg τ * x ⬝ᵥ F *ᵥ x ≤ (sv G k + fro (G - F)) * x ⬝ᵥ x
  have (A : Matrix ι ι ℝ) : |x ⬝ᵥ A *ᵥ x| ≤ fro A * (x ⬝ᵥ x) := by
    refine abs_le_of_sq_le_sq ((dot_cs _ _).trans ?_) (mul_nonneg fro_nn (dot_nn x))
    --> ⊢ x ⬝ᵥ x * A *ᵥ x ⬝ᵥ A *ᵥ x ≤ (fro A * x ⬝ᵥ x) ^ 2
    rw [mul_pow, sq (x ⬝ᵥ x), mul_left_comm, fro_sq, sum_mul]
    --> ⊢ x ⬝ᵥ x * A *ᵥ x ⬝ᵥ A *ᵥ x ≤ x ⬝ᵥ x * ∑ i, (∑ q, A i q ^ 2) * x ⬝ᵥ x
    exact mul_le_mul_of_nonneg_left (sum_le_sum fun p _ => by simpa only [sq, mulVec, dotProduct] using dot_cs (A p) x) (dot_nn x)
  specialize this (G - F)
  --> this : |x ⬝ᵥ (G - F) *ᵥ x| ≤ fro (G - F) * x ⬝ᵥ x
  rw [sub_mulVec, dotProduct_sub, abs_sub_comm] at this
  --> this : |x ⬝ᵥ F *ᵥ x - x ⬝ᵥ G *ᵥ x| ≤ fro (G - F) * x ⬝ᵥ x
  linarith [(sg_le τ _).trans this, C τ x hx]

lemma had_near {F G : Matrix ι ι ℝ} (hF : F.IsSymm) (hG : G.IsSymm) (h1 : fro F ≤ c) (h2 : fro (G - F) ≤ h) (k) :
    sv (had l l F F) k ≤ sv (had l l G G) k + h * (2 * c + h) := by
  have e1 : had l l G G - had l l F G = had l l (G - F) G := by ext; simp [had]; /-> i✝ j✝ : ι × ι  ⊢ ind (l i✝.1 = l i✝.2) * (G i✝.1 j✝.1 * G i✝.2 j✝.2) * ind (l j✝.1 = l j✝.2) - ind (l i✝.1 = l i✝.2) * (F i✝.1 j✝.1 * G i✝.2 j✝.2) * ind (l j✝.1 = l j✝.2) = ind (l i✝.1 = l i✝.2) * ((G i✝.1 j✝.1 - F i✝.1 j✝.1) * G i✝.2 j✝.2) * ind (l j✝.1 = l j✝.2) -/ ring
  have e2 : had l l F G - had l l F F = had l l F (G - F) := by ext; simp [had]; /-> i✝ j✝ : ι × ι  ⊢ ind (l i✝.1 = l i✝.2) * (F i✝.1 j✝.1 * G i✝.2 j✝.2) * ind (l j✝.1 = l j✝.2) - ind (l i✝.1 = l i✝.2) * (F i✝.1 j✝.1 * F i✝.2 j✝.2) * ind (l j✝.1 = l j✝.2) = ind (l i✝.1 = l i✝.2) * (F i✝.1 j✝.1 * (G i✝.2 j✝.2 - F i✝.2 j✝.2)) * ind (l j✝.1 = l j✝.2) -/ ring
  have h3 := fro_tri G F 0
  --> h3 : fro (G - 0) ≤ fro (G - F) + fro (F - 0)
  grw [sub_zero, sub_zero, h1, h2] at h3
  --> h3 : fro G ≤ h + c
  grw [sv_near (had_symm hF hF) (had_symm (l := l) (m := l) hG hG), fro_tri _ (had l l F G), e1, e2, fro_had, fro_had]
  --> ⊢ sv (had l l G G) k + (fro (G - F) * fro G + fro F * fro (G - F)) ≤ sv (had l l G G) k + h * (2 * c + h)
  linarith [mul_le_mul h2 h3 fro_nn (fro_nn.trans h2), mul_le_mul h1 h2 fro_nn (fro_nn.trans h1)]

def vv (X : Matrix ι κ ℝ) (p : ι × κ) : ℝ := X p.1 p.2

def ip (A B : Matrix ι κ ℝ) : ℝ := vv A ⬝ᵥ vv B

section
variable (A B C : Matrix ι κ ℝ)
lemma ip_def : ip A B = ∑ p, ∑ q, A p q * B p q := Fintype.sum_prod_type _
lemma ip_eq : ip A B = (A * Bᵀ).trace := ip_def _ _
lemma ip_comm : ip A B = ip B A := dotProduct_comm _ _
lemma ip_nn : 0 ≤ ip A A := dot_nn _
lemma ip_tr : ip Aᵀ Bᵀ = ip A B := by rw [ip_def, ip_def, sum_comm]; /-> ⊢ ∑ y, ∑ x, Aᵀ x y * Bᵀ x y = ∑ p, ∑ q, A p q * B p q -/ rfl
lemma ip_sub : ip A (B - C) = ip A B - ip A C := dotProduct_sub _ _ _
lemma sub_ip : ip (A - B) C = ip A C - ip B C := sub_dotProduct _ _ _
lemma ip_smul : ip A (c • B) = c * ip A B := dotProduct_smul c _ _
lemma smul_ip : ip (c • A) B = c * ip A B := smul_dotProduct c _ _
lemma ip_sum (f : ℕ → _) : ip A (∑ i ∈ range L, f i) = ∑ i ∈ range L, ip A (f i) := by
  simp [ip_eq, transpose_sum, Matrix.mul_sum]
lemma sum_ip (f : ℕ → _) : ip (∑ i ∈ range L, f i) A = ∑ i ∈ range L, ip (f i) A := by simp only [ip_comm _ A, ip_sum]
lemma ip_left (U : Matrix ι ι' ℝ) (B) : ip A (U * B) = ip (Uᵀ * A) B := by
  rw [ip_eq, ip_eq, transpose_mul, trace_mul_cycle', Matrix.mul_assoc]
lemma ip_right (U : Matrix ι' κ ℝ) (B : Matrix ι ι' ℝ) : ip A (B * U) = ip (A * Uᵀ) B := by simp [ip_eq, Matrix.mul_assoc]
lemma ip_dev (h : ℝ) : ip (A - h • B) (A - h • B) = ip A A - 2 * h * ip A B + h ^ 2 * ip B B := by
  simp only [ip_sub, sub_ip, ip_smul, smul_ip, ip_comm B A]; /-> ⊢ ip A A - h * ip A B - h * (ip A B - h * ip B B) = ip A A - 2 * h * ip A B + h ^ 2 * ip B B -/ ring

lemma Iso.ipl (I : Iso c U) : c * ip A A ≤ ip (U * A) (U * A) ∧ ip (U * A) (U * A) ≤ ip A A := by
  rw [← ip_tr A, ← ip_tr (U * A), ip_def, ip_def, mul_sum]
  --> ⊢ ∑ i, c * ∑ q, Aᵀ i q * Aᵀ i q ≤ ∑ p, ∑ q, (U * A)ᵀ p q * (U * A)ᵀ p q ∧ ∑ p, ∑ q, (U * A)ᵀ p q * (U * A)ᵀ p q ≤ ∑ p, ∑ q, Aᵀ p q * Aᵀ p q
  exact ⟨sum_le_sum fun q _ => (I.2 _).1, sum_le_sum fun q _ => (I.2 _).2⟩
end

lemma Iso.ipr (I : Iso c U) (A : Matrix κ ι ℝ) : ip (A * Uᵀ) (A * Uᵀ) ≤ ip A A := by
  rw [← ip_tr, ← ip_tr A, transpose_mul]; /-> ⊢ ip (Uᵀᵀ * Aᵀ) (Uᵀᵀ * Aᵀ) ≤ ip Aᵀ Aᵀ -/ exact (I.ipl _).2

lemma Iso.psd (I : Iso c U) : (1 - U * Uᵀ).PosSemidef := by
  refine .of_dotProduct_mulVec_nonneg (by simp [IsHermitian]) fun x => ?_
  --> x : ι' → ℝ  ⊢ 0 ≤ star x ⬝ᵥ (1 - U * Uᵀ) *ᵥ x
  simpa [sub_mulVec, dot_tr, dotProduct_comm x] using I.tr x

def qf (K Y : Matrix ι ι ℝ) : ℝ := ip Y (K * Y * K)

variable {K X : Matrix ι ι ℝ}

lemma kron_vv (U : Matrix ι' ι ℝ) {κ' : Type} (V : Matrix κ' κ ℝ) (X) : (U ⊗ₖ V) *ᵥ vv X = vv (U * X * Vᵀ) := by
  ext p; simp only [vv, mulVec, dotProduct, Fintype.sum_prod_type_right, Matrix.mul_apply, sum_mul]
  --> p : ι' × κ'
  --> ⊢ ∑ x, ∑ x_1, kroneckerMap (fun x1 x2 => x1 * x2) U V p (x_1, x) * X x_1 x = ∑ j, ∑ i, U p.1 i * X i j * Vᵀ j p.2
  exact sum_congr rfl fun _ _ => sum_congr rfl fun _ _ => mul_right_comm _ _ _

lemma qf_nn (hK : K.PosSemidef) (X) : 0 ≤ qf K X := by
  simpa [kron_vv, show Kᵀ = K from hK.1, qf, ip] using (hK.kronecker hK).dotProduct_mulVec_nonneg (vv X)

lemma qf_proj (hσ : σ * σ = 1) (hX : Xᵀ = σ • X) (V : Matrix ι κ ℝ) :
    qf (1 - V * Vᵀ) X = ip X X - 2 * ip (X * V) (X * V) + ip (Vᵀ * X * V) (Vᵀ * X * V) := by
  have h1 : (1 - V * Vᵀ) * X * (1 - V * Vᵀ) = X - V * (Vᵀ * X) - (X * V * Vᵀ - V * (Vᵀ * X * V * Vᵀ)) := by
    simp [sub_mul, mul_sub, Matrix.mul_assoc]
  simp only [qf, h1, ip_sub, ip_left _ V, ip_right _ Vᵀ]
  --> ⊢ ip X X - ip (Vᵀ * X) (Vᵀ * X) - (ip (X * Vᵀᵀ) (X * V) - ip (Vᵀ * X * Vᵀᵀ) (Vᵀ * X * V)) = …
  rw [← ip_tr (Vᵀ * X)]
  --> ⊢ ip X X - ip (Vᵀ * X)ᵀ (Vᵀ * X)ᵀ - … = …
  simp only [transpose_mul, hX, transpose_transpose, Matrix.smul_mul, ip_smul, smul_ip, ← mul_assoc σ, hσ]; /-> ⊢ ip X X - 1 * ip (X * V) (X * V) - (ip (X * V) (X * V) - ip (Vᵀ * X * V) (Vᵀ * X * V)) = … -/ ring

lemma qf_sum (hK : K.PosSemidef) (X : ℕ → Matrix ι ι ℝ) (t : ℕ → ℝ) (H : ∀ e < L, 0 ≤ t e ∧ qf K (X e) ≤ t e ^ 2) :
    qf K (∑ e ∈ range L, X e) ≤ (∑ e ∈ range L, t e) ^ 2 := by
  simp only [qf, sq, sum_mul, mul_sum, ip_sum, sum_ip]
  --> ⊢ ∑ x ∈ range L, ∑ i ∈ range L, ip (X i) (K * X x * K) ≤ ∑ x ∈ range L, ∑ i ∈ range L, t i * t x
  refine sum_le_sum fun b hb => sum_le_sum fun a ha => ?_
  --> b : ℕ;  hb : b ∈ range L;  a : ℕ;  ha : a ∈ range L  ⊢ ip (X a) (K * X b * K) ≤ t a * t b
  obtain ⟨a0, a1⟩ := H a (mem_range.1 ha)
  --> a0 : 0 ≤ t a;  a1 : qf K (X a) ≤ t a ^ 2
  obtain ⟨b0, b1⟩ := H b (mem_range.1 hb)
  --> b0 : 0 ≤ t b;  b1 : qf K (X b) ≤ t b ^ 2
  have e : ip (X b) (K * X a * K) = ip (X a) (K * X b * K) := by
    rw [ip_right, ip_left, ip_comm, show Kᵀ = K from hK.1, mul_assoc]
  have := discrim_le_zero (a := qf K (X b)) (b := -2 * ip (X a) (K * X b * K)) (c := qf K (X a)) fun x => by
    --> x : ℝ  ⊢ 0 ≤ qf K (X b) * (x * x) + -2 * ip (X a) (K * X b * K) * x + qf K (X a)
    have := qf_nn hK (X a - x • X b)
    --> this : 0 ≤ qf K (X a - x • X b)
    simp only [qf, mul_sub, sub_mul, Matrix.mul_smul, Matrix.smul_mul, ip_sub, sub_ip, ip_smul, smul_ip, e] at this ⊢
    --> this : 0 ≤ ip (X a) (K * X a * K) - x * ip (X a) (K * X b * K) - (x * ip (X a) (K * X b * K) - x * (x * ip (X b) (K * X b * K)))
    --> ⊢ 0 ≤ ip (X b) (K * X b * K) * (x * x) + -2 * ip (X a) (K * X b * K) * x + ip (X a) (K * X a * K)
    linarith
  --> this : discrim (qf K (X b)) (-2 * ip (X a) (K * X b * K)) (qf K (X a)) ≤ 0
  rw [discrim] at this
  --> this : (-2 * ip (X a) (K * X b * K)) ^ 2 - 4 * qf K (X b) * qf K (X a) ≤ 0
  exact le_of_sq_le_sq (by linarith [mul_le_mul a1 b1 (qf_nn hK _) (sq_nonneg _)]) (by positivity)

lemma Iso.resid {E N : Matrix ι ι ℝ} {Y} (I : Iso c U) (hc : c ≤ 1) (J : Iso 0 E) (hE : Eᵀ = E) (hσ : σ * σ = 1)
    (hY : Yᵀ = σ • Y) (hN : Uᵀ * Y * U = N) : ip (Y - h • (U * X * Uᵀ)) (Y - h • (U * X * Uᵀ)) ≤
      2 * ip ((Y * U - h • (U * X)) * E) ((Y * U - h • (U * X)) * E) + qf (1 - U * E * (U * E)ᵀ) Y +
      ip (N - h • X) (N - h • X) + 2 * (1 - c) * h ^ 2 * ip X X := by
  have h1 := qf_nn J.psd N
  --> h1 : 0 ≤ qf (1 - E * Eᵀ) N
  rw [qf_proj hσ (by simp [← hN, hY, Matrix.mul_assoc])] at h1
  --> h1 : 0 ≤ ip N N - 2 * ip (N * E) (N * E) + ip (Eᵀ * N * E) (Eᵀ * N * E)
  have h2 := ip_nn (N * E - h • (X * E))
  --> h2 : 0 ≤ ip (N * E - h • (X * E)) (N * E - h • (X * E))
  have e1 : (U * E)ᵀ * Y * (U * E) = Eᵀ * N * E := by simp [← hN, Matrix.mul_assoc]
  have e2 : ip Y (U * X * Uᵀ) = ip N X := by rw [ip_right, ip_left]; /-> ⊢ ip (Uᵀ * (Y * Uᵀᵀ)) X = ip N X -/ simp [← hN, Matrix.mul_assoc]
  have e3 : ip (Y * U * E) (U * X * E) = ip (N * E) (X * E) := by simp [← hN, Matrix.mul_assoc, ip_left _ U]
  simp only [qf_proj hσ hY, Matrix.sub_mul, Matrix.smul_mul, ip_dev, e1, e2, e3] at h2 ⊢
  --> h2 : 0 ≤ ip (N * E) (N * E) - 2 * h * ip (N * E) (X * E) + h ^ 2 * ip (X * E) (X * E)
  --> ⊢ ip Y Y - 2 * h * ip N X + h ^ 2 * ip (U * X * Uᵀ) (U * X * Uᵀ) ≤ 2 * (ip (Y * U * E) (Y * U * E) - 2 * h * ip (N * E) (X * E) + h ^ 2 * ip (U * X * E) (U * X * E)) + (ip Y Y - 2 * ip (Y * (U * E)) (Y * (U * E)) + ip (Eᵀ * N * E) (Eᵀ * N * E)) + (ip N N - 2 * h * ip N X + h ^ 2 * ip X X) + 2 * (1 - c) * h ^ 2 * ip X X
  have h3 := (I.ipr (U * X)).trans (I.ipl X).2
  --> h3 : ip (U * X * Uᵀ) (U * X * Uᵀ) ≤ ip X X
  have h4 := (I.ipl (X * E)).1
  --> h4 : c * ip (X * E) (X * E) ≤ ip (U * (X * E)) (U * (X * E))
  have h5 := mul_le_mul_of_nonneg_left (J.ipr X) (sub_nonneg.2 hc)
  --> h5 : (1 - c) * ip (X * Eᵀ) (X * Eᵀ) ≤ (1 - c) * ip X X
  simp only [← Matrix.mul_assoc, hE] at h1 h4 h5 ⊢
  --> h1 : 0 ≤ ip N N - 2 * ip (N * E) (N * E) + ip (E * N * E) (E * N * E)
  --> h4 : c * ip (X * E) (X * E) ≤ ip (U * X * E) (U * X * E)
  --> h5 : (1 - c) * ip (X * E) (X * E) ≤ (1 - c) * ip X X
  --> ⊢ … ≤ … + (ip Y Y - 2 * ip (Y * U * E) (Y * U * E) + ip (E * N * E) (E * N * E)) + … + 2 * (1 - c) * h ^ 2 * ip X X
  linear_combination h1 + 2 * h2 + h ^ 2 * (h3 + 2 * h4 + 2 * h5)

def pr (P : ι → Prop) : Matrix ι ι ℝ := diagonal fun p => ind (P p)

@[simp] lemma pr_tr (P : ι → Prop) : (pr P)ᵀ = pr P := diagonal_transpose _

lemma iso_pr (P : ι → Prop) : Iso 0 (pr P) := ⟨le_rfl, fun x => ⟨by simpa using dot_nn _, sum_le_sum fun p _ => by
  --> ⊢ (pr P *ᵥ x) p * (pr P *ᵥ x) p ≤ x p * x p
  by_cases h : P p <;> simp [pr, mulVec_diagonal, h, mul_self_nonneg]⟩⟩

def BD (l : ι → ℕ) (m : κ → ℕ) (X : Matrix ι κ ℝ) : Prop := ∀ p q, X p q = 0 ∨ l p = m q

def bd (l : ι → ℕ) (m : κ → ℕ) (X : Matrix ι κ ℝ) : Matrix ι κ ℝ := of fun p q => ind (l p = m q) * X p q

lemma BD.tr {X} (H : BD l m X) : BD m l Xᵀ := fun p q => (H q p).imp_right Eq.symm

lemma BD.comm {X} (H : BD l m X) (a) : pr (l · = a) * X = X * pr (m · = a) := by
  ext p q; /-> p : ι;  q : κ  ⊢ ((pr fun x => l x = a) * X) p q = (X * pr fun x => m x = a) p q -/ rcases H p q with h | h <;> simp [pr, h, mul_comm]

lemma BD.mul_bd {X} (H : BD l m X) (Y) : X * bd m l' Y = bd l l' (X * Y) := by
  ext p r; simp only [bd, Matrix.mul_apply, of_apply, mul_sum]
  --> p : ι;  r : ι'  ⊢ ∑ j, X p j * (ind (m j = l' r) * Y j r) = ∑ i, ind (l p = l' r) * (X p i * Y i r)
  exact sum_congr rfl fun q _ => by rcases H p q with h | h <;> rw [h] <;> ring

lemma BD.bd_mul {X} (H : BD l m X) (Y) : bd l' l Y * X = bd l' m (Y * X) := by
  ext r q; simp only [bd, Matrix.mul_apply, of_apply, mul_sum]
  --> r : ι';  q : κ  ⊢ ∑ j, ind (l' r = l j) * Y r j * X j q = ∑ i, ind (l' r = m q) * (Y r i * X i q)
  exact sum_congr rfl fun p _ => by rcases H p q with h | h <;> rw [h] <;> ring

lemma BD.had {X} (H : BD l m X) (F G) : had l m F G *ᵥ vv X = vv (bd l m (F * X * Gᵀ)) := by
  ext p
  --> p : ι × κ  ⊢ (HC.had l m F G *ᵥ vv X) p = vv (bd l m (F * X * Gᵀ)) p
  refine .trans ?_ (congrArg (ind (l p.1 = m p.2) * · p) (kron_vv F G X))
  --> ⊢ (HC.had l m F G *ᵥ vv X) p = ind (l p.1 = m p.2) * (kroneckerMap (fun x1 x2 => x1 * x2) F G *ᵥ vv X) p
  simp only [mulVec, dotProduct, mul_sum]
  --> ⊢ ∑ x, HC.had l m F G p x * vv X x = ∑ i, ind (l p.1 = m p.2) * (kroneckerMap (fun x1 x2 => x1 * x2) F G p i * vv X i)
  exact sum_congr rfl fun q _ => by rcases H q.1 q.2 with h | h <;> simp [vv, HC.had, h, mul_assoc]

lemma sum_lab {a} (h : a < L) (f : ℕ → ℝ) : ∑ b ∈ range L, ind (a = b) * f b = f a := by simp [ind_eq, h]

lemma qf_bd {Q} (hl : ∀ p, l' p < L) (hQ : ∀ a, pr (l' · = a) * Q = Q * pr (l' · = a)) (Z : Matrix ι' ι ℝ) :
    qf Q (bd l' l' (Z * X * Zᵀ)) = ∑ a ∈ range L, qf ((pr (l' · = a) * Z)ᵀ * Q * (pr (l' · = a) * Z)) X := by
  have e (Y) : bd l' l' Y = ∑ a ∈ range L, pr (l' · = a) * (Y * pr (l' · = a)) := by
    ext p q; simp [bd, pr, Matrix.sum_apply, sum_lab (hl p), eq_comm (a := l' q)]; /-> p q : ι'  ⊢ ind (l' p = l' q) * Y p q = Y p q * ind (l' p = l' q) -/ ring
  have e2 (A B : Matrix ι' ι ℝ) : ip (A * X * Aᵀ) (Q * (B * X * Bᵀ) * Q) = ip X (Aᵀ * Q * B * X * (Bᵀ * Q * A)) := by
    rw [ip_comm, ip_right, ip_left, ip_comm]; /-> ⊢ ip X (Aᵀ * (Q * (B * X * Bᵀ) * Q * Aᵀᵀ)) = ip X (Aᵀ * Q * B * X * (Bᵀ * Q * A)) -/ simp [Matrix.mul_assoc]
  have e3 (P) : pr P * (Z * X * Zᵀ * pr P) = pr P * Z * X * (pr P * Z)ᵀ := by simp [Matrix.mul_assoc]
  simp only [qf, e, e3, sum_mul, mul_sum, ip_sum, sum_ip, e2]
  --> ⊢ ∑ x ∈ range L, ∑ x_1 ∈ range L, ip X (((pr fun x => l' x = x_1) * Z)ᵀ * Q * ((pr fun x_2 => l' x_2 = x) * Z) * X * (((pr fun x_2 => l' x_2 = x) * Z)ᵀ * Q * ((pr fun x => l' x = x_1) * Z))) = ∑ a ∈ range L, ip X (((pr fun x => l' x = a) * Z)ᵀ * Q * ((pr fun x => l' x = a) * Z) * X * …)
  refine sum_congr rfl fun a ha => sum_eq_single_of_mem a ha fun b _ h => ?_
  --> a : ℕ;  ha : a ∈ range L;  b : ℕ;  x✝ : b ∈ range L;  h : b ≠ a
  --> ⊢ ip X (((pr fun x => l' x = b) * Z)ᵀ * Q * ((pr fun x => l' x = a) * Z) * X * (((pr fun x => l' x = a) * Z)ᵀ * Q * ((pr fun x => l' x = b) * Z))) = 0
  have : pr (l' · = b) * (pr (l' · = a) * Z) = 0 := by
    ext p q; /-> p : ι';  q : ι  ⊢ ((pr fun x => l' x = b) * ((pr fun x => l' x = a) * Z)) p q = 0 p q -/ by_cases h2 : l' p = b <;> simp [pr, h2, h]
  rw [transpose_mul, pr_tr, Matrix.mul_assoc Zᵀ, hQ, ← Matrix.mul_assoc Zᵀ, Matrix.mul_assoc (Zᵀ * Q), this]
  --> ⊢ ip X (Zᵀ * Q * 0 * X * (((pr fun x => l' x = a) * Z)ᵀ * Q * ((pr fun x => l' x = b) * Z))) = 0
  simp [ip_def]

/-- The contribution of the label `a` to the residual is at most `r`. -/
def Piece (L : ℕ) (l : ι → ℕ) (l' : ι' → ℕ) (U Z : Matrix ι' ι ℝ) (F X : Matrix ι ι ℝ) (h : ℝ) (a : ℕ) (r : ℝ) : Prop :=
  ∃ (keep : ι → Prop) (K : Matrix ι ι ℝ) (t : ℕ → ℝ),
    (∀ p q, K p q = ∑ r, ind (l' r = a) * (Z r p * Z r q) - ∑ m, ind (l m = a ∧ keep m) * (F p m * F q m)) ∧
    (∀ e < L, 0 ≤ t e ∧ |∑ p, ind (l p = e) * ∑ q, ind (l q = e) * ((K * X) q p * (K * X) p q)| ≤ t e ^ 2) ∧
    2 * ∑ r, ind (l' r = a) * ∑ m, ind (l m = a ∧ keep m) * ((Z * (F * X)ᵀ) r m - h * (U * X) r m) ^ 2 + (∑ e ∈ range L, t e) ^ 2 ≤ r

theorem Emb.resid {G : Matrix ι' ι' ℝ} {r : ℕ → ℝ} (I : Emb c l l' U) (hc : c ≤ 1) (hG : G.IsSymm) (hl : ∀ p, l p < L)
    (hl' : ∀ p, l' p < L) (hX : BD l l X) (hσ : |σ| = 1) (hT : Xᵀ = σ • X)
    (H : ∀ a < L, Piece L l l' U (G * U) (Uᵀ * G * U) X (σ * h) a (r a)) :
    resid (had l' l' G G) ((U ⊗ₖ U) *ᵥ vv X) h ≤
      ∑ a ∈ range L, r a + resid (had l l (Uᵀ * G * U) (Uᵀ * G * U)) (vv X) h + 2 * (1 - c) * h ^ 2 * (vv X ⬝ᵥ vv X) := by
  unfold Piece at H
  --> H : ∀ a < L, ∃ keep K t, (∀ (p q : ι), K p q = ∑ r, ind (l' r = a) * ((G * U) r p * (G * U) r q) - ∑ m, ind (l m = a ∧ keep m) * ((Uᵀ * G * U) p m * (Uᵀ * G * U) q m)) ∧ (∀ e < L, 0 ≤ t e ∧ |∑ p, ind (l p = e) * ∑ q, ind (l q = e) * ((K * X) q p * (K * X) p q)| ≤ t e ^ 2) ∧ 2 * ∑ r, ind (l' r = a) * ∑ m, ind (l m = a ∧ keep m) * ((G * U * (Uᵀ * G * U * X)ᵀ) r m - σ * h * (U * X) r m) ^ 2 + (∑ e ∈ range L, t e) ^ 2 ≤ r a
  choose! keep K t hK ht hr using H
  --> keep : ℕ → ι → Prop;  K : ℕ → Matrix ι ι ℝ;  t : ℕ → ℕ → ℝ
  --> hK : ∀ a < L, ∀ (p q : ι), K a p q = ∑ r, ind (l' r = a) * ((G * U) r p * (G * U) r q) - ∑ m, ind (l m = a ∧ keep a m) * ((Uᵀ * G * U) p m * (Uᵀ * G * U) q m)
  --> ht : ∀ a < L, ∀ e < L, 0 ≤ t a e ∧ |∑ p, ind (l p = e) * ∑ q, ind (l q = e) * ((K a * X) q p * (K a * X) p q)| ≤ t a e ^ 2
  --> hr : ∀ a < L, 2 * ∑ r, ind (l' r = a) * ∑ m, ind (l m = a ∧ keep a m) * ((G * U * (Uᵀ * G * U * X)ᵀ) r m - σ * h * (U * X) r m) ^ 2 + (∑ e ∈ range L, t a e) ^ 2 ≤ r a
  have hU : BD l' l U := I.2
  have h1 : σ * σ = 1 := by rw [← abs_mul_abs_self, hσ, one_mul]
  have h2 : BD l' l' (U * X * Uᵀ) := fun p q => or_iff_not_imp_left.2 fun h => by
    --> hr : ∀ a < L, 2 * ∑ r, ind (l' r = a) * ∑ m, ind (l m = a ∧ keep a m) * ((G * U * (Uᵀ * G * U * X)ᵀ) r m - σ * h✝ * (U * X) r m) ^ 2 + (∑ e ∈ range L, t a e) ^ 2 ≤ r a
    --> p q : ι';  h : ¬(U * X * Uᵀ) p q = 0  ⊢ l' p = l' q
    obtain ⟨b, -, h⟩ := exists_ne_zero_of_sum_ne_zero h
    --> hr : ∀ a < L, 2 * ∑ r, ind (l' r = a) * ∑ m, ind (l m = a ∧ keep a m) * ((G * U * (Uᵀ * G * U * X)ᵀ) r m - σ * h✝¹ * (U * X) r m) ^ 2 + (∑ e ∈ range L, t a e) ^ 2 ≤ r a
    --> b : ι;  h : (fun j => (U * X) p j) b * (fun j => Uᵀ j q) b ≠ 0
    obtain ⟨a, -, h2⟩ := exists_ne_zero_of_sum_ne_zero (left_ne_zero_of_mul h)
    --> a : ι;  h2 : (fun j => U p j) a * (fun j => X j b) a ≠ 0
    rw [(hU p a).resolve_left (left_ne_zero_of_mul h2), (hX a b).resolve_left (right_ne_zero_of_mul h2),
      (hU q b).resolve_left (right_ne_zero_of_mul h)]
  have h3 := symm_conj hG U
  --> h3 : (Uᵀ * G * U).IsSymm
  rw [HC.resid, HC.resid, kron_vv, h2.had, hX.had, show G * (U * X * Uᵀ) * Gᵀ = G * U * X * (G * U)ᵀ by simp [Matrix.mul_assoc]]
  --> ⊢ (vv (bd l' l' (G * U * X * (G * U)ᵀ)) - h • vv (U * X * Uᵀ)) ⬝ᵥ (vv (bd l' l' (G * U * X * (G * U)ᵀ)) - h • vv (U * X * Uᵀ)) ≤ ∑ a ∈ range L, r a + (vv (bd l l (Uᵀ * G * U * X * (Uᵀ * G * U)ᵀ)) - h • vv X) ⬝ᵥ (vv (bd l l (Uᵀ * G * U * X * (Uᵀ * G * U)ᵀ)) - h • vv X) + 2 * (1 - c) * h ^ 2 * vv X ⬝ᵥ vv X
  generalize hF : Uᵀ * G * U = F at *
  --> F : Matrix ι ι ℝ;  hF : Uᵀ * G * U = F
  --> hK : ∀ a < L, ∀ (p q : ι), K a p q = … - ∑ m, ind (l m = a ∧ keep a m) * (F p m * F q m)
  --> hr : ∀ a < L, 2 * ∑ r, ind (l' r = a) * ∑ m, ind (l m = a ∧ keep a m) * ((G * U * (F * X)ᵀ) r m - σ * h * (U * X) r m) ^ 2 + (∑ e ∈ range L, t a e) ^ 2 ≤ r a
  --> h3 : F.IsSymm
  --> ⊢ … ≤ ∑ a ∈ range L, r a + (vv (bd l l (F * X * Fᵀ)) - h • vv X) ⬝ᵥ (vv (bd l l (F * X * Fᵀ)) - h • vv X) + 2 * (1 - c) * h ^ 2 * vv X ⬝ᵥ vv X
  rw [Matrix.mul_assoc] at hF
  --> hF : Uᵀ * (G * U) = F
  generalize G * U = Z at *
  --> Z : Matrix ι' ι ℝ;  hF : Uᵀ * Z = F
  --> hK : ∀ a < L, ∀ (p q : ι), K a p q = ∑ r, ind (l' r = a) * (Z r p * Z r q) - …
  --> hr : ∀ a < L, 2 * ∑ r, ind (l' r = a) * ∑ m, ind (l m = a ∧ keep a m) * ((Z * (F * X)ᵀ) r m - σ * h * (U * X) r m) ^ 2 + (∑ e ∈ range L, t a e) ^ 2 ≤ r a
  --> ⊢ (vv (bd l' l' (Z * X * Zᵀ)) - h • vv (U * X * Uᵀ)) ⬝ᵥ (vv (bd l' l' (Z * X * Zᵀ)) - h • vv (U * X * Uᵀ)) ≤ …
  have h4 : bd l' l' (Z * X * Zᵀ) * U = bd l' l (Z * X * Fᵀ) := by simp [hU.bd_mul, ← hF, Matrix.mul_assoc]
  refine (I.1.resid (N := bd l l (F * X * Fᵀ)) hc (iso_pr fun m => keep (l m) m) (pr_tr _) h1 ?_ ?_).trans
    (add_le_add (add_le_add ?_ le_rfl) le_rfl)
  --> ⊢ (bd l' l' (Z * X * Zᵀ))ᵀ = σ • bd l' l' (Z * X * Zᵀ)
  · have : (Z * X * Zᵀ)ᵀ = σ • (Z * X * Zᵀ) := by simp [hT, Matrix.mul_assoc]
    ext p q
    --> p q : ι'  ⊢ (bd l' l' (Z * X * Zᵀ))ᵀ p q = (σ • bd l' l' (Z * X * Zᵀ)) p q
    simp [bd, show (Z * X * Zᵀ) q p = _ from congrFun₂ this p q, eq_comm (a := l' q), mul_left_comm]
  --> ⊢ Uᵀ * bd l' l' (Z * X * Zᵀ) * U = bd l l (F * X * Fᵀ)
  · rw [Matrix.mul_assoc, h4, hU.tr.mul_bd]; /-> ⊢ bd l l (Uᵀ * (Z * X * Fᵀ)) = bd l l (F * X * Fᵀ) -/ simp only [← Matrix.mul_assoc, hF]
  --> ⊢ 2 * ip ((bd l' l' (Z * X * Zᵀ) * U - h • (U * X)) * pr fun m => keep (l m) m) ((bd l' l' (Z * X * Zᵀ) * U - h • (U * X)) * pr fun m => keep (l m) m) + qf (1 - (U * pr fun m => keep (l m) m) * (U * pr fun m => keep (l m) m)ᵀ) (bd l' l' (Z * X * Zᵀ)) ≤ ∑ a ∈ range L, r a
  set E := pr fun m => keep (l m) m with hE
  --> ⊢ 2 * ip (… * E) (… * E) + qf (1 - U * E * (U * E)ᵀ) (bd l' l' (Z * X * Zᵀ)) ≤ ∑ a ∈ range L, r a
  have hV : BD l' l (U * E) := fun p q => (hU p q).imp_left fun h => by simp [hE, pr, h]
  have hQ (a) : pr (l' · = a) * (1 - U * E * (U * E)ᵀ) = (1 - U * E * (U * E)ᵀ) * pr (l' · = a) := by
    rw [mul_sub, sub_mul, ← Matrix.mul_assoc, hV.comm, Matrix.mul_assoc, hV.tr.comm]; /-> ⊢ (pr fun x => l' x = a) * 1 - U * E * ((U * E)ᵀ * pr fun x => l' x = a) = (1 * pr fun x => l' x = a) - U * E * (U * E)ᵀ * pr fun x => l' x = a -/ simp [Matrix.mul_assoc]
  rw [qf_bd hl' hQ, h4, ip_def]
  --> ⊢ 2 * ∑ p, ∑ q, ((bd l' l (Z * X * Fᵀ) - h • (U * X)) * E) p q * ((bd l' l (Z * X * Fᵀ) - h • (U * X)) * E) p q + ∑ a ∈ range L, qf (((pr fun x => l' x = a) * Z)ᵀ * (1 - U * E * (U * E)ᵀ) * ((pr fun x => l' x = a) * Z)) X ≤ ∑ a ∈ range L, r a
  grw [← sum_le_sum fun a ha => hr a (mem_range.1 ha), sum_add_distrib, ← mul_sum]
  --> ⊢ … ≤ 2 * ∑ i ∈ range L, ∑ r, ind (l' r = i) * ∑ m, ind (l m = i ∧ keep i m) * ((Z * (F * X)ᵀ) r m - σ * h * (U * X) r m) ^ 2 + ∑ x ∈ range L, (∑ e ∈ range L, t x e) ^ 2
  refine add_le_add (le_of_eq (congrArg _ ?_)) (sum_le_sum fun a ha => ?_)
  --> ⊢ ∑ p, ∑ q, ((bd l' l (Z * X * Fᵀ) - h • (U * X)) * E) p q * ((bd l' l (Z * X * Fᵀ) - h • (U * X)) * E) p q = ∑ i ∈ range L, ∑ r, ind (l' r = i) * ∑ m, ind (l m = i ∧ keep i m) * ((Z * (F * X)ᵀ) r m - σ * h * (U * X) r m) ^ 2
  · rw [sum_comm (s := range L)]; refine sum_congr rfl fun p _ => ?_
    --> p : ι';  x✝ : p ∈ univ
    --> ⊢ … = ∑ x ∈ range L, ind (l' p = x) * ∑ m, ind (l m = x ∧ keep x m) * ((Z * (F * X)ᵀ) p m - σ * h * (U * X) p m) ^ 2
    rw [sum_lab (hl' p)]; refine sum_congr rfl fun q _ => ?_
    --> q : ι;  x✝ : q ∈ univ
    --> ⊢ … = ind (l q = l' p ∧ keep (l' p) q) * ((Z * (F * X)ᵀ) p q - σ * h * (U * X) p q) ^ 2
    have e1 : Z * X * Fᵀ = σ • (Z * (F * X)ᵀ) := by simp [hT, smul_smul, h1, Matrix.mul_assoc]
    have e2 : U * X = bd l' l (U * X) := by
      rw [← hU.mul_bd]; congr; ext p q; /-> x✝¹ : p✝ ∈ univ;  x✝ : q✝ ∈ univ;  p : ι  ⊢ X p q = bd l l X p q -/ rcases hX p q with h | h <;> simp [bd, h]
    rw [e1, e2, hE, pr]
    --> ⊢ ((bd l' l (σ • (Z * (F * X)ᵀ)) - h • bd l' l (U * X)) * diagonal fun p => ind (keep (l p) p)) p q * ((bd l' l (σ • (Z * (F * X)ᵀ)) - h • bd l' l (U * X)) * diagonal fun p => ind (keep (l p) p)) p q = ind (l q = l' p ∧ keep (l' p) q) * ((Z * (F * X)ᵀ) p q - σ * h * bd l' l (U * X) p q) ^ 2
    simp only [mul_diagonal, Matrix.sub_apply, Matrix.smul_apply, bd, of_apply, smul_eq_mul, ind_and, eq_comm (a := l q)]
    --> ⊢ (ind (l' p = l q) * (σ * (Z * (F * X)ᵀ) p q) - h * (ind (l' p = l q) * (U * X) p q)) * ind (keep (l q) q) * ((ind (l' p = l q) * (σ * (Z * (F * X)ᵀ) p q) - h * (ind (l' p = l q) * (U * X) p q)) * ind (keep (l q) q)) = ind (l' p = l q) * ind (keep (l' p) q) * ((Z * (F * X)ᵀ) p q - σ * h * (ind (l' p = l q) * (U * X) p q)) ^ 2
    by_cases e : l' p = l q
    swap; /-> e : ¬l' p = l q -/ simp [e]
    --> e : l' p = l q
    by_cases e2 : keep (l q) q <;> simp only [e, e2, ind_true, ind_false] <;> rcases mul_self_eq_one_iff.1 h1 with rfl | rfl <;> ring
  --> a : ℕ;  ha : a ∈ range L  ⊢ … ≤ (∑ e ∈ range L, t a e) ^ 2
  rw [mem_range] at ha
  --> ha : a < L
  have P := (I.1.mul (iso_pr fun m => keep (l m) m)).psd.conjTranspose_mul_mul_same (pr (l' · = a) * Z)
  --> P : (((pr fun x => l' x = a) * Z)ᴴ * (1 - (U * pr fun m => keep (l m) m) * (U * pr fun m => keep (l m) m)ᵀ) * ((pr fun x => l' x = a) * Z)).PosSemidef
  have e1 : (U * E)ᵀ * (pr (l' · = a) * Z) = pr (l · = a) * (E * F) := by
    rw [← Matrix.mul_assoc, ← hV.tr.comm]; /-> ⊢ (pr fun x => l x = a) * (U * E)ᵀ * Z = (pr fun x => l x = a) * (E * F) -/ simp [hE, Matrix.mul_assoc, hF]
  have e2 (A V : Matrix ι' ι ℝ) : Aᵀ * (1 - V * Vᵀ) * A = Aᵀ * A - (Vᵀ * A)ᵀ * (Vᵀ * A) := by
    simp [Matrix.mul_sub, Matrix.sub_mul, Matrix.mul_assoc]
  have e3 : (pr (l' · = a) * Z)ᵀ * (1 - U * E * (U * E)ᵀ) * (pr (l' · = a) * Z) = K a := by
    ext p q
    --> p q : ι
    --> ⊢ (((pr fun x => l' x = a) * Z)ᵀ * (1 - U * E * (U * E)ᵀ) * ((pr fun x => l' x = a) * Z)) p q = K a p q
    rw [e2, e1, hK a ha, Matrix.sub_apply, Matrix.mul_apply, Matrix.mul_apply]
    --> ⊢ ∑ j, ((pr fun x => l' x = a) * Z)ᵀ p j * ((pr fun x => l' x = a) * Z) j q - ∑ j, ((pr fun x => l x = a) * (E * F))ᵀ p j * ((pr fun x => l x = a) * (E * F)) j q = ∑ r, ind (l' r = a) * (Z r p * Z r q) - ∑ m, ind (l m = a ∧ keep a m) * (F p m * F q m)
    congr 2 with m
    --> m : ι'
    --> ⊢ ((pr fun x => l' x = a) * Z)ᵀ p m * ((pr fun x => l' x = a) * Z) m q = ind (l' m = a) * (Z m p * Z m q)
    · by_cases e : l' m = a <;> simp [pr, e]
    --> m : ι  ⊢ ((pr fun x => l x = a) * (E * F))ᵀ p m * ((pr fun x => l x = a) * (E * F)) m q = …
    · simp only [hE, pr, transpose_apply, diagonal_mul, h3.apply m]
      --> ⊢ ind (l m = a) * (ind (keep (l m) m) * F m p) * (ind (l m = a) * (ind (keep (l m) m) * F m q)) = ind (l m = a ∧ keep a m) * (F m p * F m q)
      by_cases e : l m = a <;> by_cases e2 : keep a m <;> simp [e, e2]
  rw [conjTranspose_eq_transpose_of_trivial, e3] at P
  --> P : (K a).PosSemidef
  rw [e3, show X = ∑ e ∈ range L, pr (l · = e) * X by ext p q; /-> p q : ι  ⊢ X p q = (∑ e ∈ range L, (pr fun x => l x = e) * X) p q -/ simp only [pr, Matrix.sum_apply, diagonal_mul, sum_lab (hl p)]]
  --> ⊢ qf (K a) (∑ e ∈ range L, (pr fun x => l x = e) * X) ≤ (∑ e ∈ range L, t a e) ^ 2
  refine qf_sum P _ _ fun e he => (ht a ha e he).imp_right (le_trans ?_)
  --> e : ℕ;  he : e < L
  --> ⊢ qf (K a) ((pr fun x => l x = e) * X) ≤ |∑ p, ind (l p = e) * ∑ q, ind (l q = e) * ((K a * X) q p * (K a * X) p q)|
  rw [← one_mul |_|, ← hσ, ← abs_mul]
  --> ⊢ qf (K a) ((pr fun x => l x = e) * X) ≤ |σ * ∑ p, ind (l p = e) * ∑ q, ind (l q = e) * ((K a * X) q p * (K a * X) p q)|
  refine le_trans (le_of_eq ?_) (le_abs_self _)
  --> ⊢ qf (K a) ((pr fun x => l x = e) * X) = σ * ∑ p, ind (l p = e) * ∑ q, ind (l q = e) * ((K a * X) q p * (K a * X) p q)
  trans σ * (K a * X * pr (l · = e) * (K a * X * pr (l · = e))).trace
  --> ⊢ … = σ * ((K a * X * pr fun x => l x = e) * (K a * X * pr fun x => l x = e)).trace
  · rw [qf, ip_comm, ip_eq, transpose_mul, hX.comm]; /-> ⊢ (K a * (X * pr fun x => l x = e) * K a * (Xᵀ * (pr fun x => l x = e)ᵀ)).trace = … -/ simp [hT, mul_assoc]
  --> ⊢ σ * ((K a * X * pr fun x => l x = e) * (K a * X * pr fun x => l x = e)).trace = …
  congr 1; refine sum_congr rfl fun p _ => ?_
  --> p : ι;  x✝ : p ∈ univ  ⊢ ….diag p = …
  rw [mul_sum]; refine sum_congr rfl fun q _ => ?_
  --> q : ι;  x✝ : q ∈ univ
  --> ⊢ (fun j => (K a * X * pr fun x => l x = e) p j) q * (fun j => (K a * X * pr fun x => l x = e) j p) q = ind (l p = e) * (ind (l q = e) * ((K a * X) q p * (K a * X) p q))
  simp only [pr, mul_diagonal]; /-> ⊢ (K a * X) p q * ind (l q = e) * ((K a * X) q p * ind (l p = e)) = … -/ ring

end
end HC

end

section -- H.Fix


/-! Fixed-point arithmetic. -/
namespace HC
open Finset Numerics
noncomputable section
notation "B1" => (1152921504606846976 : ℕ)
notation "B2" => (2305843009213693952 : ℕ)
notation "BAD" => (18446744073709551615 : ℕ)
variable {a b s n m r o oa ob : ℕ} {x y c d ε δ : ℝ} {A C f : ℕ → ℕ} {X Y E : ℕ → ℝ} {M : ℕ → Prop}

@[simp] lemma ok_iff {P : Prop} [Decidable P] : (if P then a else 0) = 1 ↔ P ∧ a = 1 := by split_ifs <;> simp [*]

lemma uu_eq : uu = 1 / 1152921504606846976 := rfl
lemma uu_pos : 0 < uu := by rw [uu_eq]; /-> ⊢ 0 < 1 / 1152921504606846976 -/ positivity
@[simp] lemma fx_one : fx B1 = 0 := by norm_num [fx, uu_eq]

def Ap (a : ℕ) (x ε : ℝ) : Prop := a ≤ B2 → |fx a - x| ≤ ε
def Ap2 (a b : ℕ) (x ε : ℝ) : Prop := a ≤ B2 → b ≤ B2 → |fx a * fx b - x| ≤ ε
def Sm (s : ℕ) (c o x ε : ℝ) : Prop := s < BAD → |c * uu * s - o - x| ≤ ε

lemma fx_le (h : a ≤ B2) : |fx a| ≤ 1 := by
  rify at h; rw [abs_le, fx, uu_eq]; /-> h : ↑a ≤ 2305843009213693952  ⊢ -1 ≤ ↑a * (1 / 1152921504606846976) - 1 ∧ ↑a * (1 / 1152921504606846976) - 1 ≤ 1 -/ constructor <;> linarith [a.cast_nonneg (α := ℝ)]

lemma Ap.mono (H : Ap a x ε) (h : ε ≤ δ) : Ap a x δ := fun h1 => (H h1).trans h
lemma Ap.cast (H : Ap a x ε) (e : y = x) (h : ε ≤ δ) : Ap a y δ := e ▸ H.mono h
lemma ap_bad : Ap BAD x ε := fun h => by omega
lemma ap_self : Ap a (fx a) 0 := by simp [Ap]
lemma ap_zero (h : x = 0) (h0 : 0 ≤ ε) : Ap B1 x ε := by simpa [Ap, h]
lemma ap_ite {P : Prop} [Decidable P] (h1 : P → Ap a x ε) (h2 : ¬P → Ap b x ε) : Ap (if P then a else b) x ε := by
  split_ifs with h; /-> h : P  ⊢ Ap a x ε -/ exacts [h1 h, h2 h]
lemma ap_if {P : Prop} [Decidable P] (h : P → Ap a x ε) : Ap (if P then a else BAD) x ε := ap_ite h fun _ => ap_bad
lemma Ap.min (h1 : Ap a x ε) (h2 : Ap b x ε) : Ap (min a b) x ε := min_rec' (Ap · x ε) h1 h2

lemma mul_near {a b : ℝ} (h1 : |a - x| ≤ ε) (h2 : |b - y| ≤ δ) : |a * b - x * y| ≤ |b| * ε + |a| * δ + ε * δ := by
  have := (abs_nonneg _).trans h1
  --> this : 0 ≤ ε
  rw [show a * b - x * y = b * (a - x) + a * (b - y) - (a - x) * (b - y) by ring]
  --> ⊢ |b * (a - x) + a * (b - y) - (a - x) * (b - y)| ≤ |b| * ε + |a| * δ + ε * δ
  refine (abs_sub _ _).trans ?_
  --> ⊢ |b * (a - x) + a * (b - y)| + |(a - x) * (b - y)| ≤ |b| * ε + |a| * δ + ε * δ
  grw [abs_add_le, abs_mul, abs_mul, abs_mul]; /-> ⊢ |b| * |a - x| + |a| * |b - y| + |a - x| * |b - y| ≤ |b| * ε + |a| * δ + ε * δ -/ gcongr

lemma Ap.mul (h1 : Ap a x ε) (h2 : Ap b y δ) : Ap2 a b (x * y) (|fx b| * ε + |fx a| * δ + ε * δ) :=
  fun ha hb => mul_near (h1 ha) (h2 hb)
lemma Ap.mull (h : Ap b y δ) : Ap2 a b (fx a * y) (|fx a| * δ) := by simpa using (ap_self (a := a)).mul h
lemma Ap.mulr (h : Ap a x ε) : Ap2 a b (x * fx b) (|fx b| * ε) := by simpa using h.mul (ap_self (a := b))
lemma ap2_self : Ap2 a b (fx a * fx b) 0 := by simp [Ap2]

lemma Ap2.term (H : Ap2 a b x ε) : Sm (term a b) 1 (3 - uu) x (ε + uu) := fun h => by
  --> ⊢ |1 * uu * ↑(Numerics.term a b) - (3 - uu) - x| ≤ ε + uu
  have h1 : a ≤ B2 ∧ b ≤ B2 := by by_contra h1; /-> h1 : ¬(a ≤ 2305843009213693952 ∧ b ≤ 2305843009213693952)  ⊢ False -/ simp only [Numerics.term, h1, if_false, lt_irrefl] at h
  have h2 := abs_le.1 (H h1.1 h1.2)
  --> h2 : -ε ≤ fx a * fx b - x ∧ fx a * fx b - x ≤ ε
  have h3 := term.eq_1 a b
  --> h3 : Numerics.term a b = if a ≤ 2305843009213693952 ∧ b ≤ 2305843009213693952 then a / 1073741824 * (b / 1073741824) + (a / 1073741824 * (b % 1073741824) + a % 1073741824 * (b / 1073741824)) / 1073741824 + (4611686018427387904 - a - b) else 18446744073709551615
  rw [if_pos h1] at h3
  --> h3 : Numerics.term a b = …
  generalize Numerics.term a b = t at *
  --> t : ℕ;  h : t < 18446744073709551615
  --> h3 : t = a / 1073741824 * (b / 1073741824) + (a / 1073741824 * (b % 1073741824) + a % 1073741824 * (b / 1073741824)) / 1073741824 + (4611686018427387904 - a - b)
  --> ⊢ |1 * uu * ↑t - (3 - uu) - x| ≤ ε + uu
  have h4 (H : ℕ) : a * b = H * H * (a / H * (b / H)) + H * (a / H * (b % H) + a % H * (b / H)) + a % H * (b % H) := by
    conv_lhs => rw [← a.div_add_mod H, ← b.div_add_mod H]
    --> ⊢ (H * (a / H) + a % H) * (H * (b / H) + b % H) = …
    ring
  specialize h4 1073741824
  --> h4 : a * b = 1073741824 * 1073741824 * (a / 1073741824 * (b / 1073741824)) + 1073741824 * (a / 1073741824 * (b % 1073741824) + a % 1073741824 * (b / 1073741824)) + a % 1073741824 * (b % 1073741824)
  have h5 : a % 1073741824 * (b % 1073741824) ≤ 1073741824 * 1073741824 := by gcongr <;> omega
  have h6 : (t + a + b) * B1 ≤ a * b + 4 * B1 * B1 ∧ a * b + 4 * B1 * B1 ≤ (t + a + b + 2) * B1 := by omega
  rify at h6
  --> h6 : (↑t + ↑a + ↑b) * 1152921504606846976 ≤ ↑a * ↑b + … ∧ ↑a * ↑b + … ≤ (↑t + ↑a + ↑b + 2) * 1152921504606846976
  simp only [fx, uu_eq, abs_le] at h2 ⊢
  --> h2 : -ε ≤ (↑a * (1 / 1152921504606846976) - 1) * (↑b * (1 / 1152921504606846976) - 1) - x ∧ (↑a * (1 / 1152921504606846976) - 1) * (↑b * (1 / 1152921504606846976) - 1) - x ≤ ε
  --> ⊢ -(ε + 1 / 1152921504606846976) ≤ 1 * (1 / 1152921504606846976) * ↑t - (3 - 1 / 1152921504606846976) - x ∧ 1 * (1 / 1152921504606846976) * ↑t - (3 - 1 / 1152921504606846976) - x ≤ ε + 1 / 1152921504606846976
  constructor <;> linarith only [h2.1, h2.2, h6.1, h6.2]

lemma Sm.sum (H : ∀ k < n, Sm (f k) c d (X k) (E k + δ)) :
    Sm (∑ k ∈ range n, f k) c (n * d) (∑ k ∈ range n, X k) (∑ k ∈ range n, E k + n * δ) := fun h => by
  --> ⊢ |c * uu * ↑(∑ k ∈ range n, f k) - ↑n * d - ∑ k ∈ range n, X k| ≤ ∑ k ∈ range n, E k + ↑n * δ
  simpa [mul_sum, sum_add_distrib] using (abs_sum_le_sum_abs _ _).trans (sum_le_sum fun k hk =>
    H k (mem_range.1 hk) ((single_le_sum (by simp) hk).trans_lt h))

lemma Sm.grp (H : Sm s 1 ((4 : ℕ) * (3 - uu)) x (ε + (4 : ℕ) * uu)) : Sm (grp s) 4 1 x (ε + 6 * uu) := fun h => by
  --> ⊢ |4 * uu * ↑(Numerics.grp s) - 1 - x| ≤ ε + 6 * uu
  have : s < BAD ∧ 4 * Numerics.grp s + 11 * B1 ≤ s + 6 ∧ s + 3 ≤ 4 * Numerics.grp s + 11 * B1 := by
    unfold Numerics.grp at h ⊢; split_ifs at h ⊢ <;> omega
  have h2 := H this.1
  --> h2 : |1 * uu * ↑s - ↑4 * (3 - uu) - x| ≤ ε + ↑4 * uu
  rify at this
  --> this : ↑s < 18446744073709551615 ∧ 4 * ↑(Numerics.grp s) + 11 * 1152921504606846976 ≤ ↑s + 6 ∧ ↑s + 3 ≤ 4 * ↑(Numerics.grp s) + 11 * 1152921504606846976
  simp only [uu_eq, abs_le] at h2 ⊢
  --> h2 : -(ε + ↑4 * (1 / 1152921504606846976)) ≤ 1 * (1 / 1152921504606846976) * ↑s - ↑4 * (3 - 1 / 1152921504606846976) - x ∧ 1 * (1 / 1152921504606846976) * ↑s - ↑4 * (3 - 1 / 1152921504606846976) - x ≤ ε + ↑4 * (1 / 1152921504606846976)
  --> ⊢ -(ε + 6 * (1 / 1152921504606846976)) ≤ 4 * (1 / 1152921504606846976) * ↑(Numerics.grp s) - 1 - x ∧ 4 * (1 / 1152921504606846976) * ↑(Numerics.grp s) - 1 - x ≤ ε + 6 * (1 / 1152921504606846976)
  push_cast at h2
  --> h2 : -(ε + 4 * (1 / 1152921504606846976)) ≤ 1 * (1 / 1152921504606846976) * ↑s - 4 * (3 - 1 / 1152921504606846976) - x ∧ 1 * (1 / 1152921504606846976) * ↑s - 4 * (3 - 1 / 1152921504606846976) - x ≤ ε + 4 * (1 / 1152921504606846976)
  constructor <;> linarith

lemma Sm.fin4 (H : Sm s 4 ((n + 1 : ℕ) * 1) x ε) : Ap (fin4 s n) x ε := ap_if fun h _ => by
  --> ⊢ |fx ((s - n * 288230376151711744) * 4) - x| ≤ ε
  convert H h.2 using 2; push_cast [fx, uu_eq, h.1]; /-> ⊢ (↑s - ↑n * 288230376151711744) * 4 * (1 / 1152921504606846976) - 1 - x = 4 * (1 / 1152921504606846976) * ↑s - (↑n + 1) * 1 - x -/ ring

lemma Ap.cut (H : Ap a x ε) : Sm (cut a) 256 1 x (ε + 128 * uu) := fun h => by
  --> ⊢ |256 * uu * ↑(Numerics.cut a) - 1 - x| ≤ ε + 128 * uu
  have : a ≤ B2 ∧ 256 * Numerics.cut a ≤ a + 128 ∧ a ≤ 256 * Numerics.cut a + 128 := by
    unfold Numerics.cut at h ⊢; /-> h : (if a ≤ 2305843009213693952 then (a + 128) / 256 else 18446744073709551615) < 18446744073709551615  ⊢ a ≤ 2305843009213693952 ∧ (256 * if a ≤ 2305843009213693952 then (a + 128) / 256 else 18446744073709551615) ≤ a + 128 ∧ a ≤ (256 * if a ≤ 2305843009213693952 then (a + 128) / 256 else 18446744073709551615) + 128 -/ split_ifs at h ⊢ <;> omega
  have h2 := H this.1
  --> h2 : |fx a - x| ≤ ε
  rify at this
  --> this : ↑a ≤ 2305843009213693952 ∧ 256 * ↑(Numerics.cut a) ≤ ↑a + 128 ∧ ↑a ≤ 256 * ↑(Numerics.cut a) + 128
  simp only [fx, uu_eq, abs_le] at h2 ⊢
  --> h2 : -ε ≤ ↑a * (1 / 1152921504606846976) - 1 - x ∧ ↑a * (1 / 1152921504606846976) - 1 - x ≤ ε
  --> ⊢ -(ε + 128 * (1 / 1152921504606846976)) ≤ 256 * (1 / 1152921504606846976) * ↑(Numerics.cut a) - 1 - x ∧ 256 * (1 / 1152921504606846976) * ↑(Numerics.cut a) - 1 - x ≤ ε + 128 * (1 / 1152921504606846976)
  constructor <;> linarith

lemma fs_near (H : ∀ k < n, Ap (f k) (X k) (E k)) (h : ∑ k ∈ range n, cut (f k) < BAD) :
    |fs (∑ k ∈ range n, cut (f k)) n - ∑ k ∈ range n, X k| ≤ ∑ k ∈ range n, E k + n * (128 * uu) := by
  simpa only [mul_one, fs] using Sm.sum (fun k hk => (H k hk).cut) h

lemma ap_sum (H : ∀ k < n, Ap (f k) (X k) (E k)) :
    Ap (fin (∑ k ∈ range n, cut (f k)) n) (∑ k ∈ range n, X k) (∑ k ∈ range n, E k + n * (128 * uu)) := ap_if fun h _ => by
  --> ⊢ |fx ((∑ k ∈ range n, cut (f k) + 4503599627370496 - n * 4503599627370496) * 256) - ∑ k ∈ range n, X k| ≤ ∑ k ∈ range n, E k + ↑n * (128 * uu)
  convert fs_near H h.2 using 3; push_cast [fx, fs, uu_eq, h.1]; /-> ⊢ (∑ x ∈ range n, ↑(cut (f x)) + 4503599627370496 - ↑n * 4503599627370496) * 256 * (1 / 1152921504606846976) - 1 = 256 * (1 / 1152921504606846976) * ∑ x ∈ range n, ↑(cut (f x)) - ↑n -/ ring

lemma sum_blocks (m) (X : ℕ → ℝ) :
    ∑ j ∈ range m, X j = ∑ k ∈ range (m / 4 + 1), ∑ j ∈ range 4, if 4 * k + j < m then X (4 * k + j) else 0 := by
  rw [← sum_cut (show m ≤ 4 * (m / 4 + 1) by omega)]
  --> ⊢ (∑ i ∈ range (4 * (m / 4 + 1)), if i < m then X i else 0) = …
  induction m / 4 + 1 with
  --> ⊢ (∑ i ∈ range (4 * 0), if i < m then X i else 0) = ∑ k ∈ range 0, …
  | zero => simp
  --> n : ℕ
  --> ih : (∑ i ∈ range (4 * n), if i < m then X i else 0) = ∑ k ∈ range n, ∑ j ∈ range 4, if 4 * k + j < m then X (4 * k + j) else 0
  --> ⊢ (∑ i ∈ range (4 * (n + 1)), if i < m then X i else 0) = ∑ k ∈ range (n + 1), …
  | succ n ih => rw [mul_add, sum_range_add, ih, sum_range_succ _ n]

lemma ap_dot (H : ∀ j < m, Ap2 (A (oa + j)) (C (ob + j)) (X j) (E j)) :
    Ap (L.slow A C oa ob m) (∑ j ∈ range m, X j) (∑ j ∈ range m, E j + (6 + 1.5 * m) * uu) := ap_if fun _ => by
  --> ⊢ Ap (fin4 (∑ yk ∈ range (m / 4 + 1), grp (∑ yj ∈ range 4, if 4 * yk + yj < m then term (A (oa + (4 * yk + yj))) (C (ob + (4 * yk + yj))) else 3458764513820540928)) (m / 4)) (∑ j ∈ range m, X j) (∑ j ∈ range m, E j + (6 + 1.5 * ↑m) * uu)
  rw [sum_blocks m, sum_blocks m]
  --> ⊢ Ap … (∑ k ∈ range (m / 4 + 1), ∑ j ∈ range 4, if 4 * k + j < m then X (4 * k + j) else 0) ((∑ k ∈ range (m / 4 + 1), ∑ j ∈ range 4, if 4 * k + j < m then E (4 * k + j) else 0) + (6 + 1.5 * ↑m) * uu)
  refine (Sm.sum fun k _ => (Sm.sum fun j _ => ?_).grp).fin4.mono (add_le_add le_rfl ?_)
  --> k : ℕ;  x✝¹ : k < m / 4 + 1;  j : ℕ;  x✝ : j < 4
  --> ⊢ Sm (if 4 * k + j < m then term (A (oa + (4 * k + j))) (C (ob + (4 * k + j))) else 3458764513820540928) 1 (3 - uu) (if 4 * k + j < m then X (4 * k + j) else 0) ((if 4 * k + j < m then E (4 * k + j) else 0) + uu)
  · split_ifs with h
    --> h : 4 * k + j < m
    --> ⊢ Sm (term (A (oa + (4 * k + j))) (C (ob + (4 * k + j)))) 1 (3 - uu) (X (4 * k + j)) (E (4 * k + j) + uu)
    · exact (H _ h).term
    --> h : ¬4 * k + j < m  ⊢ Sm 3458764513820540928 1 (3 - uu) 0 (0 + uu)
    · norm_num [Sm, uu_eq]
  --> ⊢ ↑(m / 4 + 1) * (6 * uu) ≤ (6 + 1.5 * ↑m) * uu
  · have := m.mul_div_le 4
    --> this : 4 * (m / 4) ≤ m
    generalize m / 4 = k at this
    --> k : ℕ;  this : 4 * k ≤ m  ⊢ ↑(k + 1) * (6 * uu) ≤ (6 + 1.5 * ↑m) * uu
    rify at this; push_cast [uu_eq]; /-> this : 4 * ↑k ≤ ↑m  ⊢ (↑k + 1) * (6 * (1 / 1152921504606846976)) ≤ (6 + 1.5 * ↑m) * (1 / 1152921504606846976) -/ linarith

lemma ap_esum (H : ∀ k < n, Ap (f k) (X k) ε) (h : n ≤ m) (h0 : 0 ≤ ε) :
    Ap (fin (∑ k ∈ range n, cut (f k)) n) (∑ k ∈ range n, X k) (esum m ε) := (ap_sum H).mono <| by
  --> ⊢ ∑ k ∈ range n, ε + ↑n * (128 * uu) ≤ esum m ε
  have := uu_pos
  --> this : 0 < uu
  simp only [esum, sum_const, card_range, nsmul_eq_mul, mul_comm (128 * uu)]; /-> ⊢ ↑n * ε + ↑n * (128 * uu) ≤ ↑m * ε + ↑m * (128 * uu) -/ gcongr

lemma edot_nn (h1 : 0 ≤ ε) (h2 : 0 ≤ δ) : 0 ≤ edot m ε δ := by rw [edot, uu_eq]; /-> ⊢ 0 ≤ ↑m * (ε + δ + ε * δ) + (6 + 1.5 * ↑m) * (1 / 1152921504606846976) -/ positivity

lemma ap_edot (H : ∀ j < n, Ap (A (oa + j)) (X j) ε ∧ Ap (C (ob + j)) (Y j) δ) (h : n ≤ m) (h1 : 0 ≤ ε) (h2 : 0 ≤ δ) :
    Ap (L.slow A C oa ob n) (∑ j ∈ range n, X j * Y j) (edot m ε δ) := by
  refine (ap_dot (E := fun _ => ε + δ + ε * δ) fun j hj ha hb => ((H j hj).1.mul (H j hj).2 ha hb).trans ?_).mono ?_
  --> j : ℕ;  hj : j < n;  ha : A (oa + j) ≤ 2305843009213693952;  hb : C (ob + j) ≤ 2305843009213693952
  --> ⊢ |fx (C (ob + j))| * ε + |fx (A (oa + j))| * δ + ε * δ ≤ ε + δ + ε * δ
  · grw [fx_le ha, fx_le hb]; /-> ⊢ 1 * ε + 1 * δ + ε * δ ≤ ε + δ + ε * δ -/ simp
  --> ⊢ ∑ j ∈ range n, (ε + δ + ε * δ) + (6 + 1.5 * ↑n) * uu ≤ edot m ε δ
  · simp only [edot, sum_const, card_range, nsmul_eq_mul, uu_eq]; /-> ⊢ ↑n * (ε + δ + ε * δ) + (6 + 1.5 * ↑n) * (1 / 1152921504606846976) ≤ ↑m * (ε + δ + ε * δ) + (6 + 1.5 * ↑m) * (1 / 1152921504606846976) -/ gcongr

lemma Ap.diff (h1 : Ap a x ε) (h2 : Ap b y δ) : Ap (diff a b) (x - y) (ε + δ) := ap_if fun h _ => by
  --> ⊢ |fx (a + 1152921504606846976 - b) - (x - y)| ≤ ε + δ
  refine (congrArg abs ?_).trans_le ((abs_sub _ _).trans (add_le_add (h1 h.1) (h2 h.2.1)))
  --> ⊢ fx (a + 1152921504606846976 - b) - (x - y) = fx a - x - (fx b - y)
  push_cast [fx, uu_eq, h.2.2]; /-> ⊢ (↑a + 1152921504606846976 - ↑b) * (1 / 1152921504606846976) - 1 - (x - y) = ↑a * (1 / 1152921504606846976) - 1 - x - (↑b * (1 / 1152921504606846976) - 1 - y) -/ ring

lemma ap_mul1 : Ap (mul1 a b) (fx a * fx b) (2 * uu) := ap_if fun h h2 => by
  --> ⊢ |fx (term a b - 2305843009213693952) - fx a * fx b| ≤ 2 * uu
  have := (ap2_self (a := a) (b := b)).term (by omega)
  --> this : |1 * uu * ↑(term a b) - (3 - uu) - fx a * fx b| ≤ 0 + uu
  push_cast [abs_le, fx, uu_eq, h] at this ⊢
  --> this : -(0 + 1 / 1152921504606846976) ≤ 1 * (1 / 1152921504606846976) * ↑(term a b) - (3 - 1 / 1152921504606846976) - (↑a * (1 / 1152921504606846976) - 1) * (↑b * (1 / 1152921504606846976) - 1) ∧ 1 * (1 / 1152921504606846976) * ↑(term a b) - (3 - 1 / 1152921504606846976) - (↑a * (1 / 1152921504606846976) - 1) * (↑b * (1 / 1152921504606846976) - 1) ≤ 0 + 1 / 1152921504606846976
  --> ⊢ -(2 * (1 / 1152921504606846976)) ≤ (↑(term a b) - 2305843009213693952) * (1 / 1152921504606846976) - 1 - (↑a * (1 / 1152921504606846976) - 1) * (↑b * (1 / 1152921504606846976) - 1) ∧ (↑(term a b) - 2305843009213693952) * (1 / 1152921504606846976) - 1 - (↑a * (1 / 1152921504606846976) - 1) * (↑b * (1 / 1152921504606846976) - 1) ≤ 2 * (1 / 1152921504606846976)
  constructor <;> linarith only [this.1, this.2]

lemma fx_ab (a) (hs : 0 < s) : |fx a| ≤ ab a s * (s * uu) := by
  have : a - B1 + (B1 - a) < s * ab a s := Nat.lt_mul_div_succ _ hs
  have : a ≤ B1 + s * ab a s ∧ B1 ≤ a + s * ab a s := by omega
  rify at this
  --> this : ↑a ≤ 1152921504606846976 + ↑s * ↑(ab a s) ∧ 1152921504606846976 ≤ ↑a + ↑s * ↑(ab a s)
  rw [abs_le, fx, uu_eq]; /-> ⊢ -(↑(ab a s) * (↑s * (1 / 1152921504606846976))) ≤ ↑a * (1 / 1152921504606846976) - 1 ∧ ↑a * (1 / 1152921504606846976) - 1 ≤ ↑(ab a s) * (↑s * (1 / 1152921504606846976)) -/ constructor <;> linarith only [this.1, this.2]

lemma l1_le : ∑ j ∈ range n, |fx (f j)| ≤ (∑ j ∈ range n, ab (f j) 1048576 : ℕ) * (1048576 * uu) := by
  rw [Nat.cast_sum, sum_mul]; /-> ⊢ ∑ j ∈ range n, |fx (f j)| ≤ ∑ i ∈ range n, ↑(ab (f i) 1048576) * (1048576 * uu) -/ exact sum_le_sum fun j _ => fx_ab _ (by simp)

lemma l1_le2 {A : ℕ → ℕ → ℕ} : ∑ i ∈ range n, ∑ j ∈ range (f i), |fx (A i j)| ≤
    (∑ i ∈ range n, ∑ j ∈ range (f i), ab (A i j) 1048576 : ℕ) * (1048576 * uu) := by
  rw [Nat.cast_sum, sum_mul]; /-> ⊢ … ≤ ∑ i ∈ range n, ↑(∑ j ∈ range (f i), ab (A i j) 1048576) * (1048576 * uu) -/ exact sum_le_sum fun j _ => l1_le

lemma sq_near (h : |y - x| ≤ ε) : x ^ 2 ≤ (|y| + ε) ^ 2 := by
  rw [← sq_abs x]; gcongr; /-> ⊢ |x| ≤ |y| + ε -/ linarith [abs_sub_abs_le_abs_sub x y, abs_sub_comm x y]

lemma le_dev (h1 : |fx a - y| ≤ ε) (h2 : |fx b - x| ≤ δ) : (y - c * x) ^ 2 ≤ dev a b c ((c - 1) * RB) ((ε + |c| * δ) * RB) * uu ^ 2 := by
  refine (sq_near (y := (a - c * b + (c - 1) * RB) * uu) (ε := ε + |c| * δ) ?_).trans (le_of_eq ?_)
  --> ⊢ |(↑a - c * ↑b + (c - 1) * RB) * uu - (y - c * x)| ≤ ε + |c| * δ
  · grw [← h1, ← h2, ← abs_mul, ← abs_sub]
    --> ⊢ |(↑a - c * ↑b + (c - 1) * RB) * uu - (y - c * x)| ≤ |fx a - y - c * (fx b - x)|
    refine (congrArg abs ?_).le; simp only [fx, RB, uu_eq]; /-> ⊢ (↑a - c * ↑b + (c - 1) * 1152921504606846976) * (1 / 1152921504606846976) - (y - c * x) = ↑a * (1 / 1152921504606846976) - 1 - y - c * (↑b * (1 / 1152921504606846976) - 1 - x) -/ ring
  --> ⊢ (|(↑a - c * ↑b + (c - 1) * RB) * uu| + (ε + |c| * δ)) ^ 2 = …
  · rw [abs_mul, abs_of_pos uu_pos, dev, RB, uu_eq]; /-> ⊢ (|↑a - c * ↑b + (c - 1) * 1152921504606846976| * (1 / 1152921504606846976) + (ε + |c| * δ)) ^ 2 = (|↑a - c * ↑b + (c - 1) * 1152921504606846976| + (ε + |c| * δ) * 1152921504606846976) ^ 2 * (1 / 1152921504606846976) ^ 2 -/ ring

lemma tri_spec {A : ℕ → ℕ → ℕ} {X : ℕ → ℕ → ℝ} (h0 : 0 ≤ δ) (H : ∀ j < m, ∀ k < m, |fx (A (o + j) k) - X j k| ≤ δ) :
    |∑ j ∈ range m, ∑ k ∈ range m, X j k * X k j| ≤ L.tri A δ o m ^ 2 := by
  rw [L.tri, Real.sq_sqrt (by rw [uu_eq]; positivity), ← abs_sq uu, ← abs_mul]
  --> ⊢ … ≤ |(∑ j ∈ range m, ∑ k ∈ range m, (↑(A (o + j) k) - RB) * (↑(A (o + k) j) - RB)) * uu ^ 2| + 2 * δ * (↑(∑ j ∈ range m, ∑ k ∈ range m, ab (A (o + j) k) 1048576) * (1048576 * uu)) + (↑m * δ) ^ 2
  grw [← l1_le2]
  --> ⊢ … ≤ … + 2 * δ * ∑ i ∈ range m, ∑ j ∈ range m, |fx (A (o + i) j)| + (↑m * δ) ^ 2
  have e (a b : ℕ) : (a - RB) * (b - RB) * uu ^ 2 = fx a * fx b := by simp only [fx, RB, uu_eq]; /-> ⊢ (↑a - 1152921504606846976) * (↑b - 1152921504606846976) * (1 / 1152921504606846976) ^ 2 = (↑a * (1 / 1152921504606846976) - 1) * (↑b * (1 / 1152921504606846976) - 1) -/ ring
  have := (abs_sum_le_sum_abs _ _).trans (sum_le_sum fun j hj => (abs_sum_le_sum_abs _ _).trans (sum_le_sum fun k hk =>
    mul_near (H j (mem_range.1 hj) k (mem_range.1 hk)) (H k (mem_range.1 hk) j (mem_range.1 hj))))
  --> this : |∑ i ∈ range m, ∑ i_1 ∈ range m, (fx (A (o + i) i_1) * fx (A (o + i_1) i) - X i i_1 * X i_1 i)| ≤ ∑ i ∈ range m, ∑ i_1 ∈ range m, (|fx (A (o + i_1) i)| * δ + |fx (A (o + i) i_1)| * δ + δ * δ)
  simp only [sum_sub_distrib, sum_add_distrib, sum_const, card_range, nsmul_eq_mul] at this
  --> this : |∑ x ∈ range m, ∑ x_1 ∈ range m, fx (A (o + x) x_1) * fx (A (o + x_1) x) - ∑ x ∈ range m, ∑ x_1 ∈ range m, X x x_1 * X x_1 x| ≤ ∑ x ∈ range m, ∑ x_1 ∈ range m, |fx (A (o + x_1) x)| * δ + ∑ x ∈ range m, ∑ x_1 ∈ range m, |fx (A (o + x) x_1)| * δ + ↑m * (↑m * (δ * δ))
  simp only [← sum_mul] at this
  --> this : … ≤ (∑ i ∈ range m, ∑ i_1 ∈ range m, |fx (A (o + i_1) i)|) * δ + (∑ i ∈ range m, ∑ i_1 ∈ range m, |fx (A (o + i) i_1)|) * δ + ↑m * (↑m * (δ * δ))
  rw [abs_sub_comm, sum_comm (f := fun j k => |fx (A (o + k) j)|)] at this
  --> this : |… - ∑ x ∈ range m, ∑ x_1 ∈ range m, fx (A (o + x) x_1) * fx (A (o + x_1) x)| ≤ (∑ y ∈ range m, ∑ x ∈ range m, |fx (A (o + y) x)|) * δ + … + ↑m * (↑m * (δ * δ))
  simp only [sum_mul, e]
  --> ⊢ … ≤ |∑ x ∈ range m, ∑ x_1 ∈ range m, fx (A (o + x) x_1) * fx (A (o + x_1) x)| + … + (↑m * δ) ^ 2
  linarith [(abs_sub_abs_le_abs_sub _ _).trans this]

lemma sum_ival (h1 : ∀ j < m, o + j < n) (h2 : ∀ p < n, X p = 0 ∨ o ≤ p ∧ p < o + m) :
    ∑ p ∈ range n, X p = ∑ j ∈ range m, X (o + j) := by
  refine (sum_of_injOn (o + ·) (add_right_injective o).injOn (by simpa [Set.MapsTo] using h1) (fun p hp h => ?_) fun _ _ => rfl).symm
  --> p : ℕ;  hp : p ∈ range n;  h : p ∉ (fun x => o + x) '' ↑(range m)  ⊢ X p = 0
  exact (h2 p (mem_range.1 hp)).resolve_right fun h2 => h ⟨p - o, by simp; /-> h2 : o ≤ p ∧ p < o + m  ⊢ p - o < m ∧ o + (p - o) = p -/ omega⟩

lemma sum_ival' (h : ∀ p, p < n ∧ M p ↔ o ≤ p ∧ p < o + m) (X : ℕ → ℝ) :
    ∑ p ∈ range n, ind (M p) * X p = ∑ j ∈ range m, X (o + j) := by
  rw [sum_ival (o := o) (m := m) (fun j hj => ((h _).2 (by omega)).1) fun p hp => by by_cases h2 : M p <;> simp [← h, hp, h2]]
  --> ⊢ ∑ j ∈ range m, ind (M (o + j)) * X (o + j) = ∑ j ∈ range m, X (o + j)
  exact sum_congr rfl fun j hj => by simp [(h (o + j)).2 (by simpa using hj)]

def Parts (n r : ℕ) (M : ℕ → Prop) : Prop := (∀ p < n, M p → cov r (seg r p) p = 1) ∧
  ∀ k < ns r, ∀ j < sl (sp r + k), so (sp r + k) + j < n ∧ M (so (sp r + k) + j) ∧ seg r (so (sp r + k) + j) = k

lemma Parts.mem (H : Parts n r M) {k} (hk : k < ns r) (p) :
    p < n ∧ M p ∧ seg r p = k ↔ so (sp r + k) ≤ p ∧ p < so (sp r + k) + sl (sp r + k) := by
  refine ⟨fun h => h.2.2 ▸ (ok_iff.1 (H.1 p h.1 h.2.1)).1.2, fun h => ?_⟩
  --> h : so (sp r + k) ≤ p ∧ p < so (sp r + k) + sl (sp r + k)  ⊢ p < n ∧ M p ∧ seg r p = k
  obtain ⟨j, rfl⟩ := Nat.exists_eq_add_of_le h.1
  --> j : ℕ;  h : so (sp r + k) ≤ so (sp r + k) + j ∧ so (sp r + k) + j < so (sp r + k) + sl (sp r + k)
  --> ⊢ so (sp r + k) + j < n ∧ M (so (sp r + k) + j) ∧ seg r (so (sp r + k) + j) = k
  exact H.2 k hk j (by omega)

lemma Parts.sum (H : Parts n r M) (X : ℕ → ℝ) :
    ∑ k ∈ range (ns r), ∑ j ∈ range (sl (sp r + k)), X (so (sp r + k) + j) = ∑ p ∈ range n, ind (M p) * X p := by
  rw [← sum_congr rfl fun k hk => sum_ival' (H.mem (mem_range.1 hk)) X, sum_comm]
  --> ⊢ ∑ y ∈ range n, ∑ x ∈ range (ns r), ind (M y ∧ seg r y = x) * X y = ∑ p ∈ range n, ind (M p) * X p
  refine sum_congr rfl fun p hp => ?_
  --> p : ℕ;  hp : p ∈ range n  ⊢ ∑ x ∈ range (ns r), ind (M p ∧ seg r p = x) * X p = ind (M p) * X p
  by_cases h : M p
  --> h : M p
  · simp [h, ind_eq, (ok_iff.1 (H.1 p (mem_range.1 hp) h)).1.1]
  --> h : ¬M p
  · simp [h]

def Segs (n r : ℕ) (M : ℕ → Prop) (ε : ℝ) : Prop := Parts n r M ∧ (134 * ns r + 1.5 * n) * uu ≤ ε

lemma Segs.dot (H : Segs n r M ε) (h1 : ∀ p < n, Ap2 (A (oa + p)) (C (ob + p)) (X p) (E p)) (h2 : ∀ p < n, M p ∨ X p = 0)
    (h3 : ∀ p, 0 ≤ E p) : Ap (L.sdot (L.slow A C) r oa ob) (∑ p ∈ range n, X p) (∑ p ∈ range n, E p + ε) := by
  refine (ap_sum (n := ns r) fun k hk => ap_dot (X := fun j => X (so (sp r + k) + j)) (E := fun j => E (so (sp r + k) + j))
    fun j hj => by simpa only [add_assoc] using h1 _ (H.1.2 k hk j hj).1).cast ?_ ?_
  --> ⊢ ∑ p ∈ range n, X p = ∑ k ∈ range (ns r), ∑ j ∈ range (sl (sp r + k)), X (so (sp r + k) + j)
  · rw [H.1.sum]; /-> ⊢ ∑ p ∈ range n, X p = ∑ p ∈ range n, ind (M p) * X p -/ exact sum_congr rfl fun p hp => by rcases h2 p (mem_range.1 hp) with h | h <;> simp [h]
  --> ⊢ ∑ k ∈ range (ns r), (∑ j ∈ range (sl (sp r + k)), E (so (sp r + k) + j) + (6 + 1.5 * ↑(sl (sp r + k))) * uu) + ↑(ns r) * (128 * uu) ≤ ∑ p ∈ range n, E p + ε
  have (E : ℕ → ℝ) (h : ∀ p, 0 ≤ E p) := (H.1.sum E).trans_le (sum_le_sum (g := E) fun p _ => by by_cases h2 : M p <;> simp [h, h2])
  --> this : ∀ (E : ℕ → ℝ), (∀ (p : ℕ), 0 ≤ E p) → ∑ k ∈ range (ns r), ∑ j ∈ range (sl (sp r + k)), E (so (sp r + k) + j) ≤ ∑ i ∈ range n, E i
  have h4 := this 1 (by simp)
  --> h4 : ∑ k ∈ range (ns r), ∑ j ∈ range (sl (sp r + k)), 1 (so (sp r + k) + j) ≤ ∑ i ∈ range n, 1 i
  have h5 := H.2
  --> h5 : (134 * ↑(ns r) + 1.5 * ↑n) * uu ≤ ε
  simp only [sum_add_distrib, sum_const, card_range, nsmul_eq_mul, Pi.one_apply, mul_one, add_mul] at h4 ⊢
  --> h4 : ∑ x ∈ range (ns r), ↑(sl (sp r + x)) ≤ ↑n
  --> ⊢ ∑ x ∈ range (ns r), ∑ j ∈ range (sl (sp r + x)), E (so (sp r + x) + j) + (↑(ns r) * (6 * uu) + ∑ x ∈ range (ns r), 1.5 * ↑(sl (sp r + x)) * uu) + ↑(ns r) * (128 * uu) ≤ ∑ p ∈ range n, E p + ε
  simp only [← sum_mul, ← mul_sum, uu_eq] at h5 ⊢
  --> h5 : (134 * ↑(ns r) + 1.5 * ↑n) * (1 / 1152921504606846976) ≤ ε
  --> ⊢ … + (↑(ns r) * (6 * (1 / 1152921504606846976)) + (1.5 * ∑ i ∈ range (ns r), ↑(sl (sp r + i))) * (1 / 1152921504606846976)) + ↑(ns r) * (128 * (1 / 1152921504606846976)) ≤ ∑ p ∈ range n, E p + ε
  linarith [this E h3]

end
end HC

end

section -- H.Grow

/-! Levels, and the step from one to the next. -/
namespace HC
open Finset Matrix Numerics
noncomputable section
variable {w P g h l p q m c n : ℕ} {A F U Z : ℕ → ℕ} {R u : ℕ → ℕ → ℝ}

def WW (w : ℕ) : Wt := fun a b c e => fx (wn w a b c e)
instance (w) : NeZero (SS w) := ⟨Nat.succ_ne_zero _⟩
def ring (w n : ℕ) := sv (ringM (SS w) (WW w) (2 * n + 1))
lemma modS (a : ℕ) : a % SS w < SS w := (Fin.ofNat _ a).2

structure NetOK (w : ℕ) : Prop where
  symm : WSymm (SS w) (WW w)
  zero : ∀ a b c e : Fin (SS w), WW w a b c e ≠ 0 → adj w a b = 1
  le_wb : ∀ a < SS w, ∀ b < SS w, ∀ c < SS w, ∀ e < SS w, |WW w a b c e| ≤ wb w b
  wf_nn : 0 ≤ wf w
  le_wf : ∀ a < SS w, ∀ b < SS w, ∑ c ∈ range (SS w), ∑ e ∈ range (SS w), WW w a b c e ^ 2 ≤ wf w ^ 2

lemma netok_spec (H : netok w = 1) : NetOK w ∧ (if w < 3 * NP then pepsok w else thok w) = 1 := by
  simp only [netok, ok_iff] at H
  obtain ⟨h1, h2, h3, h4, h5, h6, -⟩ := H
  --> h1 : ∀ a < SS w, ∀ b < SS w, ∀ c < SS w, ∀ e < SS w, wn w a b c e = wn w c e a b ∧ wn w a b c e = wn w a c b e
  --> h2 : ∀ a < SS w, ∀ b < SS w, ∀ c < SS w, ∀ e < SS w, adj w a b = 1 ∨ wn w a b c e = 1152921504606846976
  --> h3 : ∀ a < SS w, ∀ b < SS w, ∀ c < SS w, ∀ e < SS w, |fx (wn w a b c e)| ≤ wb w b;  h4 : 0 ≤ wf w
  --> h5 : ∀ a < SS w, ∀ b < SS w, ∑ c ∈ range (SS w), ∑ e ∈ range (SS w), fx (wn w a b c e) ^ 2 ≤ wf w ^ 2
  --> h6 : (if w < 3 * NP then pepsok w else thok w) = 1
  refine ⟨⟨fun a b c e => (h1 a a.2 b b.2 c c.2 e e.2).imp (congrArg fx) (congrArg fx), fun a b c e h => ?_, h3, h4, h5⟩, h6⟩
  --> a b c e : Fin (SS w);  h : WW w ↑a ↑b ↑c ↑e ≠ 0  ⊢ adj w ↑a ↑b = 1
  exact (h2 a a.2 b b.2 c c.2 e e.2).resolve_right fun e => by simp [WW, e] at h

lemma NetOK.zero' (N : NetOK w) {a b c e} (ha : a < SS w) (hb : b < SS w) (hc : c < SS w) (he : e < SS w) (h : WW w a b c e ≠ 0) :
    adj w a c = 1 ∧ adj w c e = 1 :=
  have s := N.symm ⟨a, ha⟩ ⟨b, hb⟩ ⟨c, hc⟩ ⟨e, he⟩
  ⟨N.zero _ _ _ _ (s.2.symm.trans_ne h), N.zero _ _ _ _ (s.1.symm.trans_ne h)⟩

structure Shape (w P g : ℕ) : Prop where
  net : NetOK w
  hw : gw g = w
  hP : gP g = P
  eS_nn : 0 ≤ eS g
  eF_nn : 0 ≤ eF g
  lab_lt : ∀ p < nn g, lab g p < P * SS w
  mem : ∀ l < P * SS w, ∀ p, p < nn g ∧ lab g p = l ↔ off g l ≤ p ∧ p < off g l + chi g l
  le_dm : ∀ l < P * SS w, chi g l ≤ dm g
  row : ∀ l < P * SS w, Segs (nn g) (pid g 0 l) (fun p => ad w l (lab g p) = 1) (eS g)
  port : ∀ l < P * SS w, Segs (nn g) (pid g 1 l) (fun p => po w l (lab g p) = 1) (eS g)

lemma partok_spec {y r} (H : partok g y l r = 1) : Parts (nn g) r (mask g y l · = 1) := by
  simpa only [partok, inseg, ok_iff, and_true, Parts, ne_eq, ← imp_iff_not_or] using H

lemma shapeok_spec (N : NetOK (gw g)) (H : shapeok g = 1) : Shape (gw g) (gP g) g := by
  simp only [shapeok, ok_iff] at H
  --> H : (ns (pb g) = gL g ∧ 0 ≤ eS g ∧ 0 ≤ eF g) ∧ partok g 2 0 (pb g) = 1 ∧ (∀ l < gL g, chi g l ≤ dm g) ∧ (∀ y < 2, ∀ l < gL g, partok g y l (pid g y l) = 1 ∧ (134 * ↑(ns (pid g y l)) + 1.5 * ↑(nn g)) * uu ≤ eS g) ∧ True
  obtain ⟨⟨h1, h2, h3⟩, h4, h5, h6, -⟩ := H
  --> h1 : ns (pb g) = gL g;  h2 : 0 ≤ eS g;  h3 : 0 ≤ eF g;  h4 : partok g 2 0 (pb g) = 1
  --> h5 : ∀ l < gL g, chi g l ≤ dm g
  --> h6 : ∀ y < 2, ∀ l < gL g, partok g y l (pid g y l) = 1 ∧ (134 * ↑(ns (pid g y l)) + 1.5 * ↑(nn g)) * uu ≤ eS g
  have Q := partok_spec h4
  --> Q : Parts (nn g) (pb g) fun x => mask g 2 0 x = 1
  refine ⟨N, rfl, rfl, h2, h3, fun p hp => (ok_iff.1 (Q.1 p hp rfl)).1.1.trans_eq h1, fun l hl p => ?_, h5,
    fun l hl => (h6 0 (by simp) l hl).imp_left partok_spec, fun l hl => (h6 1 (by simp) l hl).imp_left partok_spec⟩
  --> l : ℕ;  hl : l < gP g * SS (gw g);  p : ℕ
  --> ⊢ p < nn g ∧ lab g p = l ↔ off g l ≤ p ∧ p < off g l + chi g l
  exact .trans (by simp [mask, lab]) (Q.mem (hl.trans_eq h1.symm) p)

lemma Shape.blk (S : Shape w P g) (hl : l < P * SS w) {j} (hj : j < chi g l) : off g l + j < nn g ∧ lab g (off g l + j) = l :=
  (S.mem l hl _).2 (by omega)

lemma Shape.sum (S : Shape w P g) (hl : l < P * SS w) (X : ℕ → ℝ) :
    ∑ p ∈ range (nn g), ind (lab g p = l) * X p = ∑ j ∈ range (chi g l), X (off g l + j) := sum_ival' (S.mem l hl) X

lemma Shape.hL (S : Shape w P g) : gL g = P * SS w := by rw [gL, gS, S.hw, S.hP]

lemma divS (h : l < P * SS w) : l / SS w < P := Nat.div_lt_of_lt_mul (by rwa [mul_comm])

lemma mk_lt (h : l < P * SS w) (hc : c < SS w) : l / SS w * SS w + c < P * SS w := by
  nlinarith only [Nat.succ_le_of_lt (divS h), hc]

def tab (n : ℕ) (A : ℕ → ℕ) (p q : ℕ) : ℝ := fx (A (p * n + q))
def mat (g h : ℕ) (R : ℕ → ℕ → ℝ) : Matrix (Fin (nn g)) (Fin (nn h)) ℝ := of fun p q => R p q
def lbl (g : ℕ) (p : Fin (nn g)) : ℕ := lab g p
abbrev grown (w g : ℕ) (R : ℕ → ℕ → ℝ) := grow (SS w) (WW w) (lbl g) (mat g g R)

/-- The table `A` holds `R` up to `eF g`. -/
structure Close (w g : ℕ) (A : ℕ → ℕ) (R : ℕ → ℕ → ℝ) : Prop where
  symm : (mat g g R).IsSymm
  ok : ∀ p < nn g, ∀ q < nn g, A (p * nn g + q) ≤ B2
  ap : ∀ p < nn g, ∀ q < nn g, Ap (A (p * nn g + q)) (R p q) (eF g)
  zero : ∀ p < nn g, ∀ q < nn g, ad w (lab g p) (lab g q) = 1 ∨ R p q = 0

def Zx (w g : ℕ) (R u : ℕ → ℕ → ℝ) (p c m : ℕ) : ℝ :=
  ∑ q ∈ range (nn g), WW w (lab g p % SS w) (lab g q % SS w) c (lab (g + 1) m % SS w) * (R p q * u m q)

def Fx (w g : ℕ) (R u : ℕ → ℕ → ℝ) (m q : ℕ) : ℝ := ∑ p ∈ range (nn g), u m p * Zx w g R u p (lab (g + 1) m % SS w) q

def Um (w g : ℕ) (u : ℕ → ℕ → ℝ) : Matrix (Fin (nn g) × Fin (SS w)) (Fin (nn (g + 1))) ℝ :=
  of fun r m => if r.2 = Fin.ofNat _ (lab (g + 1) m) then u m r.1 else 0

lemma grown_Um : grown w g R * Um w g u = of fun r m => Zx w g R u r.1.1 r.2.1 m.1 := by
  ext; /-> i✝ : Fin (nn g) × Fin (SS w);  j✝ : Fin (nn (g + 1))  ⊢ (grown w g R * Um w g u) i✝ j✝ = of (fun r m => Zx w g R u ↑r.1 ↑r.2 ↑m) i✝ j✝ -/ simp [Matrix.mul_apply, Fintype.sum_prod_type, Um, grow, Zx, sum_range, lbl, mat, mul_assoc]

lemma Um_conj : (Um w g u)ᵀ * grown w g R * Um w g u = mat (g + 1) (g + 1) (Fx w g R u) := by
  rw [Matrix.mul_assoc, grown_Um]
  --> ⊢ ((Um w g u)ᵀ * of fun r m => Zx w g R u ↑r.1 ↑r.2 ↑m) = mat (g + 1) (g + 1) (Fx w g R u)
  ext; /-> i✝ j✝ : Fin (nn (g + 1))  ⊢ ((Um w g u)ᵀ * of fun r m => Zx w g R u ↑r.1 ↑r.2 ↑m) i✝ j✝ = mat (g + 1) (g + 1) (Fx w g R u) i✝ j✝ -/ simp [Matrix.mul_apply, Fintype.sum_prod_type, Um, Fx, sum_range, mat]

def ux (g : ℕ) := tab (nn g) (L.U g (nn g))

lemma ux_zero (S : Shape w P g) (m) (hp : p < nn g) : po w (lab (g + 1) m) (lab g p) = 1 ∨ ux g m p = 0 := by
  simp only [ux, tab, L.U, udat, mk_div hp, mk_mod hp, S.hw]
  --> ⊢ po w (lab (g + 1) m) (lab g p) = 1 ∨ fx (if po w (lab (g + 1) m) (lab g p) = 1 then bdat (g + 1) g m p else 1152921504606846976) = 0
  split_ifs with h <;> simp [h]

lemma Zx_zero (S : Shape w P g) (C : Close w g F R) (hp : p < nn g) (hc : c < SS w) (h : Zx w g R (ux g) p c m ≠ 0) :
    adj w (lab g p % SS w) c = 1 ∧ ad w (lab g p / SS w * SS w + c) (lab (g + 1) m) = 1 := by
  obtain ⟨q, hq, h⟩ := exists_ne_zero_of_sum_ne_zero h
  --> q : ℕ;  hq : q ∈ range (nn g)
  --> h : WW w (lab g p % SS w) (lab g q % SS w) c (lab (g + 1) m % SS w) * (R p q * ux g m q) ≠ 0
  simp only [mem_range, mul_ne_zero_iff] at hq h
  --> hq : q < nn g
  --> h : WW w (lab g p % SS w) (lab g q % SS w) c (lab (g + 1) m % SS w) ≠ 0 ∧ R p q ≠ 0 ∧ ux g m q ≠ 0
  have h1 := S.net.zero' (modS _) (modS _) hc (modS _) h.1
  --> h1 : adj w (lab g p % SS w) c = 1 ∧ adj w c (lab (g + 1) m % SS w) = 1
  have h2 := (C.zero p hp q hq).resolve_right h.2.1
  --> h2 : ad w (lab g p) (lab g q) = 1
  have h3 := (ux_zero S m hq).resolve_right h.2.2
  --> h3 : po w (lab (g + 1) m) (lab g q) = 1
  simp only [ad, po, ok_iff, mk_div hc, mk_mod hc, and_true] at h2 h3 ⊢
  --> h2 : adj w (lab g p / SS w % SS w) (lab g q / SS w % SS w) = 1 ∧ adj w (lab g p % SS w) (lab g q % SS w) = 1
  --> h3 : lab g q / SS w = lab (g + 1) m / SS w ∧ adj w (lab g q % SS w) (lab (g + 1) m % SS w) = 1
  --> ⊢ adj w (lab g p % SS w) c = 1 ∧ adj w (lab g p / SS w % SS w) (lab (g + 1) m / SS w % SS w) = 1 ∧ adj w c (lab (g + 1) m % SS w) = 1
  exact ⟨h1.1, h3.1 ▸ h2.1, h1.2⟩

lemma Fx_zero (S : Shape w P g) (C : Close w g F R) (m q) : ad w (lab (g + 1) m) (lab (g + 1) q) = 1 ∨ Fx w g R (ux g) m q = 0 := by
  refine or_iff_not_imp_right.2 fun h => ?_
  --> h : ¬Fx w g R (ux g) m q = 0  ⊢ ad w (lab (g + 1) m) (lab (g + 1) q) = 1
  obtain ⟨p, hp, h⟩ := exists_ne_zero_of_sum_ne_zero h
  --> p : ℕ;  hp : p ∈ range (nn g);  h : ux g m p * Zx w g R (ux g) p (lab (g + 1) m % SS w) q ≠ 0
  simp only [mem_range, mul_ne_zero_iff] at hp h
  --> hp : p < nn g;  h : ux g m p ≠ 0 ∧ Zx w g R (ux g) p (lab (g + 1) m % SS w) q ≠ 0
  simpa only [(ok_iff.1 ((ux_zero S m hp).resolve_right h.1)).1.1, Nat.div_add_mod'] using (Zx_zero S C hp (modS _) h.2).2

def nextZ (w g : ℕ) (F : ℕ → ℕ) :=
  L.Z w (SS w) g (nn g) (g + 1) (L.slow (L.WT w (SS w)) (L.X w (SS w) g (nn g) (g + 1) (L.slow F (L.U g (nn g)))))

def nextF (w g : ℕ) (F : ℕ → ℕ) := L.F (nn (g + 1)) (L.E w (SS w) g (nn g) (g + 1) (L.sdot (L.slow (L.U g (nn g)) (nextZ w g F))))

structure ErrOK (w P g : ℕ) : Prop where
  le_eZ : ∀ y < P, ∑ b ∈ range (SS w), wb w b * ((6 + 1.5 * chi g (y * SS w + b)) * uu) + (6 + 1.5 * SS w) * uu ≤ eZ (g + 1)
  le_eF : 0 ≤ eZ (g + 1) ∧ eZ (g + 1) ≤ eF (g + 1) ∧ uL (g + 1) * eZ (g + 1) + eS g ≤ eF (g + 1)
  pos : 0 ≤ dU (g + 1) ∧ 2 * dU (g + 1) ≤ 1 ∧ 0 ≤ eK (g + 1)
  le_eK : 2 * zL (g + 1) * eZ (g + 1) + nn g * (eZ (g + 1) * eZ (g + 1)) + eS g + edot (dm (g + 1)) (eF (g + 1)) (eF (g + 1)) ≤ eK (g + 1)
  le_ph : nn (g + 1) * eF (g + 1) + (if jc (g / 16) = 0 then 0 else wf w * ph g) ≤ ph (g + 1)
  le_uL : ∀ m < nn (g + 1), ∑ p ∈ range (nn g), |ux g m p| ≤ uL (g + 1)
  emb : Emb (1 - 2 * dU (g + 1)) (lbl (g + 1)) (glab (SS w) (lbl g)) (Um w g (ux g))

lemma nextZ_ap (S : Shape w P g) (T : Shape w P (g + 1)) (E : ErrOK w P g) (C : Close w g F (tab (nn g) F))
    (hp : p < nn g) (hc : c < SS w) (hm : m < nn (g + 1)) :
    Ap (nextZ w g F ((m * SS w + c) * nn g + p)) (Zx w g (tab (nn g) F) (ux g) p c m) (eZ (g + 1)) := by
  refine ap_if fun _ => ?_
  --> x✝ : adj w (lab g (((m * SS w + c) * nn g + p) % nn g) % SS w) (((m * SS w + c) * nn g + p) / nn g % SS w) = 1 ∧ ad w (lab g (((m * SS w + c) * nn g + p) % nn g) - lab g (((m * SS w + c) * nn g + p) % nn g) % SS w + ((m * SS w + c) * nn g + p) / nn g % SS w) (lab (g + 1) (((m * SS w + c) * nn g + p) / nn g / SS w)) = 1
  --> ⊢ Ap (L.slow (L.WT w (SS w)) (L.X w (SS w) g (nn g) (g + 1) (L.slow F (L.U g (nn g)))) (((((m * SS w + c) * nn g + p) / nn g % SS w * SS w + lab (g + 1) (((m * SS w + c) * nn g + p) / nn g / SS w) % SS w) * SS w + lab g (((m * SS w + c) * nn g + p) % nn g) % SS w) * SS w) ((((m * SS w + c) * nn g + p) / nn g / SS w * nn g + ((m * SS w + c) * nn g + p) % nn g) * SS w) (SS w)) … (eZ (g + 1))
  simp only [mk_div hp, mk_mod hp, mk_div hc, mk_mod hc]
  --> ⊢ Ap (L.slow (L.WT w (SS w)) … (((c * SS w + lab (g + 1) m % SS w) * SS w + lab g p % SS w) * SS w) ((m * nn g + p) * SS w) (SS w)) … (eZ (g + 1))
  have hL := T.lab_lt m hm
  --> hL : lab (g + 1) m < P * SS w
  have := uu_pos
  --> this : 0 < uu
  refine (ap_dot (X := fun b => WW w (lab g p % SS w) b c (lab (g + 1) m % SS w) * ∑ q ∈ range (nn g),
    ind (lab g q = lab (g + 1) m / SS w * SS w + b) * (tab (nn g) F p q * ux g m q)) fun b hb => ?_).cast ?_ (E.le_eZ _ (divS hL))
  --> b : ℕ;  hb : b < SS w
  --> ⊢ Ap2 (L.WT w (SS w) (… * SS w + b)) (L.X w (SS w) g (nn g) (g + 1) (L.slow F (L.U g (nn g))) ((m * nn g + p) * SS w + b)) (WW w (lab g p % SS w) b c (lab (g + 1) m % SS w) * ∑ q ∈ range (nn g), ind (lab g q = lab (g + 1) m / SS w * SS w + b) * (tab (nn g) F p q * ux g m q)) (wb w b * ((6 + 1.5 * ↑(chi g (lab (g + 1) m / SS w * SS w + b))) * uu))
  · simp only [L.WT, L.X, mk_div hb, mk_mod hb, mk_div (modS _), mk_mod (modS _), mk_div hp, mk_mod hp]
    refine fun h1 h2 => (Ap.mull ?_ h1 h2).trans (mul_le_mul_of_nonneg_right (S.net.le_wb _ (modS _) _ hb _ hc _ (modS _)) (by positivity))
    --> h1 : wn w (lab g p % SS w) b c (lab (g + 1) m % SS w) ≤ 2305843009213693952
    --> h2 : (if ad w (lab g p) (lab (g + 1) m / SS w * SS w + b) = 1 ∧ po w (lab (g + 1) m) (lab (g + 1) m / SS w * SS w + b) = 1 then L.slow F (L.U g (nn g)) (p * nn g + off g (lab (g + 1) m / SS w * SS w + b)) (m * nn g + off g (lab (g + 1) m / SS w * SS w + b)) (chi g (lab (g + 1) m / SS w * SS w + b)) else 1152921504606846976) ≤ 2305843009213693952
    --> ⊢ (long)
    refine ap_ite (fun _ => (ap_dot fun _ _ => ap2_self).cast ?_ (by simp)) fun h => ap_zero (sum_eq_zero fun q hq => ?_) (by positivity)
    --> x✝ : ad w (lab g p) (lab (g + 1) m / SS w * SS w + b) = 1 ∧ po w (lab (g + 1) m) (lab (g + 1) m / SS w * SS w + b) = 1
    --> ⊢ … = ∑ j ∈ range …, fx (F (p * nn g + off g (lab (g + 1) m / SS w * SS w + b) + j)) * fx (L.U g (nn g) (m * nn g + off g (lab (g + 1) m / SS w * SS w + b) + j))
    · simp only [S.sum (mk_lt hL hb), ux, tab, add_assoc]
    --> h : ¬(ad w (lab g p) (lab (g + 1) m / SS w * SS w + b) = 1 ∧ po w (lab (g + 1) m) (lab (g + 1) m / SS w * SS w + b) = 1)
    --> q : ℕ;  hq : q ∈ range (nn g)
    --> ⊢ ind (lab g q = lab (g + 1) m / SS w * SS w + b) * (tab (nn g) F p q * ux g m q) = 0
    · rw [mem_range] at hq
      --> hq : q < nn g
      rw [ind_eq]; split_ifs with e
      swap; /-> e : ¬lab g q = lab (g + 1) m / SS w * SS w + b  ⊢ 0 * (tab (nn g) F p q * ux g m q) = 0 -/ simp
      --> e : lab g q = lab (g + 1) m / SS w * SS w + b  ⊢ 1 * (tab (nn g) F p q * ux g m q) = 0
      rcases C.zero p hp q hq with h1 | h1; swap; /-> h1 : tab (nn g) F p q = 0 -/ simp [h1]
      --> h1 : ad w (lab g p) (lab g q) = 1
      rcases ux_zero S m hq with h2 | h2; swap; /-> h2 : ux g m q = 0 -/ simp [h2]
      --> h2 : po w (lab (g + 1) m) (lab g q) = 1
      exact (h (e ▸ ⟨h1, h2⟩)).elim
  --> ⊢ Zx w g (tab (nn g) F) (ux g) p c m = ∑ j ∈ range (SS w), WW w (lab g p % SS w) j c (lab (g + 1) m % SS w) * ∑ q ∈ range (nn g), ind (lab g q = lab (g + 1) m / SS w * SS w + j) * (tab (nn g) F p q * ux g m q)
  · simp only [mul_sum]; rw [sum_comm]
    --> ⊢ Zx w g (tab (nn g) F) (ux g) p c m = ∑ y ∈ range (nn g), ∑ x ∈ range (SS w), WW w (lab g p % SS w) x c (lab (g + 1) m % SS w) * (ind (lab g y = lab (g + 1) m / SS w * SS w + x) * (tab (nn g) F p y * ux g m y))
    refine sum_congr rfl fun q hq => ?_
    --> q : ℕ;  hq : q ∈ range (nn g)
    --> ⊢ WW w (lab g p % SS w) (lab g q % SS w) c (lab (g + 1) m % SS w) * (tab (nn g) F p q * ux g m q) = ∑ x ∈ range (SS w), … * (ind (lab g q = lab (g + 1) m / SS w * SS w + x) * (tab (nn g) F p q * ux g m q))
    rcases ux_zero S m (mem_range.1 hq) with h | h; swap; /-> h : ux g m q = 0 -/ simp [h]
    --> h : po w (lab (g + 1) m) (lab g q) = 1
    have (b : ℕ) : lab g q = lab g q / SS w * SS w + b ↔ lab g q % SS w = b := by have := (lab g q).div_add_mod' (SS w); /-> this : lab g q / SS w * SS w + lab g q % SS w = lab g q -/ omega
    simp only [← (ok_iff.1 h).1.1, this, mul_left_comm _ (ind _), sum_lab (modS _)]

lemma nextF_close (S : Shape w P g) (T : Shape w P (g + 1)) (E : ErrOK w P g) (C : Close w g F (tab (nn g) F))
    (D : Close w (g + 1) (nextF w g F) R) : Close w (g + 1) (nextF w g F) (Fx w g (tab (nn g) F) (ux g)) := by
  have h0 := symm_conj (grow_symm (l := lbl g) S.net.symm C.symm) (Um w g (ux g))
  --> h0 : ((Um w g (ux g))ᵀ * grow (SS w) (WW w) (lbl g) (mat g g (tab (nn g) F)) * Um w g (ux g)).IsSymm
  rw [Um_conj] at h0
  --> h0 : (mat (g + 1) (g + 1) (Fx w g (tab (nn g) F) (ux g))).IsSymm
  refine ⟨h0, D.ok, fun m hm q hq => ?_, fun m _ q _ => Fx_zero S C m q⟩
  --> m : ℕ;  hm : m < nn (g + 1);  q : ℕ;  hq : q < nn (g + 1)
  --> ⊢ Ap (nextF w g F (m * nn (g + 1) + q)) (Fx w g (tab (nn g) F) (ux g) m q) (eF (g + 1))
  have h1 {m q} (hm : m < nn (g + 1)) (hq : q < nn (g + 1)) : Ap (L.E w (SS w) g (nn g) (g + 1)
      (L.sdot (L.slow (L.U g (nn g)) (nextZ w g F))) m q) (Fx w g (tab (nn g) F) (ux g) m q) (eF (g + 1)) := by
    refine ap_ite (fun _ => ap_if fun _ => ?_) fun h => ap_zero ((Fx_zero S C m q).resolve_left h) T.eF_nn
    --> x✝¹ : ad w (lab (g + 1) m) (lab (g + 1) q) = 1;  x✝ : m ≤ q
    --> ⊢ Ap (L.sdot … (pid g 1 (lab (g + 1) m)) (m * nn g) ((q * SS w + lab (g + 1) m % SS w) * nn g)) (Fx w g (tab (nn g) F) (ux g) m q) (eF (g + 1))
    have := E.le_eF.1
    --> this : 0 ≤ eZ (g + 1)
    refine ((S.port _ (T.lab_lt m hm)).dot (fun p hp => (nextZ_ap S T E C hp (modS _) hq).mull)
      (fun p hp => (ux_zero S m hp).imp_right (mul_eq_zero_of_left · _)) fun _ => by positivity).mono ?_
    --> ⊢ ∑ p ∈ range (nn g), |fx (L.U g (nn g) (m * nn g + p))| * eZ (g + 1) + eS g ≤ eF (g + 1)
    grw [← sum_mul, ← E.le_eF.2.2, ← E.le_uL m hm]; /-> ⊢ (∑ i ∈ range (nn g), |fx (L.U g (nn g) (m * nn g + i))|) * eZ (g + 1) + eS g ≤ (∑ p ∈ range (nn g), |ux g m p|) * eZ (g + 1) + eS g -/ rfl
  rw [nextF, L.F, mk_div hq, mk_mod hq]
  --> ⊢ Ap (min (L.E w (SS w) g (nn g) (g + 1) (L.sdot (L.slow (L.U g (nn g)) (nextZ w g F))) m q) (L.E w (SS w) g (nn g) (g + 1) (L.sdot (L.slow (L.U g (nn g)) (nextZ w g F))) q m)) (Fx w g (tab (nn g) F) (ux g) m q) (eF (g + 1))
  exact (h1 hm hq).min ((h1 hq hm).cast (h0.apply ⟨q, hq⟩ ⟨m, hm⟩) le_rfl)

lemma iso_spec {g0 k UU} (S : Shape w P (g0 + k)) (T : Shape w P (g0 + k + 1)) (hU : UU (k + 1) = L.U (g0 + k) (nn (g0 + k)))
    (H : L.iso g0 UU k = 1) : ErrOK w P (g0 + k) := by
  simp only [L.iso, errok, gS, S.hw, S.hP, ok_iff, show L.UI UU k = _ from hU] at H
  generalize g0 + k = g at *
  --> g : ℕ;  S : Shape w P g;  T : Shape w P (g + 1);  hU : UU (k + 1) = L.U g (nn g)  ⊢ ErrOK w P g
  obtain ⟨⟨h1, h2, h3, h4, h5, -⟩, h6, h7, h8, -⟩ := H
  --> h1 : ∀ y < P, ∑ x ∈ range (SS w), wb w x * ((6 + 1.5 * ↑(chi g (y * SS w + x))) * uu) + (6 + 1.5 * ↑(SS w)) * uu ≤ eZ (g + 1)
  --> h2 : 0 ≤ eZ (g + 1) ∧ eZ (g + 1) ≤ eF (g + 1) ∧ uL (g + 1) * eZ (g + 1) + eS g ≤ eF (g + 1)
  --> h3 : 0 ≤ dU (g + 1) ∧ 2 * dU (g + 1) ≤ 1 ∧ 0 ≤ eK (g + 1)
  --> h4 : 2 * zL (g + 1) * eZ (g + 1) + ↑(nn g) * (eZ (g + 1) * eZ (g + 1)) + eS g + edot (dm (g + 1)) (eF (g + 1)) (eF (g + 1)) ≤ eK (g + 1)
  --> h5 : (↑(nn (g + 1)) * eF (g + 1) + if jc (g / 16) = 0 then 0 else wf w * ph g) ≤ ph (g + 1)
  --> h6 : ∀ m < nn (g + 1), ↑(∑ x ∈ range (nn g), ab (L.U g (nn g) (m * nn g + x)) 1048576) * (1048576 * uu) ≤ uL (g + 1)
  --> h7 : ∀ m < nn (g + 1), ∀ j < chi (g + 1) (lab (g + 1) m), L.GI g (g + 1) (nn g) (L.sdot (L.slow (L.U g (nn g)) (L.U g (nn g)))) m j ≤ 2305843009213693952
  --> h8 : ∀ m < nn (g + 1), ∑ x ∈ range (chi (g + 1) (lab (g + 1) m)), (|fx (L.GI g (g + 1) (nn g) (L.sdot (L.slow (L.U g (nn g)) (L.U g (nn g)))) m x) - if m = off (g + 1) (lab (g + 1) m) + x then 1 - dU (g + 1) else 0| + eS g) ≤ dU (g + 1)
  have B : BD (glab (SS w) (lbl g)) (lbl (g + 1)) (Um w g (ux g)) := fun r m => by
    --> r : Fin (nn g) × Fin (SS w);  m : Fin (nn (g + 1))
    --> ⊢ Um w g (ux g) r m = 0 ∨ glab (SS w) (lbl g) r = lbl (g + 1) m
    rw [Um, of_apply]; split_ifs with h
    --> h : r.2 = Fin.ofNat (SS w) (lab (g + 1) ↑m)
    --> ⊢ ux g ↑m ↑r.1 = 0 ∨ glab (SS w) (lbl g) r = lbl (g + 1) m
    · exact (ux_zero S m r.1.2).symm.imp_right fun e => by simp [glab, lbl, h, (ok_iff.1 e).1.1, Nat.div_add_mod']
    --> h : ¬r.2 = Fin.ofNat (SS w) (lab (g + 1) ↑m)  ⊢ 0 = 0 ∨ glab (SS w) (lbl g) r = lbl (g + 1) m
    · simp
  refine ⟨h1, h2, h3, h4, h5, fun m hm => l1_le.trans (h6 m hm), iso_of_rows h3.2.1 fun m => ?_, B⟩
  --> m : Fin (nn (g + 1))
  --> ⊢ ∑ m', |((Um w g (ux g))ᵀ * Um w g (ux g)) m m' - if m = m' then 1 - dU (g + 1) else 0| ≤ dU (g + 1)
  have hL := T.lab_lt m m.2
  --> hL : lab (g + 1) ↑m < P * SS w
  trans ∑ q ∈ range (nn (g + 1)), ind (lab (g + 1) q = lab (g + 1) m) *
    |∑ p ∈ range (nn g), ux g m p * ux g q p - if m.1 = q then 1 - dU (g + 1) else 0|
  --> ⊢ … ≤ ∑ q ∈ range (nn (g + 1)), ind (lab (g + 1) q = lab (g + 1) ↑m) * |∑ p ∈ range (nn g), ux g (↑m) p * ux g q p - if ↑m = q then 1 - dU (g + 1) else 0|
  · rw [sum_range]; refine sum_le_sum fun q _ => ?_
    --> q : Fin (nn (g + 1));  x✝ : q ∈ univ
    --> ⊢ |((Um w g (ux g))ᵀ * Um w g (ux g)) m q - if m = q then 1 - dU (g + 1) else 0| ≤ ind (lab (g + 1) ↑q = lab (g + 1) ↑m) * |∑ p ∈ range (nn g), ux g (↑m) p * ux g (↑q) p - if ↑m = ↑q then 1 - dU (g + 1) else 0|
    by_cases h : lab (g + 1) q = lab (g + 1) m
    --> h : lab (g + 1) ↑q = lab (g + 1) ↑m
    · simp [Matrix.mul_apply, Fintype.sum_prod_type, Um, h, sum_range, Fin.val_inj]
    --> h : ¬lab (g + 1) ↑q = lab (g + 1) ↑m
    rw [if_neg (by rintro rfl; exact h rfl), Matrix.mul_apply, sum_eq_zero]; /-> ⊢ |0 - 0| ≤ … -/ simp [h]
    --> ⊢ ∀ x ∈ univ, (Um w g (ux g))ᵀ m x * Um w g (ux g) x q = 0
    intro r _
    --> r : Fin (nn g) × Fin (SS w);  a✝ : r ∈ univ  ⊢ (Um w g (ux g))ᵀ m r * Um w g (ux g) r q = 0
    rcases B r m with h1 | h1; /-> h1 : Um w g (ux g) r m = 0 -/ simp [h1]
    --> h1 : glab (SS w) (lbl g) r = lbl (g + 1) m
    rcases B r q with h2 | h2; /-> h2 : Um w g (ux g) r q = 0 -/ simp [h2]
    --> h2 : glab (SS w) (lbl g) r = lbl (g + 1) q
    exact (h (h2.symm.trans h1)).elim
  --> ⊢ ∑ q ∈ range (nn (g + 1)), ind (lab (g + 1) q = lab (g + 1) ↑m) * |∑ p ∈ range (nn g), ux g (↑m) p * ux g q p - if ↑m = q then 1 - dU (g + 1) else 0| ≤ dU (g + 1)
  rw [T.sum hL]; refine le_trans (sum_le_sum fun j hj => ?_) (h8 m m.2)
  --> j : ℕ;  hj : j ∈ range (chi (g + 1) (lab (g + 1) ↑m))
  --> ⊢ |∑ p ∈ range (nn g), ux g (↑m) p * ux g (off (g + 1) (lab (g + 1) ↑m) + j) p - if ↑m = off (g + 1) (lab (g + 1) ↑m) + j then 1 - dU (g + 1) else 0| ≤ |fx (L.GI g (g + 1) (nn g) (L.sdot (L.slow (L.U g (nn g)) (L.U g (nn g)))) (↑m) j) - if ↑m = off (g + 1) (lab (g + 1) ↑m) + j then 1 - dU (g + 1) else 0| + eS g
  have : Ap (L.GI g (g + 1) (nn g) (L.sdot (L.slow (L.U g (nn g)) (L.U g (nn g)))) m j)
      (∑ p ∈ range (nn g), ux g m p * ux g (off (g + 1) (lab (g + 1) m) + j) p) (eS g) := ap_if fun _ =>
    ((S.port _ hL).dot (fun _ _ => ap2_self) (fun p hp => (ux_zero S m hp).imp_right (mul_eq_zero_of_left · _)) (by simp)).mono (by simp)
  grw [← this (h7 m m.2 j (mem_range.1 hj)), add_comm |_|, abs_sub_comm (fx _), ← abs_sub_le]

structure LevOK (w g : ℕ) (F : ℕ → ℕ) : Prop extends Close w g F (tab (nn g) F) where
  le_fr : fro (mat g g (tab (nn g) F)) ≤ fr g
  le_eta : 0 ≤ fr g ∧ 0 ≤ ph g ∧ ph g * (2 * fr g + ph g) ≤ eta g

lemma lev_spec {J g0 k FF} (S : Shape w P (g0 + k)) (H : L.lev J w (SS w) g0 FF k = 1) : LevOK w (g0 + k) (FF k) ∧
    (k = 0 → jc J ≠ 0 → P = SS w → IsInt (SS w) (WW w) 0 (lbl (g0 + k)) (mat _ _ (tab (nn (g0 + k)) (FF k)))) := by
  simp only [L.lev, ok_iff, wint, gS, S.hw, S.hL] at H
  generalize g0 + k = g at *
  --> g : ℕ;  S : Shape w P g
  --> ⊢ LevOK w g (FF k) ∧ (k = 0 → jc J ≠ 0 → P = SS w → IsInt (SS w) (WW w) 0 (lbl g) (mat g g (tab (nn g) (FF k))))
  generalize FF k = F at *
  --> F : ℕ → ℕ
  --> ⊢ LevOK w g F ∧ (k = 0 → jc J ≠ 0 → P = SS w → IsInt (SS w) (WW w) 0 (lbl g) (mat g g (tab (nn g) F)))
  obtain ⟨h1, h2, h3, h4, -⟩ := H
  --> h1 : ∀ p < nn g, ∀ q < nn g, F (p * nn g + q) ≤ 2305843009213693952 ∧ F (p * nn g + q) = F (q * nn g + p) ∧ (ad w (lab g p) (lab g q) = 1 ∨ F (p * nn g + q) = 1152921504606846976)
  --> h2 : ↑(∑ p ∈ range (nn g), ∑ q ∈ range (nn g), ab (F (p * nn g + q)) 68719476736 ^ 2) * (68719476736 * uu) ^ 2 ≤ fr g ^ 2
  --> h3 : 0 ≤ fr g ∧ 0 ≤ ph g ∧ ph g * (2 * fr g + ph g) ≤ eta g
  --> h4 : k ≠ 0 ∨ jc J = 0 ∨ (∀ l < P * SS w, chi g l = if adj w (l / SS w) (l % SS w) = 1 then 1 else 0) ∧ (∀ p < nn g, ∀ q < nn g, F (p * nn g + q) = wn w (lab g p / SS w) (lab g q / SS w) (lab g p % SS w) (lab g q % SS w)) ∧ True
  have h0 : (mat g g (tab (nn g) F)).IsSymm := IsSymm.ext fun p q => congrArg fx (h1 q q.2 p p.2).2.1
  refine ⟨⟨⟨h0, fun p hp q hq => (h1 p hp q hq).1, fun _ _ _ _ => ap_self.mono S.eF_nn,
    fun p hp q hq => (h1 p hp q hq).2.2.imp_right fun h => by simp [tab, h]⟩, le_of_sq_le_sq (le_trans ?_ h2) h3.1, h3⟩, ?_⟩
  --> ⊢ fro (mat g g (tab (nn g) F)) ^ 2 ≤ ↑(∑ p ∈ range (nn g), ∑ q ∈ range (nn g), ab (F (p * nn g + q)) 68719476736 ^ 2) * (68719476736 * uu) ^ 2
  · simp only [fro_sq, sum_range, Nat.cast_sum, sum_mul, Nat.cast_pow, ← mul_pow]
    --> ⊢ ∑ p, ∑ q, mat g g (tab (nn g) F) p q ^ 2 ≤ ∑ x, ∑ x_1, (↑(ab (F (↑x * nn g + ↑x_1)) 68719476736) * (68719476736 * uu)) ^ 2
    gcongr ∑ _, ∑ _, ?_
    --> x✝¹ : Fin (nn g);  a✝¹ : x✝¹ ∈ univ;  x✝ : Fin (nn g);  a✝ : x✝ ∈ univ
    --> ⊢ mat g g (tab (nn g) F) x✝¹ x✝ ^ 2 ≤ (↑(ab (F (↑x✝¹ * nn g + ↑x✝)) 68719476736) * (68719476736 * uu)) ^ 2
    exact sq_le_sq.2 ((fx_ab (s := 68719476736) _ (by simp)).trans (le_abs_self _))
  --> ⊢ k = 0 → jc J ≠ 0 → P = SS w → IsInt (SS w) (WW w) 0 (lbl g) (mat g g (tab (nn g) F))
  rintro hk hJ rfl
  --> hk : k = 0;  hJ : jc J ≠ 0;  S : Shape w (SS w) g;  h4 : k ≠ 0 ∨ jc J = 0 ∨ (∀ l < SS w * SS w, …) ∧ …
  obtain ⟨h4, h5, -⟩ := (h4.neg_resolve_left hk).resolve_left hJ
  --> h4 : ∀ l < SS w * SS w, chi g l = if adj w (l / SS w) (l % SS w) = 1 then 1 else 0
  --> h5 : ∀ p < nn g, ∀ q < nn g, F (p * nn g + q) = wn w (lab g p / SS w) (lab g q / SS w) (lab g p % SS w) (lab g q % SS w)
  have hL (p : Fin (nn g)) := S.lab_lt p p.2
  --> hL : ∀ (p : Fin (nn g)), lab g ↑p < SS w * SS w
  refine isInt_base h0 (Q := fun t => adj w t.1 t.2 = 1) (fun p => divS (hL p)) ⟨fun p q h => ?_, fun t => ?_⟩
    (fun t h y b => not_not.1 fun e => h (S.net.zero' t.1.2 y.2 t.2.2 b.2 e).1) fun p q => congrArg fx (h5 p p.2 q q.2)
  --> p q : Fin (nn g)
  --> h : (fun p => (Fin.ofNat (SS w) (lbl g p / SS w), Fin.ofNat (SS w) (lbl g p))) p = (fun p => (Fin.ofNat (SS w) (lbl g p / SS w), Fin.ofNat (SS w) (lbl g p))) q
  --> ⊢ p = q
  · simp only [Prod.ext_iff, Fin.ext_iff, Fin.val_ofNat, lbl, Nat.mod_eq_of_lt (divS (hL _)), ← eq_iff_dm] at h
    --> h : lab g ↑p = lab g ↑q
    have a := (S.mem _ (hL q) p).1 ⟨p.2, h⟩
    --> a : off g (lab g ↑q) ≤ ↑p ∧ ↑p < off g (lab g ↑q) + chi g (lab g ↑q)
    have b := (S.mem _ (hL q) q).1 ⟨q.2, rfl⟩
    --> b : off g (lab g ↑q) ≤ ↑q ∧ ↑q < off g (lab g ↑q) + chi g (lab g ↑q)
    have c := h4 _ (hL q)
    --> c : chi g (lab g ↑q) = if adj w (lab g ↑q / SS w) (lab g ↑q % SS w) = 1 then 1 else 0
    split_ifs at c <;> omega
  --> t : Fin (SS w) × Fin (SS w)
  --> ⊢ (fun t => adj w ↑t.1 ↑t.2 = 1) t ↔ ∃ a, (fun p => (Fin.ofNat (SS w) (lbl g p / SS w), Fin.ofNat (SS w) (lbl g p))) a = t
  have hl : t.1 * SS w + t.2 < SS w * SS w := by nlinarith only [t.1.2, t.2.2]
  have a := S.mem _ hl
  --> a : ∀ (p : ℕ), p < nn g ∧ lab g p = ↑t.1 * SS w + ↑t.2 ↔ off g (↑t.1 * SS w + ↑t.2) ≤ p ∧ p < off g (↑t.1 * SS w + ↑t.2) + chi g (↑t.1 * SS w + ↑t.2)
  simp only [h4 _ hl, eq_iff_dm (SS w) (lab _ _), mk_div t.2.2, mk_mod t.2.2] at a
  --> a : ∀ (p : ℕ), p < nn g ∧ lab g p / SS w = ↑t.1 ∧ lab g p % SS w = ↑t.2 ↔ off g (↑t.1 * SS w + ↑t.2) ≤ p ∧ p < off g (↑t.1 * SS w + ↑t.2) + if adj w ↑t.1 ↑t.2 = 1 then 1 else 0
  simp only [Prod.ext_iff, Fin.ext_iff, Fin.val_ofNat, lbl, Nat.mod_eq_of_lt (divS (hL _))]
  --> ⊢ adj w ↑t.1 ↑t.2 = 1 ↔ ∃ a, lab g ↑a / SS w = ↑t.1 ∧ lab g ↑a % SS w = ↑t.2
  simp only [Fin.exists_iff, exists_prop, a]
  --> ⊢ adj w ↑t.1 ↑t.2 = 1 ↔ ∃ i, off g (↑t.1 * SS w + ↑t.2) ≤ i ∧ i < off g (↑t.1 * SS w + ↑t.2) + if adj w ↑t.1 ↑t.2 = 1 then 1 else 0
  split_ifs with h
  --> h : adj w ↑t.1 ↑t.2 = 1
  --> ⊢ adj w ↑t.1 ↑t.2 = 1 ↔ ∃ i, off g (↑t.1 * SS w + ↑t.2) ≤ i ∧ i < off g (↑t.1 * SS w + ↑t.2) + 1
  · exact iff_of_true h ⟨_, le_rfl, by simp⟩
  --> h : ¬adj w ↑t.1 ↑t.2 = 1
  --> ⊢ adj w ↑t.1 ↑t.2 = 1 ↔ ∃ i, off g (↑t.1 * SS w + ↑t.2) ≤ i ∧ i < off g (↑t.1 * SS w + ↑t.2) + 0
  · simp [h]

lemma Close.fro_le (C : Close w g A R) (S : Shape w P g) : fro (mat g g R - mat g g (tab (nn g) A)) ≤ nn g * eF g := by
  simpa using HC.fro_le (F := mat g g R - mat g g (tab (nn g) A)) S.eF_nn fun p q =>
    (abs_sub_comm _ _).trans_le (C.ap p p.2 q q.2 (C.ok p p.2 q q.2))

end
end HC

end

section -- H.Test

/-! A test applies `had F G` to some vectors. -/
namespace HC
open Finset Matrix Numerics
noncomputable section
variable {w P g h t i j l p q n x o : ℕ} {A C V Q T : ℕ → ℕ} {F G : ℕ → ℕ → ℝ} {f : ℕ → ℝ} {ε : ℝ}

def colm (V : ℕ → ℕ) (x p : ℕ) : ℝ := if qo x ≤ p ∧ p < qo x + qw x then fx (V (qv x + (p - qo x))) else 0
def cl (V : ℕ → ℕ) (x : ℕ) : ℝ := ∑ j ∈ range (qw x), |fx (V (qv x + j))|
def vx (h : ℕ) (V Q : ℕ → ℕ) (i p q : ℕ) : ℝ := colm V (Q (i * nn h + q)) p

lemma cl_nn : 0 ≤ cl V x := sum_nonneg fun _ _ => abs_nonneg _

structure VecOK (w P g h t : ℕ) (V Q : ℕ → ℕ) (i : ℕ) : Prop where
  Sa : Shape w P g
  Sb : Shape w P h
  shape : ∀ q < nn h, qo (Q (i * nn h + q)) = off g (lab h q) ∧ qw (Q (i * nn h + q)) ≤ chi g (lab h q)
  le_vL : ∑ q ∈ range (nn h), cl V (Q (i * nn h + q)) ≤ vL t i
  le_vD : ∑ q ∈ range (nn h), (6 + 1.5 * qw (Q (i * nn h + q))) * uu + nn h * (128 * uu) + eS h ≤ vD t i
  le_vY : vL t i * (eF g + eF h * (1 + eF g)) + vD t i ≤ vY t i
  pos : 0 < te t i ∧ 0 < |th t i| ∧ te t i ≤ ve t i

lemma vecok_spec (Sa : Shape w P g) (Sb : Shape w P h) (H : L.vecok g h t (nn h) V Q i = 1) : VecOK w P g h t V Q i := by
  simp only [L.vecok, ok_iff] at H
  obtain ⟨h1, h2, h3, h4, h5, -⟩ := H
  --> h1 : ∀ q < nn h, qo (Q (i * nn h + q)) = off g (lab h q) ∧ qw (Q (i * nn h + q)) ≤ chi g (lab h q)
  --> h2 : ↑(∑ q ∈ range (nn h), ∑ j ∈ range (qw (Q (i * nn h + q))), ab (V (qv (Q (i * nn h + q)) + j)) 1048576) * (1048576 * uu) ≤ vL t i
  --> h3 : (134 * ↑(nn h) + 1.5 * ↑(∑ q ∈ range (nn h), qw (Q (i * nn h + q)))) * uu + eS h ≤ vD t i
  --> h4 : vL t i * (eF g + eF h * (1 + eF g)) + vD t i ≤ vY t i
  --> h5 : 0 < te t i ∧ 0 < |th t i| ∧ te t i ≤ ve t i
  refine ⟨Sa, Sb, h1, l1_le2.trans h2, le_trans (le_of_eq ?_) h3, h4, h5⟩
  --> ⊢ ∑ q ∈ range (nn h), (6 + 1.5 * ↑(qw (Q (i * nn h + q)))) * uu + ↑(nn h) * (128 * uu) + eS h = (134 * ↑(nn h) + 1.5 * ↑(∑ q ∈ range (nn h), qw (Q (i * nn h + q)))) * uu + eS h
  simp [← sum_mul, sum_add_distrib, ← mul_sum]; /-> ⊢ (↑(nn h) * 6 + 1.5 * ∑ i_1 ∈ range (nn h), ↑(qw (Q (i * nn h + i_1)))) * uu + ↑(nn h) * (128 * uu) = (134 * ↑(nn h) + 1.5 * ∑ x ∈ range (nn h), ↑(qw (Q (i * nn h + x)))) * uu -/ ring

abbrev tentT (w g h : ℕ) (A V Q : ℕ → ℕ) := L.tent w g (nn g) (nn h) Q (L.slow A V)
def Tx (g : ℕ) (F v : ℕ → ℕ → ℝ) (p q : ℕ) : ℝ := ∑ r ∈ range (nn g), F p r * v r q
def Yx (g h : ℕ) (F G v : ℕ → ℕ → ℝ) (p q : ℕ) : ℝ := ∑ r ∈ range (nn h), G q r * Tx g F v p r
def hadM (g h : ℕ) (F G : ℕ → ℕ → ℝ) := had (lbl g) (lbl h) (mat g g F) (mat h h G)
def vecs (g h : ℕ) (V Q : ℕ → ℕ) (i : ℕ) := vv (mat g h (vx h V Q i))

lemma mat_mul {k} : mat k g F * mat g h G = mat k h (Tx g F G) := by ext; /-> i✝ : Fin (nn k);  j✝ : Fin (nn h)  ⊢ (mat k g F * mat g h G) i✝ j✝ = mat k h (Tx g F G) i✝ j✝ -/ simp [mat, Tx, Matrix.mul_apply, sum_range]

lemma mat_dot : vv (mat g h F) ⬝ᵥ vv (mat g h G) = ∑ q ∈ range (nn h), ∑ p ∈ range (nn g), F p q * G p q := by
  simp only [sum_range]; /-> ⊢ vv (mat g h F) ⬝ᵥ vv (mat g h G) = ∑ i, ∑ i_1, F ↑i_1 ↑i * G ↑i_1 ↑i -/ exact Fintype.sum_prod_type_right _

namespace VecOK
variable (H : VecOK w P g h t V Q i)
include H

lemma blk (hq : q < nn h) (hj : j < qw (Q (i * nn h + q))) : off g (lab h q) + j < nn g ∧ lab g (off g (lab h q) + j) = lab h q :=
  H.Sa.blk (H.Sb.lab_lt q hq) (hj.trans_le (H.shape q hq).2)

lemma zero (p) (hq : q < nn h) : vx h V Q i p q = 0 ∨ lab g p = lab h q := by
  have := H.shape q hq
  --> this : qo (Q (i * nn h + q)) = off g (lab h q) ∧ qw (Q (i * nn h + q)) ≤ chi g (lab h q)
  rw [vx, colm]; split_ifs
  --> h✝ : qo (Q (i * nn h + q)) ≤ p ∧ p < qo (Q (i * nn h + q)) + qw (Q (i * nn h + q))
  --> ⊢ fx (V (qv (Q (i * nn h + q)) + (p - qo (Q (i * nn h + q))))) = 0 ∨ lab g p = lab h q
  exacts [.inr ((H.Sa.mem _ (H.Sb.lab_lt q hq) p).2 (by omega)).2, .inl rfl]

lemma isBD : BD (lbl g) (lbl h) (mat g h (vx h V Q i)) := fun p q => H.zero p q.2

lemma sum (hq : q < nn h) (f : ℕ → ℝ) : ∑ p ∈ range (nn g), f p * vx h V Q i p q =
    ∑ j ∈ range (qw (Q (i * nn h + q))), f (off g (lab h q) + j) * fx (V (qv (Q (i * nn h + q)) + j)) := by
  simp only [vx, colm, (H.shape q hq).1]
  --> ⊢ (∑ x ∈ range (nn g), f x * if off g (lab h q) ≤ x ∧ x < off g (lab h q) + qw (Q (i * nn h + q)) then fx (V (qv (Q (i * nn h + q)) + (x - off g (lab h q)))) else 0) = …
  rw [sum_ival (fun j hj => (H.blk hq hj).1) fun p _ => by split_ifs with h <;> simp [h]]
  --> ⊢ (∑ j ∈ range (qw (Q (i * nn h + q))), f (off g (lab h q) + j) * if off g (lab h q) ≤ off g (lab h q) + j ∧ off g (lab h q) + j < … then fx (V (qv (Q (i * nn h + q)) + (off g (lab h q) + j - off g (lab h q)))) else 0) = …
  exact sum_congr rfl fun j hj => by simp [mem_range.1 hj]

lemma dot (hq : q < nn h) (h1 : ∀ j < chi g (lab h q), Ap (A (o + j)) (f (off g (lab h q) + j)) ε) :
    Ap (L.slow A V o (qv (Q (i * nn h + q))) (qw (Q (i * nn h + q)))) (∑ p ∈ range (nn g), f p * vx h V Q i p q)
      (cl V (Q (i * nn h + q)) * ε + (6 + 1.5 * qw (Q (i * nn h + q))) * uu) :=
  (ap_dot fun j hj => (h1 j (hj.trans_le (H.shape q hq).2)).mulr).cast (H.sum hq f) (by rw [cl, sum_mul])

lemma vent (hq : q < nn h) (j) : fx (L.vent (nn h) V Q i q j) = vx h V Q i (off g (lab h q) + j) q := by
  simp [L.vent, vx, colm, (H.shape q hq).1, apply_ite fx]

lemma tent (Ca : Close w g A F) (hp : p < nn g) (hq : q < nn h) : Ap (tentT w g h A V Q i p q) (Tx g F (vx h V Q i) p q)
    (cl V (Q (i * nn h + q)) * eF g + (6 + 1.5 * qw (Q (i * nn h + q))) * uu) :=
  ap_ite (fun e => ap_zero (by simp [Tx, H.sum hq, e]) (by simp [cl, e, uu_pos.le])) fun _ => ap_if fun _ => H.dot hq fun j hj => by
    --> ⊢ Ap (A (p * nn g + qo (Q (i * nn h + q)) + j)) (F p (off g (lab h q) + j)) (eF g)
    rw [(H.shape q hq).1, add_assoc]; /-> ⊢ Ap (A (p * nn g + (off g (lab h q) + j))) (F p (off g (lab h q) + j)) (eF g) -/ exact Ca.ap p hp _ (H.Sa.blk (H.Sb.lab_lt q hq) hj).1

lemma apply {ot} (Ca : Close w g A F) (hl : l < P * SS w) (hp : p < nn g) (hT : ∀ q < nn h, T (ot + q) = tentT w g h A V Q i p q)
    (h1 : ∀ q < nn h, Ap (C (o + q)) (f q) (eF h)) (h2 : ∀ q < nn h, ad w l (lab h q) = 1 ∨ f q = 0) :
    Ap (L.sdot (L.slow C T) (pid h 0 l) o ot) (∑ q ∈ range (nn h), f q * Tx g F (vx h V Q i) p q) (vY t i) := by
  have a := H.Sa.eF_nn
  --> a : 0 ≤ eF g
  have b := H.Sb.eF_nn
  --> b : 0 ≤ eF h
  have c := uu_pos
  --> c : 0 < uu
  refine ((H.Sb.row l hl).dot (E := fun q => cl V (Q (i * nn h + q)) * (eF g + eF h * (1 + eF g)) + (6 + 1.5 * qw (Q (i * nn h + q))) * uu)
    (fun q hq h3 h4 => ?_) (fun q hq => (h2 q hq).imp_right (mul_eq_zero_of_left · _)) fun q => by unfold cl; positivity).mono ?_
  --> q : ℕ;  hq : q < nn h;  h3 : C (o + q) ≤ 2305843009213693952;  h4 : T (ot + q) ≤ 2305843009213693952
  --> ⊢ |fx (C (o + q)) * fx (T (ot + q)) - f q * Tx g F (vx h V Q i) p q| ≤ cl V (Q (i * nn h + q)) * (eF g + eF h * (1 + eF g)) + (6 + 1.5 * ↑(qw (Q (i * nn h + q)))) * uu
  · have h5 : |Tx g F (vx h V Q i) p q| ≤ (1 + eF g) * cl V (Q (i * nn h + q)) := by
      grw [Tx, H.sum hq, abs_sum_le_sum_abs, cl, mul_sum]
      --> ⊢ ∑ i_1 ∈ range (qw (Q (i * nn h + q))), |F p (off g (lab h q) + i_1) * fx (V (qv (Q (i * nn h + q)) + i_1))| ≤ ∑ i_1 ∈ range (qw (Q (i * nn h + q))), (1 + eF g) * |fx (V (qv (Q (i * nn h + q)) + i_1))|
      refine sum_le_sum fun j hj => ?_
      --> j : ℕ;  hj : j ∈ range (qw (Q (i * nn h + q)))
      --> ⊢ |F p (off g (lab h q) + j) * fx (V (qv (Q (i * nn h + q)) + j))| ≤ (1 + eF g) * |fx (V (qv (Q (i * nn h + q)) + j))|
      have h6 := (H.blk hq (mem_range.1 hj)).1
      --> h6 : off g (lab h q) + j < nn g
      have h7 := Ca.ok p hp _ h6
      --> h7 : A (p * nn g + (off g (lab h q) + j)) ≤ 2305843009213693952
      grw [abs_mul, ← Ca.ap p hp _ h6 h7, ← fx_le h7, ← abs_sub, sub_sub_cancel]
    rw [hT q hq] at h4 ⊢
    --> h4 : tentT w g h A V Q i p q ≤ 2305843009213693952
    --> ⊢ |fx (C (o + q)) * fx (tentT w g h A V Q i p q) - f q * Tx g F (vx h V Q i) p q| ≤ …
    have e (a b x y : ℝ) : a * b - x * y = a * (b - y) + (a - x) * y := by ring
    grw [e, abs_add_le, abs_mul, abs_mul, fx_le h3, H.tent Ca hp hq h4, h1 q hq h3, h5]
    --> ⊢ 1 * (cl V (Q (i * nn h + q)) * eF g + …) + eF h * ((1 + eF g) * cl V (Q (i * nn h + q))) ≤ cl V (Q (i * nn h + q)) * (eF g + eF h * (1 + eF g)) + (6 + 1.5 * ↑(qw (Q (i * nn h + q)))) * uu
    apply le_of_eq; /-> ⊢ 1 * (cl V (Q (i * nn h + q)) * eF g + (6 + 1.5 * ↑(qw (Q (i * nn h + q)))) * uu) + eF h * ((1 + eF g) * cl V (Q (i * nn h + q))) = cl V (Q (i * nn h + q)) * (eF g + eF h * (1 + eF g)) + (6 + 1.5 * ↑(qw (Q (i * nn h + q)))) * uu -/ ring
  --> ⊢ ∑ p ∈ range (nn h), (cl V (Q (i * nn h + p)) * (eF g + eF h * (1 + eF g)) + (6 + 1.5 * ↑(qw (Q (i * nn h + p)))) * uu) + eS h ≤ vY t i
  · grw [sum_add_distrib, ← sum_mul, H.le_vL]
    --> ⊢ vL t i * (eF g + eF h * (1 + eF g)) + ∑ x ∈ range (nn h), (6 + 1.5 * ↑(qw (Q (i * nn h + x)))) * uu + eS h ≤ vY t i
    linarith [H.le_vD, H.le_vY, show 0 ≤ nn h * (128 * uu) by positivity]

lemma mulVec : hadM g h F G *ᵥ vecs g h V Q i = vv (mat g h fun p q => ind (lab g p = lab h q) * Yx g h F G (vx h V Q i) p q) := by
  rw [hadM, vecs, H.isBD.had, mat_mul]
  --> ⊢ vv (bd (lbl g) (lbl h) (mat g h (Tx g F (vx h V Q i)) * (mat h h G)ᵀ)) = …
  congr 1; ext; /-> i✝ : Fin (nn g);  j✝ : Fin (nn h)  ⊢ bd (lbl g) (lbl h) … i✝ j✝ = mat g h (fun p q => …) i✝ j✝ -/ simp [bd, mat, lbl, Yx, Matrix.mul_apply, sum_range, mul_comm]

lemma inner {k s} (hi : ¬i < k) (h0 : 0 ≤ ε)
    (h1 : ∀ q < nn h, ∀ j < chi g (lab h q), Ap (A ((q * 2 + s) * dm g + j)) (F (off g (lab h q) + j) q) ε)
    (h2 : L.HG (nn h) Q k (L.hent (dm g) (L.slow A V)) i s < BAD) :
    |fs (L.HG (nn h) Q k (L.hent (dm g) (L.slow A V)) i s) (nn h) - vecs g h V Q i ⬝ᵥ vv (mat g h F)| ≤ vL t i * ε + vD t i := by
  rw [L.HG, if_neg hi] at h2 ⊢
  --> h2 : ∑ q ∈ range (nn h), L.hent (dm g) (L.slow A V) (Q (i * nn h + q)) (q * 2 + s) < 18446744073709551615
  --> ⊢ |fs (∑ q ∈ range (nn h), L.hent (dm g) (L.slow A V) (Q (i * nn h + q)) (q * 2 + s)) (nn h) - vecs g h V Q i ⬝ᵥ vv (mat g h F)| ≤ vL t i * ε + vD t i
  rw [dotProduct_comm, vecs, mat_dot]
  --> ⊢ |… - ∑ q ∈ range (nn h), ∑ p ∈ range (nn g), F p q * vx h V Q i p q| ≤ vL t i * ε + vD t i
  refine (fs_near (fun q hq => H.dot (f := (F · q)) hq (h1 q hq)) h2).trans ?_
  --> ⊢ ∑ k ∈ range (nn h), (cl V (Q (i * nn h + k)) * ε + (6 + 1.5 * ↑(qw (Q (i * nn h + k)))) * uu) + ↑(nn h) * (128 * uu) ≤ vL t i * ε + vD t i
  have c := uu_pos
  --> c : 0 < uu
  grw [sum_add_distrib, ← sum_mul, H.le_vL]
  --> ⊢ vL t i * ε + ∑ x ∈ range (nn h), (6 + 1.5 * ↑(qw (Q (i * nn h + x)))) * uu + ↑(nn h) * (128 * uu) ≤ vL t i * ε + vD t i
  linarith [H.le_vD, H.Sb.eS_nn, show 0 ≤ nn h * (128 * uu) by positivity]

lemma nonneg : 0 ≤ vL t i ∧ 0 ≤ vD t i ∧ 0 ≤ vY t i := by
  have := H.Sa.eF_nn; have := H.Sb.eF_nn; have := H.Sb.eS_nn; have := uu_pos
  --> this✝² : 0 ≤ eF g;  this✝¹ : 0 ≤ eF h;  this✝ : 0 ≤ eS h;  this : 0 < uu
  have a : 0 ≤ vL t i := (sum_nonneg fun _ _ => cl_nn).trans H.le_vL
  have b : 0 ≤ vD t i := le_trans (by positivity) H.le_vD
  exact ⟨a, b, le_trans (by positivity) H.le_vY⟩
end VecOK

def defect {ι : Type} [Fintype ι] (M : Matrix ι ι ℝ) (v : ℕ → ι → ℝ) (h e : ℕ → ℝ) (i j : ℕ) : ℝ :=
  max ((v j ⬝ᵥ v i - if i = j then 1 else 0) ^ 2 / (e i * e j))
    ((v j ⬝ᵥ M *ᵥ v i - if i = j then h i else 0) ^ 2 / (e i * |h i| * (e j * |h j|)))

abbrev vecT (w g h t : ℕ) (A C V Q : ℕ → ℕ) := L.vec g h t (nn h) (dm g) (tn t) (tK t) C V Q (tentT w g h A V Q) (L.vent (nn h) V Q)

lemma vec_spec (Ca : Close w g A F) (Cb : Close w h C G) (O : ∀ j < tn t, VecOK w P g h t V Q j) (hi : i < tn t)
    (H : vecT w g h t A C V Q i = 1) :
    ∑ j ∈ range (tn t), (if j < i then 0 else (if i = j then 1 else 2) * defect (hadM g h F G) (vecs g h V Q) (th t) (te t) i j) ≤ tfro t i ∧
    (i < tK t → resid (hadM g h F G) (vecs g h V Q i) (th t i) ≤ vr t i) := by
  simp only [L.vec, ok_iff] at H
  generalize hY : L.Y _ _ _ _ _ _ _ _ _ = Y at H
  --> Y : ℕ → ℕ
  --> hY : L.Y g h (nn h) (dm g) (tK t) Q (L.vent (nn h) V Q) i (L.sdot (L.slow C (L.T (nn h) (tentT w g h A V Q) i))) = Y
  obtain ⟨h1, h2, h3, h4, -⟩ := H
  --> h1 : ∀ j < tn t, L.HG (nn h) Q i (L.hent (dm g) (L.slow Y V)) j 0 < 18446744073709551615 ∧ L.HG (nn h) Q i (L.hent (dm g) (L.slow Y V)) j 1 < 18446744073709551615
  --> h2 : (∑ j ∈ range (tn t), if j < i then 0 else (if i = j then 1 else 2) * xij t i j (fs (L.HG (nn h) Q i (L.hent (dm g) (L.slow Y V)) j 0) (nn h)) (fs (L.HG (nn h) Q i (L.hent (dm g) (L.slow Y V)) j 1) (nn h))) ≤ tfro t i
  --> h3 : tK t ≤ i ∨ ∀ q < nn h, ∀ j < chi g (lab h q), Y ((q * 2 + 1) * dm g + j) ≤ 2305843009213693952 ∧ Y ((q * 2 + 0) * dm g + j) ≤ 2305843009213693952
  --> h4 : tK t ≤ i ∨ (∑ q ∈ range (nn h), ∑ j ∈ range (chi g (lab h q)), dev (Y ((q * 2 + 1) * dm g + j)) (Y ((q * 2 + 0) * dm g + j)) (th t i) ((th t i - 1) * RB) (vY t i * RB)) * uu ^ 2 ≤ vr t i
  have I := O i hi
  --> I : VecOK w P g h t V Q i
  have Y0 (q) (hq : q < nn h) (j) (hj : j < chi g (lab h q)) : Ap (Y ((q * 2 + 0) * dm g + j)) (vx h V Q i (off g (lab h q) + j) q) 0 ∧
      Ap (Y ((q * 2 + 1) * dm g + j)) (Yx g h F G (vx h V Q i) (off g (lab h q) + j) q) (vY t i) := by
    have hl := I.Sb.lab_lt q hq
    --> hl : lab h q < P * SS w
    have hd := hj.trans_le (I.Sa.le_dm _ hl)
    --> hd : j < dm g
    simp only [← hY, L.Y, mk_div hd, mk_mod hd, mk_div two_pos, mk_mod two_pos, mk_div one_lt_two, mk_mod one_lt_two, if_true, one_ne_zero, if_false]
    --> ⊢ Ap (L.vent (nn h) V Q i q j) … 0 ∧ Ap (if j < if i < tK t then chi g (lab h q) else qw (Q (i * nn h + q)) then L.sdot (L.slow C (L.T (nn h) (tentT w g h A V Q) i)) (pid h 0 (lab h q)) (q * nn h) ((off g (lab h q) + j) * nn h) else 18446744073709551615) … (vY t i)
    exact ⟨I.vent hq j ▸ ap_self, ap_if fun _ => I.apply Ca hl (I.Sa.blk hl hj).1 (fun r hr => by rw [L.T, mk_div hr, mk_mod hr])
      (Cb.ap q hq) (Cb.zero q hq)⟩
  refine ⟨le_trans (sum_le_sum fun j hj => ?_) h2, fun hK => le_trans ?_ (h4.resolve_left hK.not_ge)⟩
  --> j : ℕ;  hj : j ∈ range (tn t)
  --> ⊢ (if j < i then 0 else …) ≤ if j < i then 0 else (if i = j then 1 else 2) * xij t i j (fs (L.HG (nn h) Q i (L.hent (dm g) (L.slow Y V)) j 0) (nn h)) (fs (L.HG (nn h) Q i (L.hent (dm g) (L.slow Y V)) j 1) (nn h))
  · rw [mem_range] at hj
    --> hj : j < tn t
    by_cases hij : j < i; /-> hij : j < i -/ simp [hij]
    --> hij : ¬j < i
    obtain ⟨_, _, -⟩ := I.pos
    --> left✝¹ : 0 < te t i;  left✝ : 0 < |th t i|
    obtain ⟨_, _, -⟩ := (O j hj).pos
    --> left✝¹ : 0 < te t j;  left✝ : 0 < |th t j|
    rw [if_neg hij, if_neg hij, defect, xij]
    gcongr _ * max (?_ / _) (?_ / _) <;> apply sq_near <;> rw [sub_sub_sub_cancel_right]
    --> ⊢ |fs (L.HG (nn h) Q i (L.hent (dm g) (L.slow Y V)) j 0) (nn h) - vecs g h V Q j ⬝ᵥ vecs g h V Q i| ≤ vD t j
    · exact ((O j hj).inner hij le_rfl (fun q hq j hj => (Y0 q hq j hj).1) (h1 j hj).1).trans (by simp)
    --> ⊢ |fs … (nn h) - vecs g h V Q j ⬝ᵥ hadM g h F G *ᵥ vecs g h V Q i| ≤ vL t j * vY t i + vD t j
    · rw [I.mulVec]
      --> ⊢ |… - vecs g h V Q j ⬝ᵥ vv (mat g h fun p q => ind (lab g p = lab h q) * Yx g h F G (vx h V Q i) p q)| ≤ vL t j * vY t i + vD t j
      exact (O j hj).inner hij I.nonneg.2.2 (fun q hq j hj => by simpa [I.Sa.blk (I.Sb.lab_lt q hq) hj] using (Y0 q hq j hj).2) (h1 j hj).2
  --> hK : i < tK t
  --> ⊢ … ≤ (∑ q ∈ range (nn h), ∑ j ∈ range (chi g (lab h q)), dev (Y ((q * 2 + 1) * dm g + j)) (Y ((q * 2 + 0) * dm g + j)) (th t i) ((th t i - 1) * RB) (vY t i * RB)) * uu ^ 2
  · have e : hadM g h F G *ᵥ vecs g h V Q i - th t i • vecs g h V Q i =
        vv (mat g h fun p q => ind (lab g p = lab h q) * (Yx g h F G (vx h V Q i) p q - th t i * vx h V Q i p q)) := by
      rw [I.mulVec]; ext p; /-> p : Fin (nn g) × Fin (nn h)  ⊢ (vv (mat g h fun p q => ind (lab g p = lab h q) * Yx g h F G (vx h V Q i) p q) - th t i • vecs g h V Q i) p = vv … p -/ rcases I.zero p.1 p.2.2 with e | e <;> simp [vecs, vv, mat, e]
    rw [resid, e, mat_dot, sum_mul]; refine sum_le_sum fun q hq => ?_
    --> q : ℕ;  hq : q ∈ range (nn h)
    --> ⊢ ∑ p ∈ range (nn g), ind (lab g p = lab h q) * (Yx g h F G (vx h V Q i) p q - th t i * vx h V Q i p q) * (ind (lab g p = lab h q) * (Yx g h F G (vx h V Q i) p q - th t i * vx h V Q i p q)) ≤ (∑ j ∈ range (chi g (lab h q)), …) * uu ^ 2
    rw [mem_range] at hq
    --> hq : q < nn h
    have hl := I.Sb.lab_lt q hq
    --> hl : lab h q < P * SS w
    simp only [mul_assoc, I.Sa.sum hl, sum_mul]; refine sum_le_sum fun j hj => ?_
    --> j : ℕ;  hj : j ∈ range (chi g (lab h q))
    --> ⊢ (Yx g h F G (vx h V Q i) (off g (lab h q) + j) q - th t i * vx h V Q i (off g (lab h q) + j) q) * (ind (lab g (off g (lab h q) + j) = lab h q) * (Yx g h F G (vx h V Q i) (off g (lab h q) + j) q - th t i * vx h V Q i (off g (lab h q) + j) q)) ≤ … * uu ^ 2
    rw [mem_range] at hj
    --> hj : j < chi g (lab h q)
    have h5 := h3.resolve_left hK.not_ge q hq j hj
    --> h5 : Y ((q * 2 + 1) * dm g + j) ≤ 2305843009213693952 ∧ Y ((q * 2 + 0) * dm g + j) ≤ 2305843009213693952
    simpa [I.Sa.blk hl hj, sq] using le_dev (c := th t i) ((Y0 q hq j hj).2 h5.1) ((Y0 q hq j hj).1 h5.2)

lemma sum_tri (X : ℕ → ℕ → ℝ) (H : ∀ i j, X i j = X j i) : ∑ i ∈ range n, ∑ j ∈ range n, X i j =
    ∑ i ∈ range n, ∑ j ∈ range n, if j < i then 0 else (if i = j then 1 else 2) * X i j := by
  refine mul_left_cancel₀ two_ne_zero ?_
  --> ⊢ 2 * ∑ i ∈ range n, ∑ j ∈ range n, X i j = 2 * …
  rw [two_mul, two_mul]
  --> ⊢ ∑ i ∈ range n, ∑ j ∈ range n, X i j + ∑ i ∈ range n, ∑ j ∈ range n, X i j = (∑ i ∈ range n, …) + ∑ i ∈ range n, ∑ j ∈ range n, if j < i then 0 else (if i = j then 1 else 2) * X i j
  conv_rhs => rhs; rw [sum_comm]
  --> ⊢ … = … + ∑ y ∈ range n, ∑ x ∈ range n, if y < x then 0 else (if x = y then 1 else 2) * X x y
  simp only [← sum_add_distrib]
  --> ⊢ ∑ x ∈ range n, ∑ x_1 ∈ range n, (X x x_1 + X x x_1) = ∑ x ∈ range n, ∑ x_1 ∈ range n, ((if x_1 < x then 0 else (if x = x_1 then 1 else 2) * X x x_1) + if x < x_1 then 0 else (if x_1 = x then 1 else 2) * X x_1 x)
  refine sum_congr rfl fun i _ => sum_congr rfl fun j _ => ?_
  --> i : ℕ;  x✝¹ : i ∈ range n;  j : ℕ;  x✝ : j ∈ range n
  --> ⊢ X i j + X i j = (if j < i then 0 else (if i = j then 1 else 2) * X i j) + if i < j then 0 else (if j = i then 1 else 2) * X j i
  rw [H j i]; /-> ⊢ X i j + X i j = … + if i < j then 0 else (if j = i then 1 else 2) * X i j -/ split_ifs <;> first | omega | ring

structure TestOK {ι : Type} [Fintype ι] (t : ℕ) (M : Matrix ι ι ℝ) (v : ℕ → ι → ℝ) : Prop where
  symm : M.IsSymm
  fam : Fam M (tn t) v (th t) (te t)
  le_ve : ∀ i < tn t, te t i ≤ ve t i
  res : ∀ i < tn t, i < tK t → resid M (v i) (th t i) ≤ vr t i

lemma test_ok (Ca : Close w g A F) (Cb : Close w h C G) (O : ∀ j < tn t, VecOK w P g h t V Q j)
    (H : ∀ i < tn t, vecT w g h t A C V Q i = 1) (h1 : ∑ i ∈ range (tn t), tfro t i ≤ 1) : TestOK t (hadM g h F G) (vecs g h V Q) := by
  have h2 (i hi) := vec_spec Ca Cb O hi (H i hi)
  --> h2 : ∀ i < tn t, (∑ j ∈ range (tn t), if j < i then 0 else (if i = j then 1 else 2) * defect (hadM g h F G) (vecs g h V Q) (th t) (te t) i j) ≤ tfro t i ∧ (i < tK t → resid (hadM g h F G) (vecs g h V Q i) (th t i) ≤ vr t i)
  have h3 : (hadM g h F G).IsSymm := had_symm Ca.symm Cb.symm
  refine ⟨h3, fam_of_frob (fun i hi => (O i hi).pos.imp_right (·.1)) ((sum_tri (defect _ _ _ _) fun i j => ?_).trans_le
    ((sum_le_sum fun i hi => (h2 i (mem_range.1 hi)).1).trans h1)), fun i hi => (O i hi).pos.2.2, fun i hi => (h2 i hi).2⟩
  --> i j : ℕ
  --> ⊢ defect (hadM g h F G) (vecs g h V Q) (th t) (te t) i j = defect (hadM g h F G) (vecs g h V Q) (th t) (te t) j i
  by_cases e : i = j; /-> e : i = j -/ rw [e]
  --> e : ¬i = j
  simp only [defect, e, Ne.symm e, if_false]
  --> ⊢ max ((vecs g h V Q j ⬝ᵥ vecs g h V Q i - 0) ^ 2 / (te t i * te t j)) ((vecs g h V Q j ⬝ᵥ hadM g h F G *ᵥ vecs g h V Q i - 0) ^ 2 / (te t i * |th t i| * (te t j * |th t j|))) = max ((vecs g h V Q i ⬝ᵥ vecs g h V Q j - 0) ^ 2 / (te t j * te t i)) ((vecs g h V Q i ⬝ᵥ hadM g h F G *ᵥ vecs g h V Q j - 0) ^ 2 / (te t j * |th t j| * (te t i * |th t i|)))
  rw [dot_symm h3, dotProduct_comm, mul_comm, mul_comm (te t i * _)]

end
end HC

end

section -- H.Resid

/-! The residual of a test vector for the operator before compression. -/
namespace HC
open Finset Matrix Numerics
noncomputable section
variable {w P g h t i j c p q n : ℕ} {C V Q Zc : ℕ → ℕ} {F R z : ℕ → ℕ → ℝ}

/-- `z p q` is the entry of `Z` in the row `(p, c)`. -/
structure Rows (w g c : ℕ) (Zc : ℕ → ℕ) (z : ℕ → ℕ → ℝ) : Prop where
  ap : ∀ p < nn g, ∀ q < nn (g + 1), Ap (Zc (q * nn g + p)) (z p q) (eZ (g + 1))
  port : ∀ p < nn g, ∀ q, po w c (lab g p) = 1 ∨ z p q = 0
  row : ∀ p < nn g, ∀ q, ad w c (lab (g + 1) q) = 1 ∨ z p q = 0
  le_zL : ∀ q < nn (g + 1), ∑ p ∈ range (nn g), |fx (Zc (q * nn g + p))| ≤ zL (g + 1)

def Kx (g c d : ℕ) (z F : ℕ → ℕ → ℝ) (p q : ℕ) : ℝ :=
  ∑ r ∈ range (nn g), z r p * z r q - ∑ j ∈ range d, F p (off (g + 1) c + j) * F q (off (g + 1) c + j)

abbrev KZT (w g c : ℕ) (Zc : ℕ → ℕ) := L.KZ (g + 1) (L.KL w (g + 1) g c (nn g) (L.sdot (L.slow Zc Zc)))

lemma KK_ap {d} (S : Shape w P g) (T : Shape w P (g + 1)) (E : ErrOK w P g) (D : Close w (g + 1) C F) (Z : Rows w g c Zc z)
    (hc : c < P * SS w) (hd : d ≤ chi (g + 1) c) (hq : q < nn (g + 1)) (hj : j < chi (g + 1) (lab (g + 1) q)) :
    Ap (L.KK (g + 1) (nn (g + 1)) (dm (g + 1)) (off (g + 1) c) (KZT w g c Zc) (L.slow C C) d (q * dm (g + 1) + j))
      (Kx g c d z F q (off (g + 1) (lab (g + 1) q) + j)) (eK (g + 1)) := by
  have h0 := E.le_eF.1
  --> h0 : 0 ≤ eZ (g + 1)
  have h1 {q j r} (hq : q < nn (g + 1)) (hr : r < nn (g + 1)) (e : off (g + 1) (lab (g + 1) q) + j = r) :
      Ap (L.KL w (g + 1) g c (nn g) (L.sdot (L.slow Zc Zc)) q j) (∑ p ∈ range (nn g), z p q * z p r)
        (2 * zL (g + 1) * eZ (g + 1) + nn g * (eZ (g + 1) * eZ (g + 1)) + eS g) := ap_if fun _ => by
    --> hq✝ : q✝ < nn (g + 1);  hj : j✝ < chi (g + 1) (lab (g + 1) q✝);  r : ℕ;  hr : r < nn (g + 1)
    --> e : off (g + 1) (lab (g + 1) q) + j = r
    --> x✝ : off (g + 1) (lab (g + 1) q) + j ≤ q ∧ ad w c (lab (g + 1) q) = 1
    --> ⊢ Ap (L.sdot (L.slow Zc Zc) (pid g 1 c) (q * nn g) ((off (g + 1) (lab (g + 1) q) + j) * nn g)) (∑ p ∈ range (nn g), z p q * z p r) (2 * zL (g + 1) * eZ (g + 1) + ↑(nn g) * (eZ (g + 1) * eZ (g + 1)) + eS g)
    rw [e]
    --> ⊢ Ap (L.sdot (L.slow Zc Zc) (pid g 1 c) (q * nn g) (r * nn g)) (∑ p ∈ range (nn g), z p q * z p r) …
    refine ((S.port c hc).dot (fun p hp => (Z.ap p hp q hq).mul (Z.ap p hp r hr))
      (fun p hp => (Z.port p hp q).imp_right (mul_eq_zero_of_left · _)) fun _ => by positivity).mono ?_
    --> ⊢ ∑ p ∈ range (nn g), (|fx (Zc (r * nn g + p))| * eZ (g + 1) + |fx (Zc (q * nn g + p))| * eZ (g + 1) + eZ (g + 1) * eZ (g + 1)) + eS g ≤ … + eS g
    grw [sum_add_distrib, sum_add_distrib, sum_const, ← sum_mul, ← sum_mul, Z.le_zL q hq, Z.le_zL r hr]
    --> ⊢ zL (g + 1) * eZ (g + 1) + zL (g + 1) * eZ (g + 1) + #(range (nn g)) • (eZ (g + 1) * eZ (g + 1)) + eS g ≤ …
    simp [two_mul, add_mul]
  have hl := T.lab_lt q hq
  --> hl : lab (g + 1) q < P * SS w
  have h2 := hj.trans_le (T.le_dm _ hl)
  --> h2 : j < dm (g + 1)
  have h3 := T.blk hl hj
  --> h3 : off (g + 1) (lab (g + 1) q) + j < nn (g + 1) ∧ lab (g + 1) (off (g + 1) (lab (g + 1) q) + j) = lab (g + 1) q
  have h4 := (T.mem _ hl q).1 ⟨hq, rfl⟩
  --> h4 : off (g + 1) (lab (g + 1) q) ≤ q ∧ q < off (g + 1) (lab (g + 1) q) + chi (g + 1) (lab (g + 1) q)
  simp only [L.KK, mk_div h2, mk_mod h2]
  --> ⊢ Ap (if KZT w g c Zc q j < 18446744073709551615 then diff (KZT w g c Zc q j) (L.slow C C (q * nn (g + 1) + off (g + 1) c) ((off (g + 1) (lab (g + 1) q) + j) * nn (g + 1) + off (g + 1) c) d) else 18446744073709551615) … (eK (g + 1))
  refine ap_if fun _ => (Ap.diff (ap_if fun _ => (h1 hq h3.1 rfl).min ((h1 h3.1 hq (by rw [h3.2]; omega)).cast
    (sum_congr rfl fun _ _ => mul_comm _ _) le_rfl)) (ap_edot (fun k hk => ?_) (hd.trans (T.le_dm c hc)) T.eF_nn T.eF_nn)).mono E.le_eK
  --> x✝ : KZT w g c Zc q j < 18446744073709551615;  k : ℕ;  hk : k < d
  --> ⊢ Ap (C (q * nn (g + 1) + off (g + 1) c + k)) (F q (off (g + 1) c + k)) (eF (g + 1)) ∧ Ap (C (… + off (g + 1) c + k)) (F (off (g + 1) (lab (g + 1) q) + j) (off (g + 1) c + k)) (eF (g + 1))
  have h5 := (T.blk hc (hk.trans_le hd)).1
  --> h5 : off (g + 1) c + k < nn (g + 1)
  rw [add_assoc, add_assoc]
  --> ⊢ Ap (C (q * nn (g + 1) + (off (g + 1) c + k))) (F q (off (g + 1) c + k)) (eF (g + 1)) ∧ Ap (C (… + (off (g + 1) c + k))) … (eF (g + 1))
  exact ⟨D.ap _ hq _ h5, D.ap _ h3.1 _ h5⟩

lemma sum_glab (f : ℕ → ℕ → ℝ) : ∑ r : Fin (nn g) × Fin (SS w), ind (glab (SS w) (lbl g) r = c) * f r.1 r.2 =
    ∑ p ∈ range (nn g), ind (lab g p / SS w = c / SS w) * f p (c % SS w) := by
  simp only [eq_iff_dm (SS w) (glab _ _ _), glab_div, glab_mod, ind_and, mul_assoc, Fintype.sum_prod_type, ← mul_sum, sum_range, lbl]
  --> ⊢ ∑ x, ind (lab g ↑x / SS w = c / SS w) * ∑ i, ind (↑i = c % SS w) * f ↑x ↑i = ∑ i, ind (lab g ↑i / SS w = c / SS w) * f (↑i) (c % SS w)
  refine sum_congr rfl fun p _ => congrArg _ ?_
  --> p : Fin (nn g);  x✝ : p ∈ univ  ⊢ ∑ i, ind (↑i = c % SS w) * f ↑p ↑i = f (↑p) (c % SS w)
  simpa only [sum_range, eq_comm (a := c % SS w)] using sum_lab (modS (w := w) c) (f p)

lemma one_spec {UU kb} (S : Shape w P g) (I : VecOK w P (g + 1) (g + 1) t V Q i) (E : ErrOK w P g) (D : Close w (g + 1) C F)
    (Z : Rows w g c Zc z) (hz : ∀ p q, z p q = ind (lab g p / SS w = c / SS w) * Zx w g R (ux g) p (c % SS w) q)
    (hc : c < P * SS w) (hU : UU kb = L.U g (nn g))
    (H : L.one w (g + 1) t (nn (g + 1)) (dm (g + 1)) V Q (tentT w (g + 1) (g + 1) C V Q) g c (nn g) (chi (g + 1) c) (off (g + 1) c)
      (L.Zt (nn (g + 1)) (nn g) Zc) (KZT w g c Zc) (L.slow C C) (L.slow (L.Ut UU kb (nn g) (chi (g + 1) c) (off (g + 1) c)) V) i = 1) :
    Piece (P * SS w) (lbl (g + 1)) (glab (SS w) (lbl g)) (Um w g (ux g)) (grown w g R * Um w g (ux g)) (mat _ _ F)
      (mat _ _ (vx (g + 1) V Q i)) (sgn t i * th t i) c (rc (rb t i + c)) := by
  have T := I.Sb
  --> T : Shape w P (g + 1)
  simp only [L.one, L.triok, ok_iff, T.hL, and_true] at H
  have hd := min_le_left (chi (g + 1) c) (rd (rb t i + c))
  --> hd : min (chi (g + 1) c) (rd (rb t i + c)) ≤ chi (g + 1) c
  generalize min (chi (g + 1) c) (rd (rb t i + c)) = d at *
  --> d : ℕ;  hd : d ≤ chi (g + 1) c
  obtain ⟨h1, h2, h3⟩ := H
  --> h1 : ∀ p < nn g, ∀ j < d, L.YR w (g + 1) (nn (g + 1)) g c (L.sdot (L.slow (L.Zt (nn (g + 1)) (nn g) Zc) (L.TR (nn (g + 1)) (tentT w (g + 1) (g + 1) C V Q) (off (g + 1) c) i))) p j ≤ 2305843009213693952 ∧ L.UX w (nn (g + 1)) Q g c (chi (g + 1) c) (off (g + 1) c) (L.slow (L.Ut UU kb (nn g) (chi (g + 1) c) (off (g + 1) c)) V) i p j ≤ 2305843009213693952
  --> h2 : ∀ e < P * SS w, ad w c e ≠ 1 ∨ ∀ j < chi (g + 1) e, ∀ k < chi (g + 1) e, L.PP (nn (g + 1)) (dm (g + 1)) Q (KZT w g c Zc) i (L.slow (L.KK (g + 1) (nn (g + 1)) (dm (g + 1)) (off (g + 1) c) (KZT w g c Zc) (L.slow C C) d) V) (off (g + 1) e + j) k ≤ 2305843009213693952
  have hs (f : ℕ → ℝ) : ∑ m, ind (lbl (g + 1) m = c ∧ m.1 < off (g + 1) c + d) * f m = ∑ j ∈ range d, f (off (g + 1) c + j) := by
    rw [← sum_ival' (n := nn (g + 1)) (M := fun m => lab (g + 1) m = c ∧ m < off (g + 1) c + d)
      (fun p => by have := T.mem c hc p; omega), sum_range]; /-> ⊢ … = ∑ i, ind (lab (g + 1) ↑i = c ∧ ↑i < off (g + 1) c + d) * f ↑i -/ rfl
  have h0 := uu_pos
  --> h0 : 0 < uu
  have hK := E.pos.2.2
  --> hK : 0 ≤ eK (g + 1)
  have hL := I.nonneg.1
  --> hL : 0 ≤ vL t i
  refine ⟨fun m => m.1 < off (g + 1) c + d, mat _ _ (Kx g c d z F), _, fun p q => ?_, ?_, le_trans (add_le_add ?_ le_rfl) h3⟩
  --> p q : Fin (nn (g + 1))
  --> ⊢ mat (g + 1) (g + 1) (Kx g c d z F) p q = ∑ r, ind (glab (SS w) (lbl g) r = c) * ((grown w g R * Um w g (ux g)) r p * (grown w g R * Um w g (ux g)) r q) - ∑ m, ind (lbl (g + 1) m = c ∧ (fun m => ↑m < off (g + 1) c + d) m) * (mat (g + 1) (g + 1) F p m * mat (g + 1) (g + 1) F q m)
  · rw [grown_Um]
    --> ⊢ … = ∑ r, ind (glab (SS w) (lbl g) r = c) * (of (fun r m => Zx w g R (ux g) ↑r.1 ↑r.2 ↑m) r p * of (fun r m => Zx w g R (ux g) ↑r.1 ↑r.2 ↑m) r q) - …
    refine (congrArg₂ HSub.hSub ((sum_glab (w := w) (g := g) (c := c) fun r e => Zx w g R (ux g) r e p * Zx w g R (ux g) r e q).trans ?_) (hs fun m => F p m * F q m)).symm
    --> ⊢ ∑ p_1 ∈ range (nn g), ind (lab g p_1 / SS w = c / SS w) * (Zx w g R (ux g) p_1 (c % SS w) ↑p * Zx w g R (ux g) p_1 (c % SS w) ↑q) = ∑ r ∈ range (nn g), z r ↑p * z r ↑q
    exact sum_congr rfl fun r _ => by by_cases e : lab g r / SS w = c / SS w <;> simp [hz, e]
  · intro e he
    --> e : ℕ;  he : e < P * SS w  ⊢ (long)
    have h4 (X : ℕ → ℕ → ℝ) : ∑ p, ind (lbl (g + 1) p = e) * ∑ q, ind (lbl (g + 1) q = e) * (mat _ _ X q p * mat _ _ X p q) =
        ∑ p ∈ range (nn (g + 1)), ind (lab (g + 1) p = e) * ∑ q ∈ range (nn (g + 1)), ind (lab (g + 1) q = e) * (X q p * X p q) := by
      simp only [sum_range]; /-> ⊢ … = ∑ i, ind (lab (g + 1) ↑i = e) * ∑ i_1, ind (lab (g + 1) ↑i_1 = e) * (X ↑i_1 ↑i * X ↑i ↑i_1) -/ rfl
    --> h4 : ∀ (X : ℕ → ℕ → ℝ), ∑ p, ind (lbl (g + 1) p = e) * ∑ q, ind (lbl (g + 1) q = e) * (mat (g + 1) (g + 1) X q p * mat (g + 1) (g + 1) X p q) = ∑ p ∈ range (nn (g + 1)), ind (lab (g + 1) p = e) * ∑ q ∈ range (nn (g + 1)), ind (lab (g + 1) q = e) * (X q p * X p q)
    --> ⊢ (long)
    simp only [mat_mul, h4, T.sum he]
    split_ifs with h5
    --> h5 : ad w c e = 1  ⊢ (long)
    · refine ⟨Real.sqrt_nonneg _, tri_spec (by positivity) fun j hj k hk => ?_⟩
      --> j : ℕ;  hj : j < chi (g + 1) e;  k : ℕ;  hk : k < chi (g + 1) e
      --> ⊢ |fx (L.PP (nn (g + 1)) (dm (g + 1)) Q (KZT w g c Zc) i (L.slow (L.KK (g + 1) (nn (g + 1)) (dm (g + 1)) (off (g + 1) c) (KZT w g c Zc) (L.slow C C) d) V) (off (g + 1) e + j) k) - Tx (g + 1) (Kx g c d z F) (vx (g + 1) V Q i) (off (g + 1) e + k) (off (g + 1) e + j)| ≤ vL t i * eK (g + 1) + (6 + 1.5 * ↑(dm (g + 1))) * uu
      have a := T.blk he hj
      --> a : off (g + 1) e + j < nn (g + 1) ∧ lab (g + 1) (off (g + 1) e + j) = e
      have b := T.blk he hk
      --> b : off (g + 1) e + k < nn (g + 1) ∧ lab (g + 1) (off (g + 1) e + k) = e
      have s := I.shape _ a.1
      --> s : qo (Q (i * nn (g + 1) + (off (g + 1) e + j))) = off (g + 1) (lab (g + 1) (off (g + 1) e + j)) ∧ qw (Q (i * nn (g + 1) + (off (g + 1) e + j))) ≤ chi (g + 1) (lab (g + 1) (off (g + 1) e + j))
      refine ap_if (fun _ => (I.dot (ε := eK (g + 1)) a.1 fun r hr => ?_).mono ?_) ((h2 e he).neg_resolve_left h5 j hj k hk)
      --> x✝ : KZT w g c Zc (off (g + 1) e + j) k < 18446744073709551615;  r : ℕ
      --> hr : r < chi (g + 1) (lab (g + 1) (off (g + 1) e + j))
      --> ⊢ Ap (L.KK (g + 1) (nn (g + 1)) (dm (g + 1)) (off (g + 1) c) (KZT w g c Zc) (L.slow C C) d ((qo (Q (i * nn (g + 1) + (off (g + 1) e + j))) + k) * dm (g + 1) + r)) (Kx g c d z F (off (g + 1) e + k) (off (g + 1) (lab (g + 1) (off (g + 1) e + j)) + r)) (eK (g + 1))
      · simpa only [s.1, a.2, b.2] using KK_ap S T E D Z hc hd b.1 (j := r) (by rwa [b.2, ← a.2])
      --> x✝ : KZT w g c Zc (off (g + 1) e + j) k < 18446744073709551615
      --> ⊢ cl V (Q (i * nn (g + 1) + (off (g + 1) e + j))) * eK (g + 1) + (6 + 1.5 * ↑(qw (Q (i * nn (g + 1) + (off (g + 1) e + j))))) * uu ≤ …
      · gcongr
        --> ⊢ cl V (Q (i * nn (g + 1) + (off (g + 1) e + j))) ≤ vL t i
        · exact (single_le_sum (f := fun q => cl V (Q (i * nn (g + 1) + q))) (fun _ _ => cl_nn) (mem_range.2 a.1)).trans I.le_vL
        --> ⊢ qw (Q (i * nn (g + 1) + (off (g + 1) e + j))) ≤ dm (g + 1)
        · exact s.2.trans (T.le_dm _ (T.lab_lt _ a.1))
    --> h5 : ¬ad w c e = 1
    --> ⊢ 0 ≤ 0 ∧ |∑ j ∈ range (chi (g + 1) e), ∑ j_1 ∈ range (chi (g + 1) e), Tx (g + 1) (Kx g c d z F) (vx (g + 1) V Q i) (off (g + 1) e + j_1) (off (g + 1) e + j) * Tx (g + 1) (Kx g c d z F) (vx (g + 1) V Q i) (off (g + 1) e + j) (off (g + 1) e + j_1)| ≤ 0 ^ 2
    rw [sum_eq_zero]; /-> ⊢ 0 ≤ 0 ∧ |0| ≤ 0 ^ 2 -/ simp
    --> ⊢ ∀ x ∈ range (chi (g + 1) e), ∑ j ∈ range (chi (g + 1) e), Tx (g + 1) (Kx g c d z F) (vx (g + 1) V Q i) (off (g + 1) e + j) (off (g + 1) e + x) * Tx (g + 1) (Kx g c d z F) (vx (g + 1) V Q i) (off (g + 1) e + x) (off (g + 1) e + j) = 0
    intro j hj
    --> j : ℕ;  hj : j ∈ range (chi (g + 1) e)
    --> ⊢ ∑ j_1 ∈ range (chi (g + 1) e), Tx (g + 1) (Kx g c d z F) (vx (g + 1) V Q i) (off (g + 1) e + j_1) (off (g + 1) e + j) * Tx (g + 1) (Kx g c d z F) (vx (g + 1) V Q i) (off (g + 1) e + j) (off (g + 1) e + j_1) = 0
    have h6 (p : Fin (nn g)) := (Z.row p p.2 (off (g + 1) e + j)).resolve_left (by rwa [(T.blk he (mem_range.1 hj)).2])
    --> h6 : ∀ (p : Fin (nn g)), z (↑p) (off (g + 1) e + j) = 0
    have h7 (k : Fin d) : F (off (g + 1) e + j) (off (g + 1) c + k) = 0 := by
      have a := T.blk he (mem_range.1 hj)
      --> a : off (g + 1) e + j < nn (g + 1) ∧ lab (g + 1) (off (g + 1) e + j) = e
      have b := T.blk hc (k.2.trans_le hd)
      --> b : off (g + 1) c + ↑k < nn (g + 1) ∧ lab (g + 1) (off (g + 1) c + ↑k) = c
      exact (D.symm.apply ⟨_, b.1⟩ ⟨_, a.1⟩).trans ((D.zero _ b.1 _ a.1).resolve_left (by rwa [a.2, b.2]))
    simp [Tx, Kx, sum_range, h6, h7]
  let f (p e m : ℕ) := (∑ q ∈ range (nn (g + 1)), Zx w g R (ux g) p e q * Tx (g + 1) F (vx (g + 1) V Q i) m q - sgn t i * th t i *
    ∑ q ∈ range (nn (g + 1)), (if e = lab (g + 1) q % SS w then ux g q p else 0) * vx (g + 1) V Q i q m) ^ 2
  gcongr 2 * ?_
  trans ∑ p ∈ range (nn g), ind (lab g p / SS w = c / SS w) * ∑ j ∈ range d, f p (c % SS w) (off (g + 1) c + j)
  --> ⊢ ∑ r, ind (glab (SS w) (lbl g) r = c) * ∑ m, ind (lbl (g + 1) m = c ∧ (fun m => ↑m < off (g + 1) c + d) m) * ((grown w g R * Um w g (ux g) * (mat (g + 1) (g + 1) F * mat (g + 1) (g + 1) (vx (g + 1) V Q i))ᵀ) r m - sgn t i * th t i * (Um w g (ux g) * mat (g + 1) (g + 1) (vx (g + 1) V Q i)) r m) ^ 2 ≤ ∑ p ∈ range (nn g), ind (lab g p / SS w = c / SS w) * ∑ j ∈ range d, f p (c % SS w) (off (g + 1) c + j)
  · rw [← sum_glab fun p e => ∑ j ∈ range d, f p e (off (g + 1) c + j), mat_mul, grown_Um]
    --> ⊢ ∑ r, ind (glab (SS w) (lbl g) r = c) * ∑ m, … * (((of fun r m => Zx w g R (ux g) ↑r.1 ↑r.2 ↑m) * (mat (g + 1) (g + 1) (Tx (g + 1) F (vx (g + 1) V Q i)))ᵀ) r m - …) ^ 2 ≤ ∑ r, ind (glab (SS w) (lbl g) r = c) * ∑ j ∈ range d, f (↑r.1) (↑r.2) (off (g + 1) c + j)
    simp only [← hs]
    --> ⊢ ∑ x, ind (glab (SS w) (lbl g) x = c) * ∑ x_1, ind (lbl (g + 1) x_1 = c ∧ ↑x_1 < off (g + 1) c + d) * (… x x_1 - sgn t i * th t i * … x x_1) ^ 2 ≤ ∑ x, ind (glab (SS w) (lbl g) x = c) * ∑ m, ind (lbl (g + 1) m = c ∧ ↑m < off (g + 1) c + d) * f ↑x.1 ↑x.2 ↑m
    simp only [f, sum_range, Matrix.mul_apply, Um, mat, of_apply, transpose_apply, Fin.ext_iff, Fin.val_ofNat, le_rfl]
  rw [sum_mul]; refine sum_le_sum fun p hp => ?_
  --> p : ℕ;  hp : p ∈ range (nn g)  ⊢ (long)
  rw [mem_range] at hp
  --> hp : p < nn g  ⊢ (long)
  split_ifs with h4
  --> h4 : po w c (lab g p) = 1  ⊢ (long)
  · simp only [(ok_iff.1 h4).1.1, ind_true, one_mul, sum_mul]
    refine sum_le_sum fun j hj => ?_
    --> j : ℕ;  hj : j ∈ range d  ⊢ (long)
    rw [mem_range] at hj
    --> hj : j < d  ⊢ (long)
    have a := T.blk hc (hj.trans_le hd)
    --> a : off (g + 1) c + j < nn (g + 1) ∧ lab (g + 1) (off (g + 1) c + j) = c  ⊢ (long)
    refine le_dev (ap_ite (fun _ => ?_) (absurd h4) (h1 p hp j hj).1) (ap_ite (fun _ => ?_) (absurd h4) (h1 p hp j hj).2)
    --> ⊢ Ap (L.sdot (L.slow (L.Zt (nn (g + 1)) (nn g) Zc) (L.TR (nn (g + 1)) (tentT w (g + 1) (g + 1) C V Q) (off (g + 1) c) i)) (pid (g + 1) 0 c) (p * nn (g + 1)) (j * nn (g + 1))) (∑ q ∈ range (nn (g + 1)), Zx w g R (ux g) p (c % SS w) q * Tx (g + 1) F (vx (g + 1) V Q i) (off (g + 1) c + j) q) (vY t i)
    · refine (I.apply (f := z p) D hc a.1 (fun q hq => by rw [L.TR, mk_div hq, mk_mod hq]) (fun q hq => ?_) fun q _ => Z.row p hp q).cast
        (by simp [hz, (ok_iff.1 h4).1.1]) le_rfl
      --> q : ℕ;  hq : q < nn (g + 1)
      --> ⊢ Ap (L.Zt (nn (g + 1)) (nn g) Zc (p * nn (g + 1) + q)) (z p q) (eF (g + 1))
      rw [L.Zt, mk_div hq, mk_mod hq]; /-> ⊢ Ap (Zc (q * nn g + p)) (z p q) (eF (g + 1)) -/ exact (Z.ap p hp q hq).mono E.le_eF.2.1
    --> ⊢ Ap (L.slow (L.Ut UU kb (nn g) (chi (g + 1) c) (off (g + 1) c)) V (p * chi (g + 1) c) (qv (Q (i * nn (g + 1) + (off (g + 1) c + j)))) (qw (Q (i * nn (g + 1) + (off (g + 1) c + j))))) (∑ q ∈ range (nn (g + 1)), (if c % SS w = lab (g + 1) q % SS w then ux g q p else 0) * vx (g + 1) V Q i q (off (g + 1) c + j)) (vD t i)
    refine (I.dot (ε := 0) a.1 fun k hk => ?_).mono ?_
    --> k : ℕ;  hk : k < chi (g + 1) (lab (g + 1) (off (g + 1) c + j))
    --> ⊢ Ap (L.Ut UU kb (nn g) (chi (g + 1) c) (off (g + 1) c) (p * chi (g + 1) c + k)) (if c % SS w = lab (g + 1) (off (g + 1) (lab (g + 1) (off (g + 1) c + j)) + k) % SS w then ux g (off (g + 1) (lab (g + 1) (off (g + 1) c + j)) + k) p else 0) 0
    · rw [a.2] at hk ⊢
      --> hk : k < chi (g + 1) c
      --> ⊢ Ap … (if c % SS w = lab (g + 1) (off (g + 1) c + k) % SS w then ux g (off (g + 1) c + k) p else 0) 0
      rw [L.Ut, mk_div hk, mk_mod hk, hU, (T.blk hc hk).2, if_pos rfl]; /-> ⊢ Ap (L.U g (nn g) ((off (g + 1) c + k) * nn g + p)) (ux g (off (g + 1) c + k) p) 0 -/ exact ap_self
    --> ⊢ cl V … * 0 + (6 + 1.5 * ↑…) * uu ≤ vD t i
    · linarith only [I.le_vD, T.eS_nn, show 0 ≤ nn (g + 1) * (128 * uu) by positivity,
        single_le_sum (f := fun q => (6 + 1.5 * qw (Q (i * nn (g + 1) + q))) * uu) (fun _ _ => by positivity) (mem_range.2 a.1)]
  --> h4 : ¬po w c (lab g p) = 1
  --> ⊢ ind (lab g p / SS w = c / SS w) * ∑ j ∈ range d, f p (c % SS w) (off (g + 1) c + j) ≤ 0 * uu ^ 2
  by_cases e : lab g p / SS w = c / SS w
  swap; /-> e : ¬lab g p / SS w = c / SS w -/ simp [e]
  --> e : lab g p / SS w = c / SS w
  rw [sum_eq_zero, mul_zero, zero_mul]
  --> ⊢ ∀ x ∈ range d, f p (c % SS w) (off (g + 1) c + x) = 0
  intro j hj
  --> j : ℕ;  hj : j ∈ range d  ⊢ f p (c % SS w) (off (g + 1) c + j) = 0
  have a := T.blk hc ((mem_range.1 hj).trans_le hd)
  --> a : off (g + 1) c + j < nn (g + 1) ∧ lab (g + 1) (off (g + 1) c + j) = c
  simp only [f]
  --> ⊢ (∑ q ∈ range (nn (g + 1)), Zx w g R (ux g) p (c % SS w) q * Tx (g + 1) F (vx (g + 1) V Q i) (off (g + 1) c + j) q - sgn t i * th t i * ∑ q ∈ range (nn (g + 1)), (if c % SS w = lab (g + 1) q % SS w then ux g q p else 0) * vx (g + 1) V Q i q (off (g + 1) c + j)) ^ 2 = 0
  rw [sum_eq_zero, sum_eq_zero]; /-> ⊢ (0 - sgn t i * th t i * 0) ^ 2 = 0 -/ simp
  --> ⊢ ∀ x ∈ range (nn (g + 1)), (if c % SS w = lab (g + 1) x % SS w then ux g x p else 0) * vx (g + 1) V Q i x (off (g + 1) c + j) = 0
  all_goals intro q _
  --> q : ℕ;  a✝ : q ∈ range (nn (g + 1))
  --> ⊢ (if c % SS w = lab (g + 1) q % SS w then ux g q p else 0) * vx (g + 1) V Q i q (off (g + 1) c + j) = 0
  · rcases I.zero q a.1 with h | h; /-> h : vx (g + 1) V Q i q (off (g + 1) c + j) = 0 -/ simp [h]
    --> h : lab (g + 1) q = lab (g + 1) (off (g + 1) c + j)
    simp [(ux_zero S q hp).resolve_left (by rwa [h, a.2])]
  --> q : ℕ;  a✝ : q ∈ range (nn (g + 1))
  --> ⊢ Zx w g R (ux g) p (c % SS w) q * Tx (g + 1) F (vx (g + 1) V Q i) (off (g + 1) c + j) q = 0
  · exact mul_eq_zero_of_left (by simpa [hz, e] using (Z.port p hp q).resolve_left h4) _

lemma res_spec {UU ZZ kb A} (S : Shape w P g) (I : VecOK w P (g + 1) (g + 1) t V Q i) (E : ErrOK w P g) (B : Close w g A (tab (nn g) A))
    (D : Close w (g + 1) C F) (hc : c < P * SS w) (hU : UU kb = L.U g (nn g)) (hZ : ZZ kb = nextZ w g A) (hi : i < tK (3 * g + 2))
    (H : L.res w (SS w) UU ZZ kb (g + 1) t (nn (g + 1)) (dm (g + 1)) C V Q (tentT w (g + 1) (g + 1) C V Q) g c = 1) :
    Piece (P * SS w) (lbl (g + 1)) (glab (SS w) (lbl g)) (Um w g (ux g)) (grown w g (tab (nn g) A) * Um w g (ux g)) (mat _ _ F)
      (mat _ _ (vx (g + 1) V Q i)) (sgn t i * th t i) c (rc (rb t i + c)) := by
  simp only [L.res, ok_iff] at H
  have h1 (p) (hp : p < nn g) (q) : po w c (lab g p) = 1 ∧ ad w c (lab (g + 1) q) = 1 ∨
      ind (lab g p / SS w = c / SS w) * Zx w g (tab (nn g) A) (ux g) p (c % SS w) q = 0 := by
    by_cases e : lab g p / SS w = c / SS w
    swap; simp [e]
    --> e : lab g p / SS w = c / SS w
    exact or_iff_not_imp_right.2 fun h => by simpa [po, e, Nat.div_add_mod'] using Zx_zero S B hp (modS c) (right_ne_zero_of_mul h)
  refine one_spec S I E D ⟨fun p hp q hq => ?_, fun p hp q => (h1 p hp q).imp_left (·.1), fun p hp q => (h1 p hp q).imp_left (·.2),
    fun q hq => l1_le.trans (H.1 q hq)⟩ (fun _ _ => rfl) hc hU (H.2.1 i hi)
  --> p : ℕ;  hp : p < nn g;  q : ℕ;  hq : q < nn (g + 1)
  --> ⊢ Ap (L.Zc w (SS w) ZZ kb (g + 1) g c (nn g) (q * nn g + p)) (ind (lab g p / SS w = c / SS w) * Zx w g (tab (nn g) A) (ux g) p (c % SS w) q) (eZ (g + 1))
  simp only [L.Zc, mk_div hp, mk_mod hp, hZ]
  --> ⊢ Ap (if po w c (lab g p) = 1 ∧ ad w c (lab (g + 1) q) = 1 then nextZ w g A ((q * SS w + c % SS w) * nn g + p) else 1152921504606846976) … (eZ (g + 1))
  refine ap_ite (fun h => ?_) fun h => ap_zero ((h1 p hp q).resolve_left h) E.le_eF.1
  --> h : po w c (lab g p) = 1 ∧ ad w c (lab (g + 1) q) = 1
  --> ⊢ Ap (nextZ w g A ((q * SS w + c % SS w) * nn g + p)) … (eZ (g + 1))
  simpa [(ok_iff.1 h.1).1.1] using nextZ_ap S I.Sb E B hp (modS c) hq

lemma symok_spec {K} (I : VecOK w P h h t V Q i) (H : L.symok h h t (nn h) K (L.vent (nn h) V Q) g i = 1) :
    (mat h h (vx h V Q i))ᵀ = sgn t i • mat h h (vx h V Q i) := by
  ext ⟨p, hp⟩ ⟨q, hq⟩
  --> p : ℕ;  hp : p < nn h;  q : ℕ;  hq : q < nn h
  --> ⊢ (mat h h (vx h V Q i))ᵀ ⟨p, hp⟩ ⟨q, hq⟩ = (sgn t i • mat h h (vx h V Q i)) ⟨p, hp⟩ ⟨q, hq⟩
  show vx h V Q i q p = sgn t i * vx h V Q i p q
  by_cases e : lab h p = lab h q
  swap; /-> e : ¬lab h p = lab h q -/ rw [(I.zero p hq).resolve_right e, (I.zero q hp).resolve_right (Ne.symm e), mul_zero]
  --> e : lab h p = lab h q
  have a := (I.Sa.mem _ (I.Sa.lab_lt q hq) p).1 ⟨hp, e⟩
  --> a : off h (lab h q) ≤ p ∧ p < off h (lab h q) + chi h (lab h q)
  have b := (I.Sa.mem _ (I.Sa.lab_lt q hq) q).1 ⟨hq, rfl⟩
  --> b : off h (lab h q) ≤ q ∧ q < off h (lab h q) + chi h (lab h q)
  have h1 := (ok_iff.1 ((ok_iff.1 H).1 q hq (p - off h (lab h q)) (by omega))).1
  --> h1 : if vs t i / 2 % 2 = 0 then L.vent (nn h) V Q i q (p - off h (lab h q)) = L.vent (nn h) V Q i (off h (lab h q) + (p - off h (lab h q))) (q - off h (lab h q)) else L.vent (nn h) V Q i q (p - off h (lab h q)) + L.vent (nn h) V Q i (off h (lab h q) + (p - off h (lab h q))) (q - off h (lab h q)) = 2305843009213693952
  have h2 := I.vent hq (p - off h (lab h q))
  --> h2 : fx (L.vent (nn h) V Q i q (p - off h (lab h q))) = vx h V Q i (off h (lab h q) + (p - off h (lab h q))) q
  have h3 := I.vent hp (q - off h (lab h q))
  --> h3 : fx (L.vent (nn h) V Q i p (q - off h (lab h q))) = vx h V Q i (off h (lab h p) + (q - off h (lab h q))) p
  simp only [e, Nat.add_sub_cancel' a.1, Nat.add_sub_cancel' b.1] at h1 h2 h3
  --> h1 : if vs t i / 2 % 2 = 0 then … = L.vent (nn h) V Q i p (q - off h (lab h q)) else … + L.vent (nn h) V Q i p (q - off h (lab h q)) = 2305843009213693952
  --> h2 : fx (L.vent (nn h) V Q i q (p - off h (lab h q))) = vx h V Q i p q
  --> h3 : fx (L.vent (nn h) V Q i p (q - off h (lab h q))) = vx h V Q i q p
  rw [← h2, ← h3, sgn]; split_ifs at h1 ⊢
  --> h✝ : vs t i / 2 % 2 = 0
  --> h1 : L.vent (nn h) V Q i q (p - off h (lab h q)) = L.vent (nn h) V Q i p (q - off h (lab h q))
  --> ⊢ fx (L.vent (nn h) V Q i p (q - off h (lab h q))) = 1 * fx (L.vent (nn h) V Q i q (p - off h (lab h q)))
  · rw [h1, one_mul]
  --> h✝ : ¬vs t i / 2 % 2 = 0
  --> h1 : L.vent (nn h) V Q i q (p - off h (lab h q)) + L.vent (nn h) V Q i p (q - off h (lab h q)) = 2305843009213693952
  --> ⊢ fx (L.vent (nn h) V Q i p (q - off h (lab h q))) = -1 * fx (L.vent (nn h) V Q i q (p - off h (lab h q)))
  · rify at h1; simp only [fx, uu_eq]; /-> h1 : ↑(L.vent (nn h) V Q i q (p - off h (lab h q))) + ↑(L.vent (nn h) V Q i p (q - off h (lab h q))) = 2305843009213693952  ⊢ ↑… * (1 / 1152921504606846976) - 1 = -1 * (↑… * (1 / 1152921504606846976) - 1) -/ linarith only [h1]

lemma test_spec {g0 ka kb FF UU ZZ} (Sa : Shape w P g) (Sb : Shape w P h) (hg : g0 + ka = g) (hh : g0 + kb = h) (ht : 2 * g + h = t)
    (H : tn t = 0 ∨ L.test w (SS w) g0 FF UU ZZ ka kb = 1) : ∃ V Q,
    (∀ {F G}, Close w g (FF ka) F → Close w h (FF kb) G → TestOK t (hadM g h F G) (vecs g h V Q)) ∧
    ∀ i < tn t, VecOK w P g h t V Q i ∧ (ka = kb → kb ≠ 0 → i < tK (t - 1) → L.symok g h t (nn h) (tK t) (L.vent (nn h) V Q) (h - 1) i = 1 ∧
      ∀ c < gL h, L.res w (SS w) UU ZZ kb h t (nn h) (dm g) (FF kb) V Q (tentT w g h (FF ka) V Q) (h - 1) c = 1) := by
  rcases H with H | H
  --> H : tn t = 0
  · exact ⟨id, id, fun a b => test_ok (P := P) a b (by simp [H]) (by simp [H]) (by simp [H]), by simp [H]⟩
  --> H : L.test w (SS w) g0 FF UU ZZ ka kb = 1
  simp only [L.test, ok_iff] at H
  simp only [hg, hh, ht] at H
  obtain ⟨h1, h2, h3, -⟩ := H
  --> h1 : ∀ i < tn t, L.vecok g h t (nn h) (L.V t (bo t (gL g)) (L.PS t)) (L.Q t (nn h)) i = 1 ∧ L.vec g h t (nn h) (dm g) (tn t) (tK t) (L.C FF kb) (L.V t (bo t (gL g)) (L.PS t)) (L.Q t (nn h)) (L.tent w g (nn g) (nn h) (L.Q t (nn h)) (L.slow (L.A FF ka) (L.V t (bo t (gL g)) (L.PS t)))) (L.vent (nn h) (L.V t (bo t (gL g)) (L.PS t)) (L.Q t (nn h))) i = 1
  --> h2 : ∑ x ∈ range (tn t), tfro t x ≤ 1
  --> h3 : ka ≠ kb ∨ kb = 0 ∨ tK (t - 1) = 0 ∨ (∀ i < tK (t - 1), L.symok g h t (nn h) (tK t) (L.vent (nn h) (L.V t (bo t (gL g)) (L.PS t)) (L.Q t (nn h))) (h - 1) i = 1) ∧ (∀ c < gL h, L.res w (SS w) UU ZZ kb h t (nn h) (dm g) (L.C FF kb) (L.V t (bo t (gL g)) (L.PS t)) (L.Q t (nn h)) (L.tent w g (nn g) (nn h) (L.Q t (nn h)) (L.slow (L.A FF ka) (L.V t (bo t (gL g)) (L.PS t)))) (h - 1) c = 1) ∧ True
  have O (i hi) := vecok_spec Sa Sb (h1 i hi).1
  --> O : ∀ i < tn t, VecOK w P g h t (L.V t (bo t (gL g)) (L.PS t)) (L.Q t (nn h)) i
  refine ⟨_, _, fun a b => test_ok a b O (fun i hi => (h1 i hi).2) h2, fun i hi => ⟨O i hi, fun a b c => ?_⟩⟩
  --> i : ℕ;  hi : i < tn t;  a : ka = kb;  b : kb ≠ 0;  c : i < tK (t - 1)
  --> ⊢ L.symok g h t (nn h) (tK t) (L.vent (nn h) (L.V t (bo t (gL g)) (L.PS t)) (L.Q t (nn h))) (h - 1) i = 1 ∧ ∀ c < gL h, L.res w (SS w) UU ZZ kb h t (nn h) (dm g) (FF kb) (L.V t (bo t (gL g)) (L.PS t)) (L.Q t (nn h)) (tentT w g h (FF ka) (L.V t (bo t (gL g)) (L.PS t)) (L.Q t (nn h))) (h - 1) c = 1
  have := ((h3.neg_resolve_left a).resolve_left b).resolve_left (by omega)
  --> this : (∀ i < tK (t - 1), L.symok g h t (nn h) (tK t) (L.vent (nn h) (L.V t (bo t (gL g)) (L.PS t)) (L.Q t (nn h))) (h - 1) i = 1) ∧ (∀ c < gL h, L.res w (SS w) UU ZZ kb h t (nn h) (dm g) (L.C FF kb) (L.V t (bo t (gL g)) (L.PS t)) (L.Q t (nn h)) (L.tent w g (nn g) (nn h) (L.Q t (nn h)) (L.slow (L.A FF ka) (L.V t (bo t (gL g)) (L.PS t)))) (h - 1) c = 1) ∧ True
  exact ⟨this.1 i c, this.2.1⟩

lemma test_hi {g0 k FF UU ZZ A} (S : Shape w P g) (T : Shape w P (g + 1)) (E : ErrOK w P g) (B : Close w g A (tab (nn g) A))
    (D : Close w (g + 1) (FF (k + 1)) (Fx w g (tab (nn g) A) (ux g))) (hg : g0 + (k + 1) = g + 1) (hU : UU (k + 1) = L.U g (nn g))
    (hZ : ZZ (k + 1) = nextZ w g A) (hK : tK (3 * g + 2) ≤ tn (3 * (g + 1)))
    (H : tn (3 * (g + 1)) = 0 ∨ L.test w (SS w) g0 FF UU ZZ (k + 1) (k + 1) = 1) :
    Hi (sv (had (glab (SS w) (lbl g)) (glab (SS w) (lbl g)) (grown w g (tab (nn g) A)) (grown w g (tab (nn g) A))))
      (tK (3 * g + 2)) (th (3 * (g + 1))) (ve (3 * (g + 1))) (vr (3 * g + 2)) := by
  obtain ⟨V, Q, h1, h2⟩ := test_spec T T hg hg (by ring) H
  --> V Q : ℕ → ℕ
  --> h1 : ∀ {F G : ℕ → ℕ → ℝ}, Close w (g + 1) (FF (k + 1)) F → Close w (g + 1) (FF (k + 1)) G → TestOK (3 * (g + 1)) (hadM (g + 1) (g + 1) F G) (vecs (g + 1) (g + 1) V Q)
  --> h2 : ∀ i < tn (3 * (g + 1)), VecOK w P (g + 1) (g + 1) (3 * (g + 1)) V Q i ∧ (k + 1 = k + 1 → k + 1 ≠ 0 → i < tK (3 * (g + 1) - 1) → L.symok (g + 1) (g + 1) (3 * (g + 1)) (nn (g + 1)) (tK (3 * (g + 1))) (L.vent (nn (g + 1)) V Q) (g + 1 - 1) i = 1 ∧ ∀ c < gL (g + 1), L.res w (SS w) UU ZZ (k + 1) (g + 1) (3 * (g + 1)) (nn (g + 1)) (dm (g + 1)) (FF (k + 1)) V Q (tentT w (g + 1) (g + 1) (FF (k + 1)) V Q) (g + 1 - 1) c = 1)
  replace h1 := h1 D D
  --> h1 : TestOK (3 * (g + 1)) (hadM (g + 1) (g + 1) (Fx w g (tab (nn g) A) (ux g)) (Fx w g (tab (nn g) A) (ux g))) (vecs (g + 1) (g + 1) V Q)
  rw [show 3 * (g + 1) - 1 = 3 * g + 2 by omega, Nat.add_sub_cancel, T.hL] at h2
  --> h2 : ∀ i < tn (3 * (g + 1)), … ∧ (k + 1 = k + 1 → k + 1 ≠ 0 → i < tK (3 * g + 2) → L.symok (g + 1) (g + 1) (3 * (g + 1)) (nn (g + 1)) (tK (3 * (g + 1))) (L.vent (nn (g + 1)) V Q) g i = 1 ∧ ∀ c < P * SS w, L.res w (SS w) UU ZZ (k + 1) (g + 1) (3 * (g + 1)) (nn (g + 1)) (dm (g + 1)) (FF (k + 1)) V Q … g c = 1)
  generalize 3 * (g + 1) = t at *
  --> t : ℕ;  hK : tK (3 * g + 2) ≤ tn t;  H : tn t = 0 ∨ L.test w (SS w) g0 FF UU ZZ (k + 1) (k + 1) = 1
  --> h2 : ∀ i < tn t, VecOK w P (g + 1) (g + 1) t V Q i ∧ (k + 1 = k + 1 → k + 1 ≠ 0 → i < tK (3 * g + 2) → L.symok (g + 1) (g + 1) t (nn (g + 1)) (tK t) (L.vent (nn (g + 1)) V Q) g i = 1 ∧ ∀ c < P * SS w, L.res w (SS w) UU ZZ (k + 1) (g + 1) t (nn (g + 1)) (dm (g + 1)) (FF (k + 1)) V Q … g c = 1)
  --> h1 : TestOK t … (vecs (g + 1) (g + 1) V Q)  ⊢ Hi … (tK (3 * g + 2)) (th t) (ve t) (vr (3 * g + 2))
  rw [hadM, ← Um_conj] at h1
  --> h1 : TestOK t (had (lbl (g + 1)) (lbl (g + 1)) ((Um w g (ux g))ᵀ * grown w g (tab (nn g) A) * Um w g (ux g)) ((Um w g (ux g))ᵀ * grown w g (tab (nn g) A) * Um w g (ux g))) (vecs (g + 1) (g + 1) V Q)
  have hG := grow_symm (l := lbl g) S.net.symm B.symm
  --> hG : (grow (SS w) (WW w) (lbl g) (mat g g (tab (nn g) A))).IsSymm
  have h3 := h1.fam.mono hK
  --> h3 : Fam (had (lbl (g + 1)) (lbl (g + 1)) ((Um w g (ux g))ᵀ * grown w g (tab (nn g) A) * Um w g (ux g)) ((Um w g (ux g))ᵀ * grown w g (tab (nn g) A) * Um w g (ux g))) (tK (3 * g + 2)) (vecs (g + 1) (g + 1) V Q) (th t) (te t)
  rw [E.emb.had_eq E.emb] at h3
  --> h3 : Fam ((kroneckerMap (fun x1 x2 => x1 * x2) (Um w g (ux g)) (Um w g (ux g)))ᵀ * had (glab (SS w) (lbl g)) (glab (SS w) (lbl g)) (grown w g (tab (nn g) A)) (grown w g (tab (nn g) A)) * kroneckerMap (fun x1 x2 => x1 * x2) (Um w g (ux g)) (Um w g (ux g))) (tK (3 * g + 2)) (vecs (g + 1) (g + 1) V Q) (th t) (te t)
  refine h3.hi (had_symm hG hG) (E.emb.1.kron E.emb.1) (fun i hi => ?_) fun i hi => ?_
  --> i : ℕ;  hi : i < tK (3 * g + 2)
  --> ⊢ te t i ≤ ve t i ∧ 1 - ve t i ≤ (1 - 2 * dU (g + 1)) * (1 - 2 * dU (g + 1)) * (1 - te t i)
  all_goals
    have hn := hi.trans_le hK
    have I := (h2 i hn).1
    obtain ⟨h4, h5⟩ := (h2 i hn).2 rfl (by simp) hi
    have h6 := symok_spec I h4
    simp only [L.symok, ok_iff, T.hL] at h4
    obtain ⟨-, h7, h8, -⟩ := h4
  --> hn : i < tn t;  I : VecOK w P (g + 1) (g + 1) t V Q i
  --> h5 : ∀ c < P * SS w, L.res w (SS w) UU ZZ (k + 1) (g + 1) t (nn (g + 1)) (dm (g + 1)) (FF (k + 1)) V Q (tentT w (g + 1) (g + 1) (FF (k + 1)) V Q) g c = 1
  --> h6 : (mat (g + 1) (g + 1) (vx (g + 1) V Q i))ᵀ = sgn t i • mat (g + 1) (g + 1) (vx (g + 1) V Q i)
  --> h7 : i < tK t ∧ 1 - ve t i ≤ (1 - 2 * dU (g + 1)) * (1 - 2 * dU (g + 1)) * (1 - te t i)
  --> h8 : ∑ x ∈ range (P * SS w), rc (rb t i + x) + vr t i + 2 * (1 - (1 - 2 * dU (g + 1))) * th t i ^ 2 * (1 + te t i) ≤ vr (3 * g + 2) i
  · exact ⟨I.pos.2.2, h7.2⟩
  --> hn : i < tn t;  I : VecOK w P (g + 1) (g + 1) t V Q i
  --> h5 : ∀ c < P * SS w, L.res w (SS w) UU ZZ (k + 1) (g + 1) t (nn (g + 1)) (dm (g + 1)) (FF (k + 1)) V Q (tentT w (g + 1) (g + 1) (FF (k + 1)) V Q) g c = 1
  --> h6 : (mat (g + 1) (g + 1) (vx (g + 1) V Q i))ᵀ = sgn t i • mat (g + 1) (g + 1) (vx (g + 1) V Q i)
  --> h7 : i < tK t ∧ 1 - ve t i ≤ (1 - 2 * dU (g + 1)) * (1 - 2 * dU (g + 1)) * (1 - te t i)
  --> h8 : ∑ x ∈ range (P * SS w), rc (rb t i + x) + vr t i + 2 * (1 - (1 - 2 * dU (g + 1))) * th t i ^ 2 * (1 + te t i) ≤ vr (3 * g + 2) i
  --> ⊢ resid (had (glab (SS w) (lbl g)) (glab (SS w) (lbl g)) (grown w g (tab (nn g) A)) (grown w g (tab (nn g) A))) (kroneckerMap (fun x1 x2 => x1 * x2) (Um w g (ux g)) (Um w g (ux g)) *ᵥ vecs (g + 1) (g + 1) V Q i) (th t i) ≤ vr (3 * g + 2) i
  have h0 := E.pos.1
  --> h0 : 0 ≤ dU (g + 1)
  refine (E.emb.resid (L := P * SS w) (r := fun c => rc (rb t i + c)) (by linarith) hG (fun p => T.lab_lt p p.2)
    (fun p => mk_lt (S.lab_lt _ p.1.2) p.2.2) I.isBD (by simp [sgn, apply_ite abs]) h6 fun c hc => ?_).trans (le_trans ?_ h8)
  --> c : ℕ;  hc : c < P * SS w
  --> ⊢ Piece (P * SS w) (lbl (g + 1)) (glab (SS w) (lbl g)) (Um w g (ux g)) (grow (SS w) (WW w) (lbl g) (mat g g (tab (nn g) A)) * Um w g (ux g)) ((Um w g (ux g))ᵀ * grow (SS w) (WW w) (lbl g) (mat g g (tab (nn g) A)) * Um w g (ux g)) (mat (g + 1) (g + 1) (vx (g + 1) V Q i)) (sgn t i * th t i) c (rc (rb t i + c))
  · rw [Um_conj]; /-> ⊢ Piece (P * SS w) (lbl (g + 1)) (glab (SS w) (lbl g)) (Um w g (ux g)) … (mat (g + 1) (g + 1) (Fx w g (tab (nn g) A) (ux g))) … (sgn t i * th t i) c (rc (rb t i + c)) -/ exact res_spec S I E B D hc hU hZ hi (h5 c hc)
  · rw [sub_sub_cancel]; gcongr
    --> ⊢ resid (had (lbl (g + 1)) (lbl (g + 1)) ((Um w g (ux g))ᵀ * grow (SS w) (WW w) (lbl g) (mat g g (tab (nn g) A)) * Um w g (ux g)) ((Um w g (ux g))ᵀ * grow (SS w) (WW w) (lbl g) (mat g g (tab (nn g) A)) * Um w g (ux g))) (vv (mat (g + 1) (g + 1) (vx (g + 1) V Q i))) (th t i) ≤ vr t i
    exacts [h1.res i hn h7.1, sub_le_iff_le_add'.1 (abs_le.1 (h1.fam.one hn).1).2]

end
end HC

end

section -- H.Trace

/-! Fourth moments. -/
namespace HC
open Finset Matrix Numerics
noncomputable section
variable {w g n a b c e J : ℕ} {F : ℕ → ℕ} {R : ℕ → ℕ → ℝ}

def Qx (g : ℕ) (R : ℕ → ℕ → ℝ) (p r b : ℕ) : ℝ := ∑ q ∈ range (nn g), ind (lab g q = b) * (R p q * R r q)

def Px (g : ℕ) (R : ℕ → ℕ → ℝ) : Wt := fun a b c e =>
  ∑ p ∈ range (nn g), ind (lab g p = a) * ∑ r ∈ range (nn g), ind (lab g r = b) * (Qx g R p r c * Qx g R p r e)

def Mx (S : ℕ) (W X : Wt) : Wt := fun x y a e => ∑ b ∈ range S, ∑ c ∈ range S, ∑ i ∈ range S,
  W b i x a * W c i y a * ∑ j ∈ range S, X b c i j * (W b j x e * W c j y e)

lemma sum_cy3 {α : Type} [Fintype α] (f : Cy 3 α → ℝ) : ∑ x, f x = ∑ a, ∑ b, ∑ c, ∑ e, f ![a, c, b, e] := by
  simp only [sum_fcons]
  --> ⊢ ∑ x, ∑ x_1, ∑ x_2, ∑ a, ∑ x_3, f (Fin.cons x (Fin.cons x_1 (Fin.cons x_2 (Fin.cons a x_3)))) = ∑ a, ∑ b, ∑ c, ∑ e, f ![a, c, b, e]
  refine sum_congr rfl fun a _ => sum_comm.trans ?_
  --> a : α;  x✝ : a ∈ univ
  --> ⊢ ∑ y, ∑ x, ∑ a_1, ∑ x_1, f (Fin.cons a (Fin.cons x (Fin.cons y (Fin.cons a_1 x_1)))) = ∑ b, ∑ c, ∑ e, f ![a, c, b, e]
  congr! 3; /-> a✝² : x✝² ∈ univ;  a✝¹ : x✝¹ ∈ univ;  a✝ : x✝ ∈ univ  ⊢ ∑ x, f (Fin.cons a (Fin.cons x✝¹ (Fin.cons x✝² (Fin.cons x✝ x)))) = f ![a, x✝¹, x✝², x✝] -/ exact Fintype.sum_subsingleton _ ![]

def Four (S : ℕ) (f : Cy 3 (Fin S) → ℝ) (X : Wt) : Prop := ∀ a b c e, f ![a, c, b, e] = X a b c e

lemma four_phi (S : Shape w 1 g) (h : (mat g g R).IsSymm) (x : Cy 3 (Fin 1)) : Four (SS w) (phi (lbl g) (mat g g R) x) (Px g R) := by
  intro a b c e
  --> a b c e : Fin (SS w)  ⊢ phi (lbl g) (mat g g R) x ![a, c, b, e] = Px g R ↑a ↑b ↑c ↑e
  have h1 (p : Fin (nn g)) : lab g p % SS w = lab g p := Nat.mod_eq_of_lt (by simpa using S.lab_lt p p.2)
  have h2 (p q : Fin (nn g)) : R q p = R p q := h.apply p q
  simp only [phi, sum_cy3, Px, Qx, sum_range, sum_mul_sum]
  simp only [mul_sum, eq_iff_true_of_subsingleton _ x]
  --> ⊢ ∑ x, ∑ x_1, ∑ x_2, ∑ x_3, ind True * (ind ((fun i => Fin.ofNat (SS w) (lbl g (![x, x_2, x_1, x_3] i))) = ![a, c, b, e]) * ∏ i, mat g g R (![x, x_2, x_1, x_3] i) (![x, x_2, x_1, x_3] (i + 1))) = ∑ x, ∑ x_1, ∑ x_2, ∑ i, ind (lab g ↑x = ↑a) * (ind (lab g ↑x_1 = ↑b) * (ind (lab g ↑x_2 = ↑c) * (R ↑x ↑x_2 * R ↑x_1 ↑x_2) * (ind (lab g ↑i = ↑e) * (R ↑x ↑i * R ↑x_1 ↑i))))
  congr! 4 with p _ r _ q _ s
  --> p : Fin (nn g);  a✝³ : p ∈ univ;  r : Fin (nn g);  a✝² : r ∈ univ;  q : Fin (nn g);  a✝¹ : q ∈ univ
  --> s : Fin (nn g);  a✝ : s ∈ univ
  --> ⊢ ind True * (ind ((fun i => Fin.ofNat (SS w) (lbl g (![p, q, r, s] i))) = ![a, c, b, e]) * ∏ i, mat g g R (![p, q, r, s] i) (![p, q, r, s] (i + 1))) = ind (lab g ↑p = ↑a) * (ind (lab g ↑r = ↑b) * (ind (lab g ↑q = ↑c) * (R ↑p ↑q * R ↑r ↑q) * (ind (lab g ↑s = ↑e) * (R ↑p ↑s * R ↑r ↑s))))
  simp [funext_iff, ← prod_ind, Fin.prod_univ_four, Fin.ext_iff, lbl, h1, mat]
  --> ⊢ ind (lab g ↑p = ↑a) * ind (lab g ↑q = ↑c) * ind (lab g ↑r = ↑b) * ind (lab g ↑s = ↑e) * (R ↑p ↑q * R ↑q ↑r * R ↑r ↑s * R ↑s ↑p) = …
  rw [h2 r q, h2 p s]; /-> ⊢ … * (R ↑p ↑q * R ↑r ↑q * R ↑r ↑s * R ↑p ↑s) = … -/ ring

lemma Four.step {S W f X} (F : Four S f X) (H : WSymm S W) : Four S (f ᵥ* ringM S W 3) (Mx S W X) := by
  intro x y a e
  --> x y a e : Fin S  ⊢ (f ᵥ* ringM S W 3) ![x, a, y, e] = Mx S W X ↑x ↑y ↑a ↑e
  simp only [vecMul, dotProduct, sum_cy3, F _ _ _ _, Mx, sum_range, mul_sum]
  --> ⊢ ∑ x_1, ∑ x_2, ∑ x_3, ∑ x_4, X ↑x_1 ↑x_2 ↑x_3 ↑x_4 * ringM S W 3 ![x_1, x_3, x_2, x_4] ![x, a, y, e] = ∑ i, ∑ i_1, ∑ i_2, ∑ i_3, W ↑i ↑i_2 ↑x ↑a * W ↑i_1 ↑i_2 ↑y ↑a * (X ↑i ↑i_1 ↑i_2 ↑i_3 * (W ↑i ↑i_3 ↑x ↑e * W ↑i_1 ↑i_3 ↑y ↑e))
  congr! 4 with b _ c _ i _ j
  --> b : Fin S;  a✝³ : b ∈ univ;  c : Fin S;  a✝² : c ∈ univ;  i : Fin S;  a✝¹ : i ∈ univ;  j : Fin S
  --> a✝ : j ∈ univ
  --> ⊢ X ↑b ↑c ↑i ↑j * ringM S W 3 ![b, i, c, j] ![x, a, y, e] = W ↑b ↑i ↑x ↑a * W ↑c ↑i ↑y ↑a * (X ↑b ↑c ↑i ↑j * (W ↑b ↑j ↑x ↑e * W ↑c ↑j ↑y ↑e))
  simp [ringM, Fin.prod_univ_four]
  --> ⊢ X ↑b ↑c ↑i ↑j * (W ↑b ↑i ↑x ↑a * W ↑i ↑c ↑a ↑y * W ↑c ↑j ↑y ↑e * W ↑j ↑b ↑e ↑x) = …
  rw [H.flip i c, H.flip j b]; /-> ⊢ X ↑b ↑c ↑i ↑j * (W ↑b ↑i ↑x ↑a * W ↑c ↑i ↑y ↑a * W ↑c ↑j ↑y ↑e * W ↑b ↑j ↑x ↑e) = … -/ ring

lemma Four.dot {S f X} (F : Four S f X) : f ⬝ᵥ f = ∑ a ∈ range S, ∑ b ∈ range S, ∑ c ∈ range S, ∑ e ∈ range S, X a b c e ^ 2 := by
  simp only [dotProduct, sum_cy3, F _ _ _ _, sum_range, sq]

def Ub (X x : ℝ) : Prop := 0 ≤ X ∧ (X < 100 → x ≤ X)

lemma Ub.sum {X x : ℕ → ℝ} (H : ∀ i < n, Ub (X i) (x i)) : Ub (∑ i ∈ range n, X i) (∑ i ∈ range n, x i) :=
  have h (i hi) := (H i (mem_range.1 hi)).1
  ⟨sum_nonneg h, fun h1 => sum_le_sum fun i hi => (H i (mem_range.1 hi)).2 ((single_le_sum h hi).trans_lt h1)⟩

lemma Ub.le {X x y} (h1 : X ≤ y) (h2 : y < 100) (H : Ub X x) : x ≤ y := (H.2 (h1.trans_lt h2)).trans h1

lemma Ap.sqr {x ε} (H : Ap a x ε) : Ub (sqr a ε) (x ^ 2) := by
  rw [Numerics.sqr]; split_ifs with h
  --> h : a ≤ 2305843009213693952  ⊢ Ub ((|fx a| + ε) ^ 2) (x ^ 2)
  exacts [⟨sq_nonneg _, fun _ => sq_near (H h)⟩, by simp [Ub]]

lemma esum_nn {ε} (h : 0 ≤ ε) : 0 ≤ esum n ε := by rw [esum, uu_eq]; /-> ⊢ 0 ≤ ↑n * ε + 128 * (1 / 1152921504606846976) * ↑n -/ positivity

lemma ephi_nn : 0 ≤ ephi g := esum_nn (edot_nn (edot_nn le_rfl le_rfl) (edot_nn le_rfl le_rfl))

lemma PH_ap (S : Shape w 1 g) (C : Close w g F (tab (nn g) F)) (ha : a < SS w) (hb : b < SS w) (hc : c < SS w) (he : e < SS w) :
    Ap (L.PH w (SS w) g (nn g) (L.slow (L.QT w (SS w) g (nn g) (L.slow F F)) (L.QT w (SS w) g (nn g) (L.slow F F)))
      (((a * SS w + b) * SS w + c) * SS w + e)) (Px g (tab (nn g) F) a b c e) (ephi g) := by
  have h0 {a} (h : a < SS w) : a < 1 * SS w := by omega
  have h1 := edot_nn (m := dm g) le_rfl le_rfl
  --> h1 : 0 ≤ edot (dm g) 0 0
  simp only [L.PH, mk_div he, mk_mod he, mk_div hc, mk_mod hc, mk_div hb, mk_mod hb, Px, S.sum (h0 ha), S.sum (h0 hb)]
  --> ⊢ Ap (if (ad w a c = 1 ∧ ad w b c = 1) ∧ ad w a e = 1 ∧ ad w b e = 1 then fin (∑ x ∈ range (chi g a), cut (L.slow … … (((off g a + x) * SS w + c) * nn g + off g b) (((off g a + x) * SS w + e) * nn g + off g b) (chi g b))) (chi g a) else 1152921504606846976) (∑ j ∈ range (chi g a), ∑ j_1 ∈ range (chi g b), Qx g (tab (nn g) F) (off g a + j) (off g b + j_1) c * Qx g (tab (nn g) F) (off g a + j) (off g b + j_1) e) (ephi g)
  refine ap_ite (fun _ => ap_esum (fun j hj => ap_edot (fun k hk => ?_) (S.le_dm b (h0 hb)) h1 h1) (S.le_dm a (h0 ha)) (edot_nn h1 h1))
    fun h => ap_zero (sum_eq_zero fun j hj => sum_eq_zero fun k hk => ?_) ephi_nn
  --> x✝ : (ad w a c = 1 ∧ ad w b c = 1) ∧ ad w a e = 1 ∧ ad w b e = 1;  j : ℕ;  hj : j < chi g a;  k : ℕ
  --> hk : k < chi g b
  --> ⊢ Ap (L.QT w (SS w) g (nn g) (L.slow F F) (((off g a + j) * SS w + c) * nn g + off g b + k)) (Qx g (tab (nn g) F) (off g a + j) (off g b + k) c) (edot (dm g) 0 0) ∧ Ap (L.QT w (SS w) g (nn g) (L.slow F F) (((off g a + j) * SS w + e) * nn g + off g b + k)) (Qx g (tab (nn g) F) (off g a + j) (off g b + k) e) (edot (dm g) 0 0)
  · have hr := (S.blk (h0 hb) hk).1
    --> hr : off g b + k < nn g
    simp only [L.QT, add_assoc, mk_div hr, mk_mod hr, mk_div he, mk_mod he, mk_div hc, mk_mod hc, Qx, S.sum (h0 hc), S.sum (h0 he)]
    constructor <;> exact ap_if fun _ => ap_edot (fun i _ => by simp only [add_assoc, tab, ap_self, and_self])
      (S.le_dm _ (by omega)) le_rfl le_rfl
  --> h : ¬((ad w a c = 1 ∧ ad w b c = 1) ∧ ad w a e = 1 ∧ ad w b e = 1);  j : ℕ;  hj : j ∈ range (chi g a)
  --> k : ℕ;  hk : k ∈ range (chi g b)
  --> ⊢ Qx g (tab (nn g) F) (off g a + j) (off g b + k) c * Qx g (tab (nn g) F) (off g a + j) (off g b + k) e = 0
  have h2 {c} (h : Qx g (tab (nn g) F) (off g a + j) (off g b + k) c ≠ 0) : ad w a c = 1 ∧ ad w b c = 1 := by
    obtain ⟨q, hq, h⟩ := exists_ne_zero_of_sum_ne_zero h
    --> q : ℕ;  hq : q ∈ range (nn g)
    --> h : ind (lab g q = c) * (tab (nn g) F (off g a + j) q * tab (nn g) F (off g b + k) q) ≠ 0
    simp [ind_eq] at h hq hj hk
    --> h : lab g q = c ∧ ¬tab (nn g) F (off g a + j) q = 0 ∧ ¬tab (nn g) F (off g b + k) q = 0
    --> hq : q < nn g;  hj : j < chi g a;  hk : k < chi g b
    have x := S.blk (h0 ha) hj
    --> x : off g a + j < nn g ∧ lab g (off g a + j) = a
    have y := S.blk (h0 hb) hk
    --> y : off g b + k < nn g ∧ lab g (off g b + k) = b
    simpa [h, x.2, y.2] using And.intro (C.zero _ x.1 q hq) (C.zero _ y.1 q hq)
  by_contra e
  --> he : e✝ < SS w;  h : ¬((ad w a c = 1 ∧ ad w b c = 1) ∧ ad w a e✝ = 1 ∧ ad w b e✝ = 1)
  --> e : ¬Qx g (tab (nn g) F) (off g a + j) (off g b + k) c * Qx g (tab (nn g) F) (off g a + j) (off g b + k) e✝ = 0
  --> ⊢ False
  exact h ⟨h2 (left_ne_zero_of_mul e), h2 (right_ne_zero_of_mul e)⟩

lemma sum_dm (f : ℕ → ℕ → ℝ) : ∑ i ∈ range (a * n), f (i / n) (i % n) = ∑ i ∈ range a, ∑ j ∈ range n, f i j := by
  induction a with
  | zero => simp
  | succ a ih =>
    rw [add_one_mul, sum_range_add, ih, sum_range_succ]
    exact congrArg _ (sum_congr rfl fun j hj => by rw [mk_div (mem_range.1 hj), mk_mod (mem_range.1 hj)])

def chan (w g : ℕ) (R : ℕ → ℕ → ℝ) : ℕ → ℕ → ℝ
  | 0 => sv (had (lbl g) (lbl g) (mat g g R) (mat g g R))
  | 1 => sv (had (lbl g) (glab (SS w) (lbl g)) (mat g g R) (grown w g R))
  | _ => sv (had (glab (SS w) (lbl g)) (glab (SS w) (lbl g)) (grown w g R) (grown w g R))

lemma trace_spec (S : Shape w 1 g) (C : Close w g F (tab (nn g) F)) (H : L.trace J w (SS w) g (nn g) F 0 = 1) :
    mom (chan w g (tab (nn g) F) 0) 1 ≤ tr0 J ∧ (jx J ≠ 0 → mom (chan w g (tab (nn g) F) 2) 1 ≤ tr1 J) := by
  simp only [L.trace, ok_iff, sum_dm] at H
  obtain ⟨h1, h2, h3, -⟩ := H
  --> h1 : tr0 J < 100 ∧ tr1 J < 100
  --> h2 : ∑ a ∈ range (SS w), ∑ b ∈ range (SS w), ∑ c ∈ range (SS w), ∑ e ∈ range (SS w), sqr (L.PH w (SS w) g (nn g) (L.slow (L.QT w (SS w) g (nn g) (L.slow F F)) (L.QT w (SS w) g (nn g) (L.slow F F))) (((a * SS w + b) * SS w + c) * SS w + e)) (ephi g) ≤ tr0 J
  --> h3 : jx J = 0 ∨ ∑ i ∈ range (SS w), ∑ j ∈ range (SS w), L.trx w (SS w) g (L.PH w (SS w) g (nn g) (L.slow (L.QT w (SS w) g (nn g) (L.slow F F)) (L.QT w (SS w) g (nn g) (L.slow F F)))) i j ≤ tr1 J
  have hG := grow_symm (l := lbl g) S.net.symm C.symm
  --> hG : (grow (SS w) (WW w) (lbl g) (mat g g (tab (nn g) F))).IsSymm
  have l1 (p) : lbl g p / SS w < 1 := divS (S.lab_lt p p.2)
  have l2 (p) : glab (SS w) (lbl g) p / SS w < 1 := by rw [glab_div]; /-> ⊢ lbl g p.1 / SS w < 1 -/ exact l1 _
  simp only [chan, mom_had C.symm C.symm l1 l1, mom_had hG hG l2 l2, Fintype.sum_unique, phi_grow]
  --> ⊢ phi (lbl g) (mat g g (tab (nn g) F)) default ⬝ᵥ phi (lbl g) (mat g g (tab (nn g) F)) default ≤ tr0 J ∧ (jx J ≠ 0 → phi (lbl g) (mat g g (tab (nn g) F)) default ᵥ* ringM (SS w) (WW w) (2 * 1 + 1) ⬝ᵥ phi (lbl g) (mat g g (tab (nn g) F)) default ᵥ* ringM (SS w) (WW w) (2 * 1 + 1) ≤ tr1 J)
  refine ⟨(four_phi S C.symm _).dot.trans_le (Ub.le h2 h1.1 ?_),
    fun h => ((four_phi S C.symm _).step S.net.symm).dot.trans_le (Ub.le (h3.resolve_left h) h1.2 ?_)⟩ <;>
    refine .sum fun x hx => .sum fun y hy => .sum fun a ha => .sum fun e he => Ap.sqr ?_
  --> x : ℕ;  hx : x < SS w;  y : ℕ;  hy : y < SS w;  a : ℕ;  ha : a < SS w;  e : ℕ;  he : e < SS w
  --> ⊢ Ap (L.PH w (SS w) g (nn g) (L.slow (L.QT w (SS w) g (nn g) (L.slow F F)) (L.QT w (SS w) g (nn g) (L.slow F F))) (((x * SS w + y) * SS w + a) * SS w + e)) (Px g (tab (nn g) F) x y a e) (ephi g)
  · exact PH_ap S C hx hy ha he
  --> h : jx J ≠ 0;  x : ℕ;  hx : x < SS w;  y : ℕ;  hy : y < SS w;  a : ℕ;  ha : a < SS w;  e : ℕ
  --> he : e < SS w
  --> ⊢ Ap (L.MM (SS w) (L.slow (L.RR w (SS w) x y) (L.NN (SS w) (L.slow (L.PH w (SS w) g (nn g) (L.slow (L.QT w (SS w) g (nn g) (L.slow F F)) (L.QT w (SS w) g (nn g) (L.slow F F)))) (L.RR w (SS w) x y)))) a e) (Mx (SS w) (WW w) (Px g (tab (nn g) F)) x y a e) (esum (SS w) (esum (SS w) (edot (SS w) (2 * uu) (edot (SS w) (ephi g) (2 * uu)))))
  have p1 : 0 ≤ 2 * uu := by linarith [uu_pos]
  have p2 := edot_nn (m := SS w) (ephi_nn (g := g)) p1
  --> p2 : 0 ≤ edot (SS w) (ephi g) (2 * uu)
  have p3 := edot_nn (m := SS w) p1 p2
  --> p3 : 0 ≤ edot (SS w) (2 * uu) (edot (SS w) (ephi g) (2 * uu))
  refine ap_esum (fun b hb => ap_esum (fun c hc => ?_) le_rfl p3) le_rfl (esum_nn p3)
  --> b : ℕ;  hb : b < SS w;  c : ℕ;  hc : c < SS w
  --> ⊢ Ap (L.slow (L.RR w (SS w) x y) … (((a * SS w + b) * SS w + c) * SS w) (((e * SS w + b) * SS w + c) * SS w) (SS w)) (∑ i ∈ range (SS w), WW w b i x a * WW w c i y a * ∑ j ∈ range (SS w), Px g (tab (nn g) F) b c i j * (WW w b j x e * WW w c j y e)) …
  have h4 {a i} (hi : i < SS w) : Ap (L.RR w (SS w) x y (((a * SS w + b) * SS w + c) * SS w + i)) (WW w b i x a * WW w c i y a) (2 * uu) := by
    simp only [L.RR, mk_div hi, mk_mod hi, mk_div hc, mk_mod hc, mk_div hb, mk_mod hb]; /-> ⊢ Ap (mul1 (wn w b i x a) (wn w c i y a)) (WW w b i x a * WW w c i y a) (2 * uu) -/ exact ap_mul1
  refine ap_edot (fun i hi => ⟨h4 hi, ?_⟩) le_rfl p1 p2
  --> i : ℕ;  hi : i < SS w
  --> ⊢ Ap (L.NN (SS w) … (((e * SS w + b) * SS w + c) * SS w + i)) (∑ j ∈ range (SS w), …) (edot (SS w) (ephi g) (2 * uu))
  simp only [L.NN, mk_div hi, mk_mod hi, mk_div hc, mk_mod hc, mk_div hb, mk_mod hb]
  --> ⊢ Ap (L.slow … (L.RR w (SS w) x y) (((b * SS w + c) * SS w + i) * SS w) (((e * SS w + b) * SS w + c) * SS w) (SS w)) … (edot (SS w) (ephi g) (2 * uu))
  exact ap_edot (fun j hj => ⟨PH_ap S C hb hc hi hj, h4 hj⟩) le_rfl ephi_nn p1

end
end HC

end

section -- H.Job


/-! What a job proves. -/
namespace HC
open Finset Matrix Numerics
noncomputable section
variable {w P g J k t : ℕ}

def tower (w g : ℕ) : ℕ → ℕ → ℕ
  | 0 => L.F0 g (nn g)
  | k + 1 => nextF w (g + k) (tower w g k)

lemma job_unroll (H : L.job J = 1) : ∃ FF UU ZZ, jn J ≤ 12 ∧ (∀ k < 12, UU (k + 1) = L.U (16 * J + k) (nn (16 * J + k)) ∧
      ZZ (k + 1) = nextZ (jw J) (16 * J + k) (FF k) ∧ FF (k + 1) = nextF (jw J) (16 * J + k) (FF k)) ∧
    (∀ k ≤ jn J, L.level J (16 * J) (L.test (jw J) (SS (jw J)) (16 * J) FF UU ZZ) (L.lev J (jw J) (SS (jw J)) (16 * J) FF) (L.iso (16 * J) UU) k = 1) ∧
    (jc J ≠ 0 ∨ L.trace J (jw J) (SS (jw J)) (16 * J) (nn (16 * J)) (FF 0) 0 = 1) := by
  simp only [L.job, ok_iff, ← nextZ.eq_1, ← nextF.eq_1] at H
  obtain ⟨h1, h2, h3, -⟩ := H
  --> h1 : jn J ≤ 12
  --> h3 : jc J ≠ 0 ∨ L.trace J (jw J) (SS (jw J)) (16 * J) (nn (16 * J)) (L.F0 (16 * J) (nn (16 * J))) 0 = 1
  have h4 (k) (hk : k ≤ jn J) := (h2 (k / 4) (by omega) (k % 4) (by omega)).resolve_left (by omega)
  simp only [Nat.div_add_mod] at h4
  have e1 (f : ℕ → ℕ → ℕ) (k) (hk : k ≤ 12) : L.FF (f 0) (f 1) (f 2) (f 3) (f 4) (f 5) (f 6) (f 7) (f 8) (f 9) (f 10) (f 11) (f 12) k = f k := by
    interval_cases k <;> rfl
  have e2 (f : ℕ → ℕ → ℕ) (k) (hk : k < 12) : L.UU (f 0) (f 1) (f 2) (f 3) (f 4) (f 5) (f 6) (f 7) (f 8) (f 9) (f 10) (f 11) (k + 1) = f k := by
    interval_cases k <;> rfl
  clear h2
  generalize 16 * J = g at *
  --> g : ℕ;  h3 : jc J ≠ 0 ∨ L.trace J (jw J) (SS (jw J)) g (nn g) (L.F0 g (nn g)) 0 = 1
  --> ⊢ ∃ FF UU ZZ, jn J ≤ 12 ∧ (∀ k < 12, UU (k + 1) = L.U (g + k) (nn (g + k)) ∧ ZZ (k + 1) = nextZ (jw J) (g + k) (FF k) ∧ FF (k + 1) = nextF (jw J) (g + k) (FF k)) ∧ (∀ k ≤ jn J, L.level J g (L.test (jw J) (SS (jw J)) g FF UU ZZ) (L.lev J (jw J) (SS (jw J)) g FF) (L.iso g UU) k = 1) ∧ (jc J ≠ 0 ∨ L.trace J (jw J) (SS (jw J)) g (nn g) (FF 0) 0 = 1)
  have a := e1 (tower (jw J) g)
  --> a : ∀ k ≤ 12, L.FF (tower (jw J) g 0) (tower (jw J) g 1) (tower (jw J) g 2) (tower (jw J) g 3) (tower (jw J) g 4) (tower (jw J) g 5) (tower (jw J) g 6) (tower (jw J) g 7) (tower (jw J) g 8) (tower (jw J) g 9) (tower (jw J) g 10) (tower (jw J) g 11) (tower (jw J) g 12) k = tower (jw J) g k
  have b := e2 fun k => L.U (g + k) (nn (g + k))
  --> b : ∀ k < 12, L.UU (L.U (g + 0) (nn (g + 0))) (L.U (g + 1) (nn (g + 1))) (L.U (g + 2) (nn (g + 2))) (L.U (g + 3) (nn (g + 3))) (L.U (g + 4) (nn (g + 4))) (L.U (g + 5) (nn (g + 5))) (L.U (g + 6) (nn (g + 6))) (L.U (g + 7) (nn (g + 7))) (L.U (g + 8) (nn (g + 8))) (L.U (g + 9) (nn (g + 9))) (L.U (g + 10) (nn (g + 10))) (L.U (g + 11) (nn (g + 11))) (k + 1) = L.U (g + k) (nn (g + k))
  have c := e2 fun k => nextZ (jw J) (g + k) (tower (jw J) g k)
  simp only [tower, add_zero, add_assoc, Nat.reduceAdd, show L.ZZ = L.UU from rfl] at a b c h4
  --> b : ∀ k < 12, L.UU (L.U g (nn g)) (L.U (g + 1) (nn (g + 1))) (L.U (g + 2) (nn (g + 2))) (L.U (g + 3) (nn (g + 3))) (L.U (g + 4) (nn (g + 4))) (L.U (g + 5) (nn (g + 5))) (L.U (g + 6) (nn (g + 6))) (L.U (g + 7) (nn (g + 7))) (L.U (g + 8) (nn (g + 8))) (L.U (g + 9) (nn (g + 9))) (L.U (g + 10) (nn (g + 10))) (L.U (g + 11) (nn (g + 11))) (k + 1) = L.U (g + k) (nn (g + k))
  refine ⟨_, _, _, h1, ?_, h4, ?_⟩
  · intro k hk
    --> k : ℕ;  hk : k < 12  ⊢ (long)
    rw [a k hk.le, a (k + 1) hk, b k hk, c k hk, tower]; /-> ⊢ L.U (g + k) (nn (g + k)) = L.U (g + k) (nn (g + k)) ∧ nextZ (jw J) (g + k) (tower (jw J) g k) = nextZ (jw J) (g + k) (tower (jw J) g k) ∧ nextF (jw J) (g + k) (tower (jw J) g k) = nextF (jw J) (g + k) (tower (jw J) g k) -/ simp only [and_self]
  · rwa [a 0 (by simp), tower]

def View (t : ℕ) (s : ℕ → ℝ) : Prop := Lo s (tn (ts t)) (th (ts t)) (ve (ts t)) ∧
  (t % 3 ≠ 1 → tK t ≤ tn (ts t) → Hi s (tK t) (th (ts t)) (ve (ts t)) (vr t))

lemma TestOK.lo {ι : Type} [Fintype ι] {M : Matrix ι ι ℝ} {v} {s : ℕ → ℝ} (T : TestOK t M v) (h : ∀ k, sv M k ≤ s k) :
    Lo s (tn t) (th t) (ve t) := (T.fam.weaken T.le_ve).lo T.symm h

structure JobOK (J : ℕ) (c : ℕ → ℕ → ℕ → ℝ) : Prop where
  view : ∀ k, ∀ j < 3, k + (j + 1) / 2 ≤ jn J → View (3 * (16 * J + k) + j) (c k j)
  trial : jc J = 0 → ∀ k ≤ jn J, ∀ n, Trial 1 (ring (jw J) n) (mom (c k 0) n) (mom (c k 1) n) (mom (c k 2) n)
  link : ∀ k < jn J, 0 ≤ eta (16 * J + k + 1) ∧ (∀ i, c (k + 1) 0 i ≤ c k 2 i + eta (16 * J + k + 1)) ∧
    ∀ i, nn (16 * J + k + 1) * nn (16 * J + k + 1) ≤ i → c (k + 1) 0 i = 0
  trace : jc J = 0 → mom (c 0 0) 1 ≤ tr0 J ∧ (jx J ≠ 0 → mom (c 0 2) 1 ≤ tr1 J)
  chain : jc J ≠ 0 → c 0 0 = ring (jw J) 0 ∧ c 0 2 = ring (jw J) 1 ∧ ∀ k ≤ jn J, ∀ i, c k 0 i ≤ ring (jw J) k i + eta (16 * J + k)

lemma job_spec (S : ∀ k < 16, k ≤ jn J → Shape (jw J) (if jc J = 0 then 1 else SS (jw J)) (16 * J + k)) (H : L.job J = 1) :
    ∃ R : ℕ → ℕ → ℕ → ℝ, JobOK J fun k => chan (jw J) (16 * J + k) (R k) := by
  obtain ⟨FF, UU, ZZ, h1, h2, h3, h4⟩ := job_unroll H
  --> FF UU ZZ : ℕ → ℕ → ℕ;  h1 : jn J ≤ 12
  --> h2 : ∀ k < 12, UU (k + 1) = L.U (16 * J + k) (nn (16 * J + k)) ∧ ZZ (k + 1) = nextZ (jw J) (16 * J + k) (FF k) ∧ FF (k + 1) = nextF (jw J) (16 * J + k) (FF k)
  --> h3 : ∀ k ≤ jn J, L.level J (16 * J) (L.test (jw J) (SS (jw J)) (16 * J) FF UU ZZ) (L.lev J (jw J) (SS (jw J)) (16 * J) FF) (L.iso (16 * J) UU) k = 1
  --> h4 : jc J ≠ 0 ∨ L.trace J (jw J) (SS (jw J)) (16 * J) (nn (16 * J)) (FF 0) 0 = 1
  replace S (k) (hk : k ≤ jn J) := S k (by omega) hk
  --> S : ∀ k ≤ jn J, Shape (jw J) (if jc J = 0 then 1 else SS (jw J)) (16 * J + k)
  replace h2 (k) (hk : k < jn J) := h2 k (by omega)
  --> h2 : ∀ k < jn J, …
  simp only [L.level, ok_iff] at h3
  --> h3 : ∀ k ≤ jn J, L.lev J (jw J) (SS (jw J)) (16 * J) FF k = 1 ∧ (tn (3 * (16 * J + k)) = 0 ∨ L.test (jw J) (SS (jw J)) (16 * J) FF UU ZZ k k = 1) ∧ (k = jn J ∨ L.iso (16 * J) UU k = 1 ∧ (tn (3 * (16 * J + k) + 1) = 0 ∨ L.test (jw J) (SS (jw J)) (16 * J) FF UU ZZ k (k + 1) = 1)) ∧ True
  have V (k hk) := (lev_spec (S k hk) (h3 k hk).1).1
  --> V : ∀ k ≤ jn J, LevOK (jw J) (16 * J + k) (FF k)
  have h5 (k) (hk : k < jn J) := (h3 k hk.le).2.2.1.resolve_left hk.ne
  --> h5 : ∀ k < jn J, L.iso (16 * J) UU k = 1 ∧ (tn (3 * (16 * J + k) + 1) = 0 ∨ L.test (jw J) (SS (jw J)) (16 * J) FF UU ZZ k (k + 1) = 1)
  have E (k) (hk : k < jn J) := iso_spec (S k hk.le) (S (k + 1) hk) (h2 k hk).1 (h5 k hk).1
  --> E : ∀ k < jn J, ErrOK (jw J) (if jc J = 0 then 1 else SS (jw J)) (16 * J + k)
  let R (k) := tab (nn (16 * J + k)) (FF k)
  let X (k) := Fx (jw J) (16 * J + k) (R k) (ux (16 * J + k))
  have D (k) (hk : k < jn J) : Close (jw J) (16 * J + k + 1) (FF (k + 1)) (X k) := by
    have := (V (k + 1) hk).1
    --> this : Close (jw J) (16 * J + (k + 1)) (FF (k + 1)) (tab (nn (16 * J + (k + 1))) (FF (k + 1)))
    rw [(h2 k hk).2.2] at this ⊢
    --> this : Close (jw J) (16 * J + (k + 1)) (nextF (jw J) (16 * J + k) (FF k)) (tab (nn (16 * J + (k + 1))) (nextF (jw J) (16 * J + k) (FF k)))
    --> ⊢ Close (jw J) (16 * J + k + 1) (nextF (jw J) (16 * J + k) (FF k)) (X k)
    exact nextF_close (S k hk.le) (S (k + 1) hk) (E k hk) (V k hk.le).1 this
  have C (k) (hk : k < jn J) : Comp (lbl (16 * J + k + 1)) (mat _ _ (X k)) (glab (SS (jw J)) (lbl _)) (grown (jw J) (16 * J + k) (R k)) :=
    ⟨_, _, (E k hk).emb, Um_conj.symm⟩
  --> C : ∀ k < jn J, Comp (lbl (16 * J + k + 1)) (mat (16 * J + k + 1) (16 * J + k + 1) (X k)) (glab (SS (jw J)) (lbl (16 * J + k))) (grown (jw J) (16 * J + k) (R k))
  have N := (S 0 (by simp)).net
  --> N : NetOK (jw J)
  have G (k hk) := grow_symm (l := lbl _) N.symm (V k hk).symm
  --> G : ∀ k ≤ jn J, (grow (SS (jw J)) (WW (jw J)) (lbl (16 * J + k)) (mat (16 * J + k) (16 * J + k) (tab (nn (16 * J + k)) (FF k)))).IsSymm
  refine ⟨R, fun k j hj hk => ?_, fun hJ k hk => ?_, fun k hk => ?_, fun hJ => ?_, fun hJ => ?_⟩
  --> k j : ℕ;  hj : j < 3;  hk : k + (j + 1) / 2 ≤ jn J
  --> ⊢ View (3 * (16 * J + k) + j) (chan (jw J) (16 * J + k) (R k) j)
  · rw [View, ts, show (3 * (16 * J + k) + j) % 3 = j by omega]
    --> ⊢ Lo (chan (jw J) (16 * J + k) (R k) j) (tn (3 * (16 * J + k) + j + j / 2)) (th (3 * (16 * J + k) + j + j / 2)) (ve (3 * (16 * J + k) + j + j / 2)) ∧ (j ≠ 1 → tK (3 * (16 * J + k) + j) ≤ tn (3 * (16 * J + k) + j + j / 2) → Hi (chan (jw J) (16 * J + k) (R k) j) (tK (3 * (16 * J + k) + j)) (th (3 * (16 * J + k) + j + j / 2)) (ve (3 * (16 * J + k) + j + j / 2)) (vr (3 * (16 * J + k) + j)))
    interval_cases j
    --> hj : 0 < 3;  hk : k + (0 + 1) / 2 ≤ jn J
    --> ⊢ Lo (chan (jw J) (16 * J + k) (R k) 0) (tn (3 * (16 * J + k) + 0 + 0 / 2)) (th (3 * (16 * J + k) + 0 + 0 / 2)) (ve (3 * (16 * J + k) + 0 + 0 / 2)) ∧ (0 ≠ 1 → tK (3 * (16 * J + k) + 0) ≤ tn (3 * (16 * J + k) + 0 + 0 / 2) → Hi (chan (jw J) (16 * J + k) (R k) 0) (tK (3 * (16 * J + k) + 0)) (th (3 * (16 * J + k) + 0 + 0 / 2)) (ve (3 * (16 * J + k) + 0 + 0 / 2)) (vr (3 * (16 * J + k) + 0)))
    · obtain ⟨_, _, T, -⟩ := test_spec (S k hk) (S k hk) rfl rfl (by ring) (h3 k hk).2.1
      --> w✝¹ w✝ : ℕ → ℕ
      --> T : ∀ {F G : ℕ → ℕ → ℝ}, Close (jw J) (16 * J + k) (FF k) F → Close (jw J) (16 * J + k) (FF k) G → TestOK (3 * (16 * J + k)) (hadM (16 * J + k) (16 * J + k) F G) (vecs (16 * J + k) (16 * J + k) w✝¹ w✝)
      replace T := T (V k hk).1 (V k hk).1
      --> T : TestOK (3 * (16 * J + k)) (hadM (16 * J + k) (16 * J + k) (tab (nn (16 * J + k)) (FF k)) (tab (nn (16 * J + k)) (FF k))) …
      exact ⟨T.lo fun _ => le_rfl, fun _ h => ⟨_, _, _, _, T.symm, rfl, (T.fam.weaken T.le_ve).mono h, fun i hi => T.res i (hi.trans_le h) hi⟩⟩
    --> hj : 1 < 3;  hk : k + (1 + 1) / 2 ≤ jn J
    --> ⊢ Lo (chan (jw J) (16 * J + k) (R k) 1) (tn (3 * (16 * J + k) + 1 + 1 / 2)) (th (3 * (16 * J + k) + 1 + 1 / 2)) (ve (3 * (16 * J + k) + 1 + 1 / 2)) ∧ (1 ≠ 1 → tK (3 * (16 * J + k) + 1) ≤ tn (3 * (16 * J + k) + 1 + 1 / 2) → Hi (chan (jw J) (16 * J + k) (R k) 1) (tK (3 * (16 * J + k) + 1)) (th (3 * (16 * J + k) + 1 + 1 / 2)) (ve (3 * (16 * J + k) + 1 + 1 / 2)) (vr (3 * (16 * J + k) + 1)))
    · replace hk : k < jn J := hk
      obtain ⟨_, _, T, -⟩ := test_spec (S k hk.le) (S (k + 1) hk) rfl rfl (by ring) (h5 k hk).2
      --> w✝¹ w✝ : ℕ → ℕ
      --> T : ∀ {F G : ℕ → ℕ → ℝ}, Close (jw J) (16 * J + k) (FF k) F → Close (jw J) (16 * J + (k + 1)) (FF (k + 1)) G → TestOK (3 * (16 * J + k) + 1) (hadM (16 * J + k) (16 * J + (k + 1)) F G) (vecs (16 * J + k) (16 * J + (k + 1)) w✝¹ w✝)
      exact ⟨(T (V k hk.le).1 (D k hk)).lo (Comp.refl.sv_le (C k hk) (V k hk.le).symm (G k hk.le)), by simp⟩
    --> hj : 2 < 3;  hk : k + (2 + 1) / 2 ≤ jn J
    --> ⊢ Lo (chan (jw J) (16 * J + k) (R k) 2) (tn (3 * (16 * J + k) + 2 + 2 / 2)) (th (3 * (16 * J + k) + 2 + 2 / 2)) (ve (3 * (16 * J + k) + 2 + 2 / 2)) ∧ (2 ≠ 1 → tK (3 * (16 * J + k) + 2) ≤ tn (3 * (16 * J + k) + 2 + 2 / 2) → Hi (chan (jw J) (16 * J + k) (R k) 2) (tK (3 * (16 * J + k) + 2)) (th (3 * (16 * J + k) + 2 + 2 / 2)) (ve (3 * (16 * J + k) + 2 + 2 / 2)) (vr (3 * (16 * J + k) + 2)))
    · replace hk : k < jn J := hk
      obtain ⟨_, _, T, -⟩ := test_spec (S (k + 1) hk) (S (k + 1) hk) rfl rfl (by ring) (h3 (k + 1) hk).2.1
      --> w✝¹ w✝ : ℕ → ℕ
      --> T : ∀ {F G : ℕ → ℕ → ℝ}, Close (jw J) (16 * J + (k + 1)) (FF (k + 1)) F → Close (jw J) (16 * J + (k + 1)) (FF (k + 1)) G → TestOK (3 * (16 * J + (k + 1))) (hadM (16 * J + (k + 1)) (16 * J + (k + 1)) F G) (vecs (16 * J + (k + 1)) (16 * J + (k + 1)) w✝¹ w✝)
      rw [show 3 * (16 * J + k) + 2 + 2 / 2 = 3 * (16 * J + k + 1) by omega]
      --> ⊢ Lo (chan (jw J) (16 * J + k) (R k) 2) (tn (3 * (16 * J + k + 1))) (th (3 * (16 * J + k + 1))) (ve (3 * (16 * J + k + 1))) ∧ (2 ≠ 1 → tK (3 * (16 * J + k) + 2) ≤ tn (3 * (16 * J + k + 1)) → Hi (chan (jw J) (16 * J + k) (R k) 2) (tK (3 * (16 * J + k) + 2)) (th (3 * (16 * J + k + 1))) (ve (3 * (16 * J + k + 1))) (vr (3 * (16 * J + k) + 2)))
      exact ⟨(T (D k hk) (D k hk)).lo ((C k hk).sv_le (C k hk) (G k hk.le) (G k hk.le)), fun _ h =>
        test_hi (S k hk.le) (S (k + 1) hk) (E k hk) (V k hk.le).1 (D k hk) rfl (h2 k hk).1 (h2 k hk).2.1 h (h3 (k + 1) hk).2.1⟩
  --> hJ : jc J = 0;  k : ℕ;  hk : k ≤ jn J
  --> ⊢ ∀ (n : ℕ), Trial 1 (ring (jw J) n) (mom (chan (jw J) (16 * J + k) (R k) 0) n) (mom (chan (jw J) (16 * J + k) (R k) 1) n) (mom (chan (jw J) (16 * J + k) (R k) 2) n)
  · rw [if_pos hJ] at S
    --> S : ∀ k ≤ jn J, Shape (jw J) 1 (16 * J + k)
    exact trial_chan N.symm (V k hk).symm fun p => divS ((S k hk).lab_lt p p.2)
  --> k : ℕ;  hk : k < jn J
  --> ⊢ 0 ≤ eta (16 * J + k + 1) ∧ (∀ (i : ℕ), chan (jw J) (16 * J + (k + 1)) (R (k + 1)) 0 i ≤ chan (jw J) (16 * J + k) (R k) 2 i + eta (16 * J + k + 1)) ∧ ∀ (i : ℕ), nn (16 * J + k + 1) * nn (16 * J + k + 1) ≤ i → chan (jw J) (16 * J + (k + 1)) (R (k + 1)) 0 i = 0
  · obtain ⟨a, b, c⟩ := (V (k + 1) hk).le_eta
    --> a : 0 ≤ fr (16 * J + (k + 1));  b : 0 ≤ ph (16 * J + (k + 1))
    --> c : ph (16 * J + (k + 1)) * (2 * fr (16 * J + (k + 1)) + ph (16 * J + (k + 1))) ≤ eta (16 * J + (k + 1))
    refine ⟨le_trans (by positivity) c, fun i => (had_near (V (k + 1) hk).symm (D k hk).symm (V (k + 1) hk).le_fr ?_ i).trans
      (add_le_add ((C k hk).sv_le (C k hk) (G k hk.le) (G k hk.le) i) c),
      fun i hi => sv_zero (had_symm (V (k + 1) hk).symm (V (k + 1) hk).symm) (by simpa [add_assoc] using hi)⟩
    --> i : ℕ
    --> ⊢ fro (mat (16 * J + k + 1) (16 * J + k + 1) (X k) - mat (16 * J + (k + 1)) (16 * J + (k + 1)) (tab (nn (16 * J + (k + 1))) (FF (k + 1)))) ≤ ph (16 * J + (k + 1))
    have := N.wf_nn
    --> this : 0 ≤ wf (jw J)
    have := (V k hk.le).le_eta.2.1
    --> this : 0 ≤ ph (16 * J + k)
    exact ((D k hk).fro_le (S (k + 1) hk)).trans (le_trans (le_add_of_nonneg_right (by positivity)) (E k hk).le_ph)
  --> hJ : jc J = 0
  --> ⊢ mom (chan (jw J) (16 * J + 0) (R 0) 0) 1 ≤ tr0 J ∧ (jx J ≠ 0 → mom (chan (jw J) (16 * J + 0) (R 0) 2) 1 ≤ tr1 J)
  · rw [if_pos hJ] at S
    --> S : ∀ k ≤ jn J, Shape (jw J) 1 (16 * J + k)
    exact trace_spec (S 0 (by simp)) (V 0 (by simp)).1 (h4.neg_resolve_left hJ)
  --> hJ : jc J ≠ 0
  --> ⊢ chan (jw J) (16 * J + 0) (R 0) 0 = ring (jw J) 0 ∧ chan (jw J) (16 * J + 0) (R 0) 2 = ring (jw J) 1 ∧ ∀ k ≤ jn J, ∀ (i : ℕ), chan (jw J) (16 * J + k) (R k) 0 i ≤ ring (jw J) k i + eta (16 * J + k)
  have I := (lev_spec (S 0 (by simp)) (h3 0 (by simp)).1).2 rfl hJ (if_neg hJ)
  --> I : IsInt (SS (jw J)) (WW (jw J)) 0 (lbl (16 * J + 0)) (mat (16 * J + 0) (16 * J + 0) (tab (nn (16 * J + 0)) (FF 0)))
  refine ⟨I.sv_eq N.symm, (I.succ N.symm).sv_eq N.symm, fun k hk i => ?_⟩
  --> k : ℕ;  hk : k ≤ jn J;  i : ℕ
  obtain ⟨F, ⟨_, _, m, G, I, C⟩, h⟩ : ∃ F, SubInt (SS (jw J)) (WW (jw J)) k (lbl (16 * J + k)) F ∧ fro (F - mat _ _ (R k)) ≤ ph (16 * J + k) := by
    induction k with
    --> hk : 0 ≤ jn J
    --> ⊢ ∃ F, SubInt (SS (jw J)) (WW (jw J)) 0 (lbl (16 * J + 0)) F ∧ fro (F - mat (16 * J + 0) (16 * J + 0) (R 0)) ≤ ph (16 * J + 0)
    | zero => exact ⟨_, ⟨_, _, _, _, I, .refl⟩, by simpa [R, fro] using (V 0 hk).le_eta.2.1⟩
    | succ k ih =>
      --> ih : k ≤ jn J → ∃ F, SubInt (SS (jw J)) (WW (jw J)) k (lbl (16 * J + k)) F ∧ fro (F - mat (16 * J + k) (16 * J + k) (R k)) ≤ ph (16 * J + k)
      --> hk : k + 1 ≤ jn J
      --> ⊢ ∃ F, SubInt (SS (jw J)) (WW (jw J)) (k + 1) (lbl (16 * J + (k + 1))) F ∧ fro (F - mat (16 * J + (k + 1)) (16 * J + (k + 1)) (R (k + 1))) ≤ ph (16 * J + (k + 1))
      obtain ⟨F, I, h⟩ := ih (by omega)
      --> F : Matrix (Fin (nn (16 * J + k))) (Fin (nn (16 * J + k))) ℝ
      --> I : SubInt (SS (jw J)) (WW (jw J)) k (lbl (16 * J + k)) F
      --> h : fro (F - mat (16 * J + k) (16 * J + k) (R k)) ≤ ph (16 * J + k)
      refine ⟨_, I.succ N.symm ⟨_, _, (E k hk).emb, rfl⟩, (fro_tri _ (mat _ _ (X k)) _).trans (le_trans ?_ (E k hk).le_ph)⟩
      --> ⊢ fro ((Um (jw J) (16 * J + k) (ux (16 * J + k)))ᵀ * grow (SS (jw J)) (WW (jw J)) (lbl (16 * J + k)) F * Um (jw J) (16 * J + k) (ux (16 * J + k)) - mat (16 * J + (k + 1)) (16 * J + (k + 1)) (X k)) + fro (mat (16 * J + (k + 1)) (16 * J + (k + 1)) (X k) - …) ≤ ↑(nn (16 * J + k + 1)) * eF (16 * J + k + 1) + if jc ((16 * J + k) / 16) = 0 then 0 else wf (jw J) * ph (16 * J + k)
      rw [show (16 * J + k) / 16 = J by omega, if_neg hJ, add_comm (fro _)]
      --> ⊢ … + fro ((Um (jw J) (16 * J + k) (ux (16 * J + k)))ᵀ * grow (SS (jw J)) (WW (jw J)) (lbl (16 * J + k)) F * Um (jw J) (16 * J + k) (ux (16 * J + k)) - mat (16 * J + (k + 1)) (16 * J + (k + 1)) (X k)) ≤ … + wf (jw J) * ph (16 * J + k)
      refine add_le_add ((D k hk).fro_le (S (k + 1) hk)) (le_trans (le_of_eq (congrArg _ ?_)) ((E k hk).emb.1.fro_le.trans
        ((fro_grow (l := lbl _) N.wf_nn N.le_wf).trans (mul_le_mul_of_nonneg_left h N.wf_nn))))
      --> ⊢ … - … = (Um (jw J) (16 * J + k) (ux (16 * J + k)))ᵀ * grow (SS (jw J)) (WW (jw J)) (lbl (16 * J + k)) (F - mat (16 * J + k) (16 * J + k) (R k)) * Um (jw J) (16 * J + k) (ux (16 * J + k))
      have e {g} (A B) : grow (SS (jw J)) (WW (jw J)) (lbl g) (A - B) = grow _ (WW (jw J)) (lbl g) A - grow _ (WW (jw J)) (lbl g) B := by
        ext; /-> i✝ j✝ : Fin (nn g) × Fin (SS (jw J))  ⊢ grow (SS (jw J)) (WW (jw J)) (lbl g) (A - B) i✝ j✝ = (… - …) i✝ j✝ -/ simp [grow, mul_sub]
      --> e : ∀ {g : ℕ} (A B : Matrix (Fin (nn g)) (Fin (nn g)) ℝ), grow (SS (jw J)) (WW (jw J)) (lbl g) (A - B) = grow (SS (jw J)) (WW (jw J)) (lbl g) A - grow (SS (jw J)) (WW (jw J)) (lbl g) B
      rw [e, Matrix.mul_sub, Matrix.sub_mul, Um_conj]; /-> ⊢ … = … * grow (SS (jw J)) (WW (jw J)) (lbl (16 * J + k)) F * … - mat (16 * J + k + 1) (16 * J + k + 1) (Fx (jw J) (16 * J + k) (R k) (ux (16 * J + k))) -/ rfl
  --> F : Matrix (Fin (nn (16 * J + k))) (Fin (nn (16 * J + k))) ℝ
  --> h : fro (F - mat (16 * J + k) (16 * J + k) (R k)) ≤ ph (16 * J + k);  w✝¹ : Type;  w✝ : Fintype w✝¹
  --> m : w✝¹ → ℕ;  G : Matrix w✝¹ w✝¹ ℝ;  I : IsInt (SS (jw J)) (WW (jw J)) k m G
  --> C : Comp (lbl (16 * J + k)) F m G
  rw [ring, ← I.sv_eq N.symm]
  --> ⊢ chan (jw J) (16 * J + k) (R k) 0 i ≤ sv (had m m G G) i + eta (16 * J + k)
  exact (had_near (V k hk).symm (C.symm I.1) (V k hk).le_fr h i).trans (add_le_add (C.sv_le C I.1 I.1 i) (V k hk).le_eta.2.2)

end
end HC

end

section -- H.Torus


/-! The hard-core gas on three-dimensional tori. -/
namespace HC
open Finset Matrix
noncomputable section
variable {a b c n S : ℕ} {g : ℝ} {W : Wt} {ι κ : Type} [Fintype ι] [Fintype κ]

abbrev Cf (a b : ℕ) (α : Type) := Cy b (Cy a α)

def Ex (s t : Fin 2) : Prop := s.1 * t.1 = 0

lemma ex_comm {s t} : Ex s t ↔ Ex t s := by simp only [Ex, mul_comm]

def Face (a b c e : Fin 2) : Prop := (a.1 + e.1) * (b.1 + c.1) = 0

lemma face_iff : ∀ a b c e, Face a b c e ↔ (Ex a b ∧ Ex a c) ∧ Ex b e ∧ Ex c e := by unfold Face Ex; /-> ⊢ ∀ (a b c e : Fin 2), (↑a + ↑e) * (↑b + ↑c) = 0 ↔ (↑a * ↑b = 0 ∧ ↑a * ↑c = 0) ∧ ↑b * ↑e = 0 ∧ ↑c * ↑e = 0 -/ decide

def Ind2 (σ : Cf a b (Fin 2)) : Prop := ∀ j i, Ex (σ j i) (σ j (i + 1)) ∧ Ex (σ j i) (σ (j + 1) i)

lemma ind2_iff (σ : Cf a b (Fin 2)) : Ind2 σ ↔ ∀ j i, Face (σ j i) (σ j (i + 1)) (σ (j + 1) i) (σ (j + 1) (i + 1)) := by
  simp only [face_iff]
  --> ⊢ Ind2 σ ↔ ∀ (j : Fin (b + 1)) (i : Fin (a + 1)), (Ex (σ j i) (σ j (i + 1)) ∧ Ex (σ j i) (σ (j + 1) i)) ∧ Ex (σ j (i + 1)) (σ (j + 1) (i + 1)) ∧ Ex (σ (j + 1) i) (σ (j + 1) (i + 1))
  exact ⟨fun h j i => ⟨h _ _, (h _ _).2, (h _ _).1⟩, fun h j i => (h j i).1⟩

def Ind3 (σ : Cy c (Cf a b (Fin 2))) : Prop :=
  ∀ k j i, Ex (σ k j i) (σ k j (i + 1)) ∧ Ex (σ k j i) (σ k (j + 1) i) ∧ Ex (σ k j i) (σ (k + 1) j i)

def N3 (a b c : ℕ) : ℝ := ∑ σ : Cy c (Cf a b (Fin 2)), ind (Ind3 σ)

def Z3 (g : ℝ) (a b c : ℕ) : ℝ := g ^ ((a + 1) * (b + 1) * (c + 1)) * N3 a b c

def TT (g : ℝ) (a b : ℕ) : Matrix (Cf a b (Fin 2)) (Cf a b (Fin 2)) ℝ :=
  of fun σ τ => g ^ ((a + 1) * (b + 1)) * ind (Ind2 σ ∧ Ind2 τ ∧ ∀ j i, Ex (σ j i) (τ j i))

lemma TT_symm : (TT g a b).IsSymm := IsSymm.ext fun σ τ => by simp only [TT, of_apply, ex_comm, and_left_comm]

def line3 (g : ℝ) (a b : ℕ) : ℕ → ℝ := sv (TT g (2 * a + 1) (2 * b + 1))

lemma trace3 : (TT g a b ^ (c + 1)).trace = Z3 g a b c := by
  rw [trace_pow, Z3, N3, mul_sum]
  --> ⊢ ∑ x, ∏ i, TT g a b (x i) (x (i + 1)) = ∑ i, g ^ ((a + 1) * (b + 1) * (c + 1)) * ind (Ind3 i)
  refine sum_congr rfl fun σ _ => ?_
  --> σ : Cy c (Cf a b (Fin 2));  x✝ : σ ∈ univ
  --> ⊢ ∏ i, TT g a b (σ i) (σ (i + 1)) = g ^ ((a + 1) * (b + 1) * (c + 1)) * ind (Ind3 σ)
  simp only [TT, of_apply, prod_mul_distrib, prod_ind, Fin.prod_const, ← pow_mul]
  --> ⊢ g ^ ((a + 1) * (b + 1) * (c + 1)) * ind (∀ (i : Fin (c + 1)), Ind2 (σ i) ∧ Ind2 (σ (i + 1)) ∧ ∀ (j : Fin (b + 1)) (i_1 : Fin (a + 1)), Ex (σ i j i_1) (σ (i + 1) j i_1)) = …
  congr 2; ext
  --> ⊢ … ↔ Ind3 σ
  exact ⟨fun h k j i => ⟨((h k).1 j i).1, ((h k).1 j i).2, (h k).2.2 j i⟩,
    fun h k => ⟨fun j i => ⟨(h _ j i).1, (h _ j i).2.1⟩, fun j i => ⟨(h _ j i).1, (h _ j i).2.1⟩, fun j i => (h _ j i).2.2⟩⟩

lemma mom3 : mom (line3 g a b) c = Z3 g (2 * a + 1) (2 * b + 1) (2 * c + 1) := by rw [line3, mom_sv TT_symm, trace3]

lemma mom3_right : mom (line3 g a b) c = mom (line3 g a c) b := by
  rw [mom3, mom3, Z3, Z3, mul_right_comm]; congr 1
  --> ⊢ N3 (2 * a + 1) (2 * b + 1) (2 * c + 1) = N3 (2 * a + 1) (2 * c + 1) (2 * b + 1)
  refine Fintype.sum_equiv (Equiv.piComm _) _ _ fun σ => congrArg _ (propext ?_)
  --> σ : Fin (2 * c + 1 + 1) → Fin (2 * b + 1 + 1) → Cy (2 * a + 1) (Fin 2)
  --> ⊢ Ind3 σ ↔ Ind3 ((Equiv.piComm fun a_1 b => Cy (2 * a + 1) (Fin 2)) σ)
  constructor <;> exact fun h k j i => ⟨(h j k i).1, (h j k i).2.symm⟩

lemma mom3_left : mom (line3 g a b) c = mom (line3 g b a) c := by
  rw [mom3, mom3, Z3, Z3, mul_comm (2 * a + 1 + 1)]; congr 1
  --> ⊢ N3 (2 * a + 1) (2 * b + 1) (2 * c + 1) = N3 (2 * b + 1) (2 * a + 1) (2 * c + 1)
  refine Fintype.sum_equiv (Equiv.piCongrRight fun _ => Equiv.piComm _) _ _ fun σ => congrArg _ (propext ?_)
  --> σ : Fin (2 * c + 1 + 1) → Fin (2 * b + 1 + 1) → Fin (2 * a + 1 + 1) → Fin 2
  --> ⊢ Ind3 σ ↔ Ind3 ((Equiv.piCongrRight fun x => Equiv.piComm fun a_1 b => Fin 2) σ)
  constructor <;> exact fun h k j i => and_left_comm.1 (h k i j)

lemma Z2_enum {d : Fin S → ι} {P} (E : Enum d P) (V : ι → ι → ι → ι → ℝ)
    (hW : ∀ a b c e : Fin S, W a b c e = V (d a) (d b) (d c) (d e)) :
    Z2 S W a b = ∑ x : Cf a b ι, ind (∀ j i, P (x j i)) * amp V x := by
  rw [← ((E.pi a).pi b).sum]; /-> ⊢ Z2 S W a b = ∑ a_1, amp V fun i i_1 => d (a_1 i i_1) -/ simp only [Z2, amp, hW]

theorem thermal (H : WSymm S W) {d : Fin S → Cy (2 * a + 1) (Fin 2)} (E : Enum d fun y => ∀ i, Ex (y i) (y (i + 1)))
    (hW : ∀ p q r s : Fin S, W p q r s = g ^ (2 * a + 1 + 1) * ind (∀ i, Face (d p i) (d q i) (d r i) (d s i))) (b) :
    sv (ringM S W (2 * b + 1)) = line3 g a b := by
  refine (sv_line _).unique (sv_line _) fun c => ?_
  --> c : ℕ  ⊢ mom (sv (ringM S W (2 * b + 1))) c = mom (line3 g a b) c
  rw [H.mom_eq, mom3, Z2_enum E (fun p q r s => g ^ (2 * a + 1 + 1) * ind (∀ i, Face (p i) (q i) (r i) (s i))) hW, Z3, N3, mul_sum]
  --> ⊢ ∑ x, ind (∀ (j : Fin (2 * c + 1 + 1)) (i : Fin (2 * b + 1 + 1)) (i_1 : Fin (2 * a + 1 + 1)), Ex (x j i i_1) (x j i (i_1 + 1))) * amp (fun p q r s => g ^ (2 * a + 1 + 1) * ind (∀ (i : Fin (2 * a + 1 + 1)), Face (p i) (q i) (r i) (s i))) x = ∑ i, g ^ ((2 * a + 1 + 1) * (2 * b + 1 + 1) * (2 * c + 1 + 1)) * ind (Ind3 i)
  refine sum_congr rfl fun σ _ => ?_
  --> σ : Cf (2 * b + 1) (2 * c + 1) (Cy (2 * a + 1) (Fin 2));  x✝ : σ ∈ univ
  --> ⊢ ind (∀ (j : Fin (2 * c + 1 + 1)) (i : Fin (2 * b + 1 + 1)) (i_1 : Fin (2 * a + 1 + 1)), Ex (σ j i i_1) (σ j i (i_1 + 1))) * amp … σ = … * ind (Ind3 σ)
  simp only [amp, prod_mul_distrib, prod_ind, Fin.prod_const, ← pow_mul]
  --> ⊢ … * (… * ind (∀ (i : Fin (2 * c + 1 + 1)) (i_1 : Fin (2 * b + 1 + 1)) (i_2 : Fin (2 * a + 1 + 1)), Face (σ i i_1 i_2) (σ i (i_1 + 1) i_2) (σ (i + 1) i_1 i_2) (σ (i + 1) (i_1 + 1) i_2))) = g ^ ((2 * a + 1 + 1) * (2 * b + 1 + 1) * (2 * c + 1 + 1)) * ind (Ind3 σ)
  rw [mul_left_comm, ← ind_and]; congr 2; ext
  --> ⊢ (… ∧ ∀ (i : Fin (2 * c + 1 + 1)) (i_1 : Fin (2 * b + 1 + 1)) (i_2 : Fin (2 * a + 1 + 1)), …) ↔ Ind3 σ
  exact ⟨fun h k j i => ⟨h.1 k j i, (ind2_iff fun k j => σ k j i).2 (fun k j => h.2 k j i) k j⟩,
    fun h => ⟨fun k j i => (h k j i).1, fun k j i => (ind2_iff fun k j => σ k j i).1 (fun k j => (h k j i).2) k j⟩⟩

def Ok (e : ℕ) (s m : Fin 2) : Prop := if e = 0 then s.1 = m.1 else s.1 * m.1 = 0

def psi (g : ℝ) (sig : ι → Fin 2) (A : ι → ι → ι → ι → ℝ) (a b e : ℕ) (m : Cf a b (Fin 2)) : ℝ :=
  ∑ x : Cf a b ι, ind (∀ j i, Ok e (sig (x j i)) (m j i)) * (ind (Ind2 m) * (g ^ e) ^ ((a + 1) * (b + 1)) * amp A x)

variable {sig : ι → Fin 2} {A : ι → ι → ι → ι → ℝ}

lemma TT_psi (hA : ∀ p q r s, Face (sig p) (sig q) (sig r) (sig s) ∨ A p q r s = 0) :
    TT g a b *ᵥ psi g sig A a b 0 = psi g sig A a b 1 := by
  ext m
  --> m : Cf a b (Fin 2)  ⊢ (TT g a b *ᵥ psi g sig A a b 0) m = psi g sig A a b 1 m
  rw [mulVec, dotProduct_comm]
  --> ⊢ (psi g sig A a b 0 ⬝ᵥ fun j => TT g a b m j) = psi g sig A a b 1 m
  simp only [dotProduct, psi, sum_mul]
  --> ⊢ ∑ i, ∑ i_1, ind (∀ (j : Fin (b + 1)) (i_2 : Fin (a + 1)), Ok 0 (sig (i_1 j i_2)) (i j i_2)) * (ind (Ind2 i) * (g ^ 0) ^ ((a + 1) * (b + 1)) * amp A i_1) * TT g a b m i = ∑ x, ind (∀ (j : Fin (b + 1)) (i : Fin (a + 1)), Ok 1 (sig (x j i)) (m j i)) * (ind (Ind2 m) * (g ^ 1) ^ ((a + 1) * (b + 1)) * amp A x)
  rw [sum_comm]; refine sum_congr rfl fun x _ => ?_
  --> x : Cf a b ι;  x✝ : x ∈ univ
  --> ⊢ ∑ x_1, ind (∀ (j : Fin (b + 1)) (i : Fin (a + 1)), Ok 0 (sig (x j i)) (x_1 j i)) * (ind (Ind2 x_1) * (g ^ 0) ^ ((a + 1) * (b + 1)) * amp A x) * TT g a b m x_1 = …
  have h (m : Cf a b (Fin 2)) : (∀ j i, Ok 0 (sig (x j i)) (m j i)) ↔ (fun j i => sig (x j i)) = m := by
    simp [Ok, funext_iff, Fin.val_inj]
  have h1 (s t) : Ok 1 s t ↔ Ex t s := ex_comm
  simp only [h, h1, mul_assoc, sum_ind, TT, of_apply, ind_and]
  --> ⊢ ind (Ind2 fun j i => sig (x j i)) * ((g ^ 0) ^ ((a + 1) * (b + 1)) * (amp A x * (g ^ ((a + 1) * (b + 1)) * (ind (Ind2 m) * (ind (Ind2 fun j i => sig (x j i)) * ind (∀ (j : Fin (b + 1)) (i : Fin (a + 1)), Ex (m j i) (sig (x j i)))))))) = ind (∀ (j : Fin (b + 1)) (i : Fin (a + 1)), Ex (m j i) (sig (x j i))) * (ind (Ind2 m) * ((g ^ 1) ^ ((a + 1) * (b + 1)) * amp A x))
  by_cases h : Ind2 fun j i => sig (x j i)
  --> h : Ind2 fun j i => sig (x j i)
  · simp [h]; /-> ⊢ amp A x * (g ^ ((a + 1) * (b + 1)) * (ind (Ind2 m) * …)) = … * (ind (Ind2 m) * (g ^ ((a + 1) * (b + 1)) * amp A x)) -/ ring
  --> h : ¬Ind2 fun j i => sig (x j i)
  have : amp A x = 0 := by
    simp only [ind2_iff, not_forall] at h
    --> h : ∃ x_1 x_2, ¬Face (sig (x x_1 x_2)) (sig (x x_1 (x_2 + 1))) (sig (x (x_1 + 1) x_2)) (sig (x (x_1 + 1) (x_2 + 1)))
    obtain ⟨j, i, h⟩ := h
    --> j : Fin (b + 1);  i : Fin (a + 1)
    --> h : ¬Face (sig (x j i)) (sig (x j (i + 1))) (sig (x (j + 1) i)) (sig (x (j + 1) (i + 1)))
    exact prod_eq_zero (mem_univ j) (prod_eq_zero (mem_univ i) ((hA _ _ _ _).resolve_left h))
  simp [this]

lemma sum_zip2 (f : Cf a b (ι × κ) → ℝ) : ∑ x, f x = ∑ x : Cf a b ι, ∑ y : Cf a b κ, f fun j i => (x j i, y j i) := by
  rw [← (Equiv.piCongrRight fun _ => (Equiv.arrowProdEquivProdArrow _ _ _).symm).sum_comp, sum_zip]; /-> ⊢ ∑ x, ∑ y, f ((Equiv.piCongrRight fun x => (Equiv.arrowProdEquivProdArrow (Fin (a + 1)) (fun i => ι) fun i => κ).symm) fun i => (x i, y i)) = … -/ rfl

theorem peps (H : WSymm S W) {d : Fin S → Fin 2 × ι × ι} {e f}
    (E : Enum d fun y => Ok e (sig y.2.1) y.1 ∧ Ok f (sig y.2.2) y.1)
    (hW : ∀ p q r s : Fin S, W p q r s = ind (Face (d p).1 (d q).1 (d r).1 (d s).1) * (g ^ (e + f) *
      A (d p).2.1 (d q).2.1 (d r).2.1 (d s).2.1 * A (d p).2.2 (d q).2.2 (d r).2.2 (d s).2.2)) (a b) :
    mom (sv (ringM S W a)) b = psi g sig A a (2 * b + 1) e ⬝ᵥ psi g sig A a (2 * b + 1) f := by
  rw [H.mom_eq, Z2_enum E (fun p q r s => ind (Face p.1 q.1 r.1 s.1) * (g ^ (e + f) * A p.2.1 q.2.1 r.2.1 s.2.1 *
    A p.2.2 q.2.2 r.2.2 s.2.2)) hW]
  --> ⊢ ∑ x, ind (∀ (j : Fin (2 * b + 1 + 1)) (i : Fin (a + 1)), Ok e (sig (x j i).2.1) (x j i).1 ∧ Ok f (sig (x j i).2.2) (x j i).1) * amp (fun p q r s => ind (Face p.1 q.1 r.1 s.1) * (g ^ (e + f) * A p.2.1 q.2.1 r.2.1 s.2.1 * A p.2.2 q.2.2 r.2.2 s.2.2)) x = …
  simp only [sum_zip2, dotProduct, psi, sum_mul_sum]
  refine sum_congr rfl fun m _ => sum_congr rfl fun x _ => sum_congr rfl fun y _ => ?_
  --> m : Cf a (2 * b + 1) (Fin 2);  x✝² : m ∈ univ;  x : Cf a (2 * b + 1) ι;  x✝¹ : x ∈ univ
  --> y : Cf a (2 * b + 1) ι;  x✝ : y ∈ univ  ⊢ (long)
  simp only [amp, prod_mul_distrib, prod_ind, Fin.prod_const, ← ind2_iff, forall_and, ind_and]
  by_cases h : Ind2 m <;> simp only [h, ind_true, ind_false] <;> ring

open Problem

def pt (i j k : Fin (n + 1)) : Site := ![i.1, j.1, k.1]

lemma pt_mem {i j k : Fin (n + 1)} {L} : pt i j k ∈ cube L ↔ i.1 < L ∧ j.1 < L ∧ k.1 < L := by
  simp [cube, pt, Fin.forall_fin_succ]

lemma pt_surj {x L} (h : x ∈ cube L) (hL : L ≤ n) : ∃ i j k : Fin (n + 1), x = pt i j k := by
  simp [cube, Fin.forall_fin_succ] at h
  --> h : (0 ≤ x 0 ∧ x 0 < ↑L) ∧ (0 ≤ x 1 ∧ x 1 < ↑L) ∧ 0 ≤ x 2 ∧ x 2 < ↑L
  refine ⟨⟨(x 0).toNat, by omega⟩, ⟨(x 1).toNat, by omega⟩, ⟨(x 2).toNat, by omega⟩, ?_⟩
  --> ⊢ x = pt ⟨(x 0).toNat, ⋯⟩ ⟨(x 1).toNat, ⋯⟩ ⟨(x 2).toNat, ⋯⟩
  ext i; /-> i : Fin 3  ⊢ x i = pt ⟨(x 0).toNat, ⋯⟩ ⟨(x 1).toNat, ⋯⟩ ⟨(x 2).toNat, ⋯⟩ i -/ fin_cases i <;> simp [pt, h]

def enc (n : ℕ) (S : Finset Site) : Cy n (Cf n n (Fin 2)) := fun k j i => if pt i j k ∈ S then 1 else 0

open Classical in
lemma N3_card : N3 a b c = #{σ : Cy c (Cf a b (Fin 2)) | Ind3 σ} := by simp [N3, ind]

/-- Zhao's bipartite swapping trick. -/
lemma zhao {V : Type} (R : V → V → Prop) : ∃ f : (V → Bool → Fin 2) → V → Bool → Fin 2, f.Involutive ∧
    ∀ x, (∀ u v, R u v → ∀ b, Ex (x u b) (x v b)) → ∀ u v, R u v → ∀ b, Ex (f x u b) (f x v !b) := by
  let Q (S : V → Prop) := Classical.epsilon fun q : V → Bool => ∀ u v, R u v → S u → S v → q u ≠ q v
  refine ⟨fun x u b => x u (b ^^ Q (fun u => ∃ b, x u b = 1) u), fun x => ?_, fun x h u v huv => ?_⟩
  --> x : V → Bool → Fin 2
  --> ⊢ (fun x u b => x u (b ^^ Q (fun u => ∃ b, x u b = 1) u)) ((fun x u b => x u (b ^^ Q (fun u => ∃ b, x u b = 1) u)) x) = x
  · have : ∀ (y : Bool → Fin 2) c, (∃ b, y (b ^^ c) = 1) ↔ ∃ b, y b = 1 := by decide
    simp only [this, Bool.xor_assoc, Bool.xor_self, Bool.xor_false]
  --> x : V → Bool → Fin 2;  h : ∀ (u v : V), R u v → ∀ (b : Bool), Ex (x u b) (x v b);  u v : V
  --> huv : R u v
  --> ⊢ ∀ (b : Bool), Ex ((fun x u b => x u (b ^^ Q (fun u => ∃ b, x u b = 1) u)) x u b) ((fun x u b => x u (b ^^ Q (fun u => ∃ b, x u b = 1) u)) x v !b)
  have h1 : ∀ y z : Bool → Fin 2, (∀ b, Ex (y b) (z b)) → (∃ b, y b = 1) → (∃ b, z b = 1) → (y true == 1) ≠ (z true == 1) := by
    unfold Ex; /-> ⊢ ∀ (y z : Bool → Fin 2), (∀ (b : Bool), ↑(y b) * ↑(z b) = 0) → … -/ decide
  have h2 : ∀ (y z : Bool → Fin 2) c d, (∀ b, Ex (y b) (z b)) → ((∃ b, y b = 1) → (∃ b, z b = 1) → c ≠ d) → ∀ b, Ex (y (b ^^ c)) (z ((!b) ^^ d)) := by
    unfold Ex; /-> ⊢ ∀ (y z : Bool → Fin 2) (c d : Bool), (∀ (b : Bool), ↑(y b) * ↑(z b) = 0) → … → ∀ (b : Bool), ↑(y (b ^^ c)) * ↑(z (!b ^^ d)) = 0 -/ decide
  exact h2 _ _ _ _ (h u v huv) (Classical.epsilon_spec (p := fun q : V → Bool => ∀ u v, R u v → (∃ b, x u b = 1) → (∃ b, x v b = 1) → q u ≠ q v)
    ⟨fun u => x u true == 1, fun u v r => h1 _ _ (h u v r)⟩ u v huv)

lemma N3_sq : N3 (2 * a + 1) (2 * b + 1) (2 * n) ^ 2 ≤ N3 (2 * a + 1) (2 * b + 1) (4 * n + 1) := by
  obtain ⟨f, hf, H⟩ := zhao fun u v : Fin (2 * n + 1) × Fin (2 * b + 1 + 1) × Fin (2 * a + 1 + 1) =>
    v = (u.1, u.2.1, u.2.2 + 1) ∨ v = (u.1, u.2.1 + 1, u.2.2) ∨ v = (u.1 + 1, u.2)
  --> f : (Fin (2 * n + 1) × Fin (2 * b + 1 + 1) × Fin (2 * a + 1 + 1) → Bool → Fin 2) → Fin (2 * n + 1) × Fin (2 * b + 1 + 1) × Fin (2 * a + 1 + 1) → Bool → Fin 2
  --> hf : Function.Involutive f
  have h1 {m} (hm : m % 2 = 1) (k : Fin (m + 1)) : (k + 1).1.bodd = !k.1.bodd := by
    rw [Fin.val_add_one]; /-> ⊢ (if k = Fin.last m then 0 else ↑k + 1).bodd = !(↑k).bodd -/ split_ifs with h <;> simp_all [Nat.mod_two_of_bodd]
  have h2 (k : Fin (4 * n + 1 + 1)) : Fin.ofNat (2 * n + 1) (k + 1).1 = Fin.ofNat _ k + 1 := by
    ext; /-> ⊢ ↑(Fin.ofNat (2 * n + 1) ↑(k + 1)) = ↑(Fin.ofNat (2 * n + 1) ↑k + 1) -/ simp [Fin.val_add, Nat.mod_mod_of_dvd _ (show 2 * n + 1 ∣ 4 * n + 1 + 1 from ⟨2, by ring⟩)]
  --> h2 : ∀ (k : Fin (4 * n + 1 + 1)), Fin.ofNat (2 * n + 1) ↑(k + 1) = Fin.ofNat (2 * n + 1) ↑k + 1
  rw [N3_card, N3_card, sq, ← Nat.cast_mul, Nat.cast_le, ← card_product]
  --> ⊢ #({σ | Ind3 σ} ×ˢ {σ | Ind3 σ}) ≤ #{σ | Ind3 σ}
  refine card_le_card_of_injOn (fun σ k j i => f (fun u b => cond b σ.1 σ.2 u.1 u.2.1 u.2.2) (Fin.ofNat _ k, j, i)
    (k.1.bodd ^^ j.1.bodd ^^ i.1.bodd)) (fun σ h => ?_) fun σ _ τ _ e => ?_
  --> σ : Cy (2 * n) (Cf (2 * a + 1) (2 * b + 1) (Fin 2)) × Cy (2 * n) (Cf (2 * a + 1) (2 * b + 1) (Fin 2))
  --> h : σ ∈ ↑({σ | Ind3 σ} ×ˢ {σ | Ind3 σ})
  --> ⊢ (fun σ k j i => f (fun u b_1 => (bif b_1 then σ.1 else σ.2) u.1 u.2.1 u.2.2) (Fin.ofNat (2 * n + 1) ↑k, j, i) ((↑k).bodd ^^ (↑j).bodd ^^ (↑i).bodd)) σ ∈ ↑{σ | Ind3 σ}
  · simp only [coe_product, Set.mem_prod, coe_filter, Set.mem_ofPred_eq, mem_univ, true_and] at h ⊢
    --> h : Ind3 σ.1 ∧ Ind3 σ.2  ⊢ Ind3 fun k j i => …
    intro k j i
    --> k : Fin (4 * n + 1 + 1);  j : Fin (2 * b + 1 + 1);  i : Fin (2 * a + 1 + 1)  ⊢ (long)
    simp only [h1 (by omega) k, h1 (by omega) j, h1 (by omega) i, h2, Bool.xor_not, Bool.not_xor]
    have := H (fun u b => cond b σ.1 σ.2 u.1 u.2.1 u.2.2) (by
      --> ⊢ ∀ (u v : Fin (2 * n + 1) × Fin (2 * b + 1 + 1) × Fin (2 * a + 1 + 1)), v = (u.1, u.2.1, u.2.2 + 1) ∨ v = (u.1, u.2.1 + 1, u.2.2) ∨ v = (u.1 + 1, u.2) → ∀ (b_1 : Bool), Ex ((bif b_1 then σ.1 else σ.2) u.1 u.2.1 u.2.2) ((bif b_1 then σ.1 else σ.2) v.1 v.2.1 v.2.2)
      rintro u v (rfl | rfl | rfl) (_ | _) <;> simp [h.1 _ _ _, h.2 _ _ _])
    --> this : ∀ (u v : Fin (2 * n + 1) × Fin (2 * b + 1 + 1) × Fin (2 * a + 1 + 1)), v = (u.1, u.2.1, u.2.2 + 1) ∨ v = (u.1, u.2.1 + 1, u.2.2) ∨ v = (u.1 + 1, u.2) → ∀ (b_1 : Bool), Ex (f (fun u b_2 => (bif b_2 then σ.1 else σ.2) u.1 u.2.1 u.2.2) u b_1) (f (fun u b_2 => (bif b_2 then σ.1 else σ.2) u.1 u.2.1 u.2.2) v !b_1)
    --> ⊢ (long)
    refine ⟨?_, ?_, ?_⟩ <;> exact this _ _ (by simp) _
  --> σ : Cy (2 * n) (Cf (2 * a + 1) (2 * b + 1) (Fin 2)) × Cy (2 * n) (Cf (2 * a + 1) (2 * b + 1) (Fin 2))
  --> x✝¹ : σ ∈ ↑({σ | Ind3 σ} ×ˢ {σ | Ind3 σ})
  --> τ : Cy (2 * n) (Cf (2 * a + 1) (2 * b + 1) (Fin 2)) × Cy (2 * n) (Cf (2 * a + 1) (2 * b + 1) (Fin 2))
  --> x✝ : τ ∈ ↑({σ | Ind3 σ} ×ˢ {σ | Ind3 σ})
  --> e : (fun σ k j i => f (fun u b_1 => (bif b_1 then σ.1 else σ.2) u.1 u.2.1 u.2.2) (Fin.ofNat (2 * n + 1) ↑k, j, i) ((↑k).bodd ^^ (↑j).bodd ^^ (↑i).bodd)) σ = (fun σ k j i => f (fun u b_1 => (bif b_1 then σ.1 else σ.2) u.1 u.2.1 u.2.2) (Fin.ofNat (2 * n + 1) ↑k, j, i) ((↑k).bodd ^^ (↑j).bodd ^^ (↑i).bodd)) τ
  --> ⊢ σ = τ
  have := @hf.injective _ _ (fun u b => cond b σ.1 σ.2 u.1 u.2.1 u.2.2) (fun u b => cond b τ.1 τ.2 u.1 u.2.1 u.2.2) (by
    --> ⊢ (f fun u b_1 => (bif b_1 then σ.1 else σ.2) u.1 u.2.1 u.2.2) = f fun u b_1 => (bif b_1 then τ.1 else τ.2) u.1 u.2.1 u.2.2
    funext ⟨k, j, i⟩ c
    --> k : Fin (2 * n + 1);  j : Fin (2 * b + 1 + 1);  i : Fin (2 * a + 1 + 1);  c : Bool
    --> ⊢ f (fun u b_1 => …) (k, j, i) c = f (fun u b_1 => …) (k, j, i) c
    have e1 := congrFun₃ e ⟨k, by omega⟩ j i
    --> e1 : (fun σ k j i => f (fun u b_1 => (bif b_1 then σ.1 else σ.2) u.1 u.2.1 u.2.2) (Fin.ofNat (2 * n + 1) ↑k, j, i) ((↑k).bodd ^^ (↑j).bodd ^^ (↑i).bodd)) σ ⟨↑k, ⋯⟩ j i = (fun σ k j i => f (fun u b_1 => (bif b_1 then σ.1 else σ.2) u.1 u.2.1 u.2.2) (Fin.ofNat (2 * n + 1) ↑k, j, i) ((↑k).bodd ^^ (↑j).bodd ^^ (↑i).bodd)) τ ⟨↑k, ⋯⟩ j i
    have e2 := congrFun₃ e ⟨k + (2 * n + 1), by omega⟩ j i
    --> e2 : (fun σ k j i => f (fun u b_1 => (bif b_1 then σ.1 else σ.2) u.1 u.2.1 u.2.2) (Fin.ofNat (2 * n + 1) ↑k, j, i) ((↑k).bodd ^^ (↑j).bodd ^^ (↑i).bodd)) σ ⟨↑k + (2 * n + 1), ⋯⟩ j i = (fun σ k j i => f (fun u b_1 => (bif b_1 then σ.1 else σ.2) u.1 u.2.1 u.2.2) (Fin.ofNat (2 * n + 1) ↑k, j, i) ((↑k).bodd ^^ (↑j).bodd ^^ (↑i).bodd)) τ ⟨↑k + (2 * n + 1), ⋯⟩ j i
    have h3 : Fin.ofNat (2 * n + 1) (k + (2 * n + 1)) = k := by ext; /-> ⊢ ↑(Fin.ofNat (2 * n + 1) (↑k + (2 * n + 1))) = ↑k -/ simp [k.is_le]
    have h4 : (k + (2 * n + 1)).bodd = !k.1.bodd := by simp
    simp only [Fin.ofNat_val_eq_self, h3, h4, Bool.not_xor] at e1 e2
    --> e1 : f … (k, j, i) … = f (fun u b_1 => (bif b_1 then τ.1 else τ.2) u.1 u.2.1 u.2.2) (k, j, i) …
    --> e2 : (f … (k, j, i) !…) = f (fun u b_1 => (bif b_1 then τ.1 else τ.2) u.1 u.2.1 u.2.2) (k, j, i) !…
    rcases Bool.eq_or_eq_not c (k.1.bodd ^^ j.1.bodd ^^ i.1.bodd) with rfl | rfl <;> assumption)
  --> this : (fun u b_1 => (bif b_1 then σ.1 else σ.2) u.1 u.2.1 u.2.2) = fun u b_1 => (bif b_1 then τ.1 else τ.2) u.1 u.2.1 u.2.2
  exact Prod.ext (funext₃ fun k j i => congrFun₂ this (k, j, i) true) (funext₃ fun k j i => congrFun₂ this (k, j, i) false)

lemma trial3 (hg : 0 < g) (x) : Trial 2 (line3 g a b) (x ⬝ᵥ x) (x ⬝ᵥ TT g (2 * a + 1) (2 * b + 1) *ᵥ x)
    ((TT g (2 * a + 1) (2 * b + 1) *ᵥ x) ⬝ᵥ TT g (2 * a + 1) (2 * b + 1) *ᵥ x) := by
  refine trial_two TT_symm (fun n => ?_) x
  --> n : ℕ
  --> ⊢ 0 ≤ (TT g (2 * a + 1) (2 * b + 1) ^ (2 * n + 1)).trace ∧ (TT g (2 * a + 1) (2 * b + 1) ^ (2 * n + 1)).trace ^ 2 ≤ (TT g (2 * a + 1) (2 * b + 1) ^ (4 * n + 1 + 1)).trace
  simp only [trace3, Z3]
  --> ⊢ 0 ≤ g ^ ((2 * a + 1 + 1) * (2 * b + 1 + 1) * (2 * n + 1)) * N3 (2 * a + 1) (2 * b + 1) (2 * n) ∧ (g ^ ((2 * a + 1 + 1) * (2 * b + 1 + 1) * (2 * n + 1)) * N3 (2 * a + 1) (2 * b + 1) (2 * n)) ^ 2 ≤ g ^ ((2 * a + 1 + 1) * (2 * b + 1 + 1) * (4 * n + 1 + 1)) * N3 (2 * a + 1) (2 * b + 1) (4 * n + 1)
  refine ⟨by rw [N3_card]; positivity, ?_⟩
  --> ⊢ (g ^ ((2 * a + 1 + 1) * (2 * b + 1 + 1) * (2 * n + 1)) * N3 (2 * a + 1) (2 * b + 1) (2 * n)) ^ 2 ≤ g ^ ((2 * a + 1 + 1) * (2 * b + 1 + 1) * (4 * n + 1 + 1)) * N3 (2 * a + 1) (2 * b + 1) (4 * n + 1)
  grw [← N3_sq]; apply le_of_eq; /-> ⊢ … = … * N3 (2 * a + 1) (2 * b + 1) (2 * n) ^ 2 -/ ring

lemma count_le {L} (h : L ≤ n) : (count L : ℝ) ≤ N3 n n n := by
  rw [N3_card, Nat.cast_le]
  --> ⊢ count L ≤ #{σ | Ind3 σ}
  refine card_le_card_of_injOn (enc n) (fun S hS => ?_) fun S hS T hT e => ?_
  --> S : Finset Site;  hS : S ∈ ↑(filter Independent (cube L).powerset)  ⊢ enc n S ∈ ↑{σ | Ind3 σ}
  · simp only [coe_filter, mem_powerset, Set.mem_ofPred_eq, mem_univ, true_and] at hS ⊢
    --> hS : S ⊆ cube L ∧ Independent S  ⊢ Ind3 (enc n S)
    intro k j i
    --> k j i : Fin (n + 1)
    --> ⊢ Ex (enc n S k j i) (enc n S k j (i + 1)) ∧ Ex (enc n S k j i) (enc n S k (j + 1) i) ∧ Ex (enc n S k j i) (enc n S (k + 1) j i)
    by_cases h1 : pt i j k ∈ S
    swap; /-> h1 : pt i j k ∉ S -/ simp [enc, h1, Ex]
    --> h1 : pt i j k ∈ S
    have h2 := pt_mem.1 (hS.1 h1)
    --> h2 : ↑i < L ∧ ↑j < L ∧ ↑k < L
    have h3 {i : Fin (n + 1)} (hi : i.1 < L) : (i + 1).1 = i.1 + 1 := Fin.val_add_one_of_lt' (by omega)
    have h4 (d y) (e : pt i j k + Pi.single d 1 = y) : y ∉ S := e ▸ hS.2 _ h1 d
    simp only [enc]
    --> ⊢ Ex (if pt i j k ∈ S then 1 else 0) (if pt (i + 1) j k ∈ S then 1 else 0) ∧ Ex (if pt i j k ∈ S then 1 else 0) (if pt i (j + 1) k ∈ S then 1 else 0) ∧ Ex (if pt i j k ∈ S then 1 else 0) (if pt i j (k + 1) ∈ S then 1 else 0)
    rw [if_neg (h4 0 (pt (i + 1) j k) _), if_neg (h4 1 (pt i (j + 1) k) _), if_neg (h4 2 (pt i j (k + 1)) _)]
    --> ⊢ Ex (if pt i j k ∈ S then 1 else 0) 0 ∧ Ex (if pt i j k ∈ S then 1 else 0) 0 ∧ Ex (if pt i j k ∈ S then 1 else 0) 0
    · simp [Ex]
    --> ⊢ pt i j k + Pi.single 2 1 = pt i j (k + 1)
    all_goals ext d; fin_cases d <;> simp [pt, h3, h2, -cons_add]
  --> S : Finset Site;  hS : S ∈ ↑(filter Independent (cube L).powerset);  T : Finset Site
  --> hT : T ∈ ↑(filter Independent (cube L).powerset);  e : enc n S = enc n T  ⊢ S = T
  · simp only [coe_filter, mem_powerset, Set.mem_ofPred_eq] at hS hT
    --> hS : S ⊆ cube L ∧ Independent S;  hT : T ⊆ cube L ∧ Independent T
    have {S T} (h1 : S ⊆ cube L) (e : enc n S = enc n T) : S ⊆ T := fun x hx => by
      --> e✝ : enc n S✝ = enc n T✝;  hS : S✝ ⊆ cube L ∧ Independent S✝;  hT : T✝ ⊆ cube L ∧ Independent T✝
      --> h1 : S ⊆ cube L;  x : Site;  hx : x ∈ S  ⊢ x ∈ T
      obtain ⟨i, j, k, rfl⟩ := pt_surj (h1 hx) h
      --> i j k : Fin (n + 1);  hx : pt i j k ∈ S  ⊢ pt i j k ∈ T
      simpa [enc, hx] using congrFun₃ e.symm k j i
    exact (this hS.1 e).antisymm (this hT.1 e.symm)

lemma le_count : N3 n n n ≤ count (n + 1) := by
  classical
  rw [N3_card, Nat.cast_le]
  --> ⊢ #{σ | Ind3 σ} ≤ count (n + 1)
  refine card_le_card_of_surjOn (enc n) fun σ h => ⟨{x ∈ cube (n + 1) | ∃ i j k, x = pt i j k ∧ σ k j i = 1}, ?_, ?_⟩
  --> σ : Cy n (Cf n n (Fin 2));  h : σ ∈ ↑{σ | Ind3 σ}
  --> ⊢ {x ∈ cube (n + 1) | ∃ i j k, x = pt i j k ∧ σ k j i = 1} ∈ ↑(filter Independent (cube (n + 1)).powerset)
  · simp only [coe_filter, mem_powerset, Set.mem_ofPred_eq, mem_univ, true_and, filter_subset, Independent, mem_filter] at h ⊢
    --> h : Ind3 σ
    --> ⊢ ∀ (x : Site), (x ∈ cube (n + 1) ∧ ∃ i j k, x = pt i j k ∧ σ k j i = 1) → ∀ (i : Fin 3), ¬(x + Pi.single i 1 ∈ cube (n + 1) ∧ ∃ i_1 j k, x + Pi.single i 1 = pt i_1 j k ∧ σ k j i_1 = 1)
    rintro _ ⟨-, i, j, k, rfl, h1⟩ d ⟨-, i', j', k', e, h2⟩
    --> i j k : Fin (n + 1);  h1 : σ k j i = 1;  d : Fin 3;  i' j' k' : Fin (n + 1)
    --> e : pt i j k + Pi.single d 1 = pt i' j' k';  h2 : σ k' j' i' = 1  ⊢ False
    have h3 {i j : Fin (n + 1)} (h : (i.1 + 1 : ℤ) = j.1) : i + 1 = j :=
      Fin.ext (by rw [Fin.val_add_one_of_lt'] <;> omega)
    have h4 := h k j i
    --> h4 : Ex (σ k j i) (σ k j (i + 1)) ∧ Ex (σ k j i) (σ k (j + 1) i) ∧ Ex (σ k j i) (σ (k + 1) j i)
    fin_cases d <;> simp [funext_iff, Fin.forall_fin_succ, pt, -cons_add, Fin.val_inj] at e
    --> e : ↑↑i + 1 = ↑↑i' ∧ j = j' ∧ k = k'
    · obtain ⟨e, rfl, rfl⟩ := e; /-> e : ↑↑i + 1 = ↑↑i';  h2 : σ k j i' = 1 -/ simp [h3 e, h1, h2, Ex] at h4
    --> e : i = i' ∧ ↑↑j + 1 = ↑↑j' ∧ k = k'
    · obtain ⟨rfl, e, rfl⟩ := e; /-> e : ↑↑j + 1 = ↑↑j';  h2 : σ k j' i = 1 -/ simp [h3 e, h1, h2, Ex] at h4
    --> e : i = i' ∧ j = j' ∧ ↑↑k + 1 = ↑↑k'
    · obtain ⟨rfl, rfl, e⟩ := e; /-> e : ↑↑k + 1 = ↑↑k';  h2 : σ k' j i = 1 -/ simp [h3 e, h1, h2, Ex] at h4
  --> σ : Cy n (Cf n n (Fin 2));  h : σ ∈ ↑{σ | Ind3 σ}
  --> ⊢ enc n ({x ∈ cube (n + 1) | ∃ i j k, x = pt i j k ∧ σ k j i = 1}) = σ
  · funext k j i
    --> k j i : Fin (n + 1)
    --> ⊢ enc n ({x ∈ cube (n + 1) | ∃ i j k, x = pt i j k ∧ σ k j i = 1}) k j i = σ k j i
    simp only [enc, mem_filter, pt_mem, Fin.is_lt, true_and]
    --> ⊢ (if ∃ i_1 j_1 k_1, pt i j k = pt i_1 j_1 k_1 ∧ σ k_1 j_1 i_1 = 1 then 1 else 0) = σ k j i
    simp [pt, Fin.val_inj, and_assoc]
    --> ⊢ (if σ k j i = 1 then 1 else 0) = σ k j i
    split_ifs <;> omega

lemma seq_bounds (L : ℕ) : 0 ≤ Real.log (count L) / (L : ℝ) ^ 3 ∧ Real.log (count L) / (L : ℝ) ^ 3 ≤ Real.log 2 := by
  classical
  refine ⟨by positivity, div_le_of_le_mul₀ (by positivity) (by positivity) ?_⟩
  --> ⊢ Real.log ↑(count L) ≤ Real.log 2 * ↑L ^ 3
  have : count L ≤ 2 ^ L ^ 3 := by
    rw [count]; convert card_filter_le _ _; /-> ⊢ 2 ^ L ^ 3 = #(cube L).powerset -/ simp [cube]
  rcases (count L).eq_zero_or_pos with h | h
  --> h : count L = 0
  · simp [h]; /-> ⊢ 0 ≤ Real.log 2 * ↑L ^ 3 -/ positivity
  --> h : count L > 0
  · grw [this]; /-> ⊢ Real.log ↑(2 ^ L ^ 3) ≤ Real.log 2 * ↑L ^ 3 -/ simp [mul_comm]

lemma count_pos (L) : (0 : ℝ) < count L := by
  rw [Nat.cast_pos, count, card_pos]; /-> ⊢ (filter Independent (cube L).powerset).Nonempty -/ exact ⟨∅, by simp [Independent]⟩

lemma mom3_cube (hg : 0 < g) (n) : mom (line3 g n n) n =
    Real.exp (Real.log g * (2 * n + 2 : ℕ) ^ 3) * N3 (2 * n + 1) (2 * n + 1) (2 * n + 1) := by
  rw [mom3, Z3, ← Real.rpow_natCast, Real.rpow_def_of_pos hg]; congr 3; push_cast; /-> ⊢ (2 * ↑n + 1 + 1) * (2 * ↑n + 1 + 1) * (2 * ↑n + 1 + 1) = (2 * ↑n + 2) ^ 3 -/ ring

lemma schatten2 {s : ℕ → ℕ → ℝ} {u : ℝ} (S : ∀ a, Line (s a)) (hs : ∀ a b, mom (s a) b = mom (s b) a) (ha : a ≤ n) (hb : b ≤ n)
    (H : mom (s a) b ≤ Real.exp ((2 * b + 2 : ℕ) * ((2 * a + 2 : ℕ) * u))) :
    mom (s n) n ≤ Real.exp ((2 * n + 2 : ℕ) * ((2 * n + 2 : ℕ) * u)) := by
  apply (S n).schatten ha
  --> ⊢ mom (s n) a ≤ Real.exp (↑(2 * a + 2) * (↑(2 * n + 2) * u))
  rw [hs, mul_left_comm]
  --> ⊢ mom (s a) n ≤ Real.exp (↑(2 * n + 2) * (↑(2 * a + 2) * u))
  exact (S a).schatten hb H

open Filter in
theorem upper {u : ℝ} (hg : 0 < g)
    (H : mom (line3 g a b) c ≤ Real.exp ((2 * c + 2 : ℕ) * ((2 * b + 2 : ℕ) * ((2 * a + 2 : ℕ) * (u + Real.log g))))) :
    Upper u := by
  have h1 (L : ℕ) (hL : 2 * (a + b + c) ≤ L) : Real.log (count L) ≤ u * (2 * (L / 2) + 2 : ℕ) ^ 3 := by
    have h1 := schatten2 (s := line3 g a) (n := L / 2) (fun _ => sv_line _) (fun _ _ => mom3_right) (by omega) (by omega) H
    --> h1 : mom (line3 g a (L / 2)) (L / 2) ≤ Real.exp (↑(2 * (L / 2) + 2) * (↑(2 * (L / 2) + 2) * (↑(2 * a + 2) * (u + Real.log g))))
    rw [mom3_left, mom3_right, ← mul_assoc, mul_left_comm] at h1
    --> h1 : mom (line3 g (L / 2) (L / 2)) a ≤ Real.exp (↑(2 * a + 2) * (↑(2 * (L / 2) + 2) * ↑(2 * (L / 2) + 2) * (u + Real.log g)))
    have h2 := Line.schatten (s := line3 g _ _) (p := L / 2) (sv_line _) (by omega) h1
    --> h2 : mom (line3 g (L / 2) (L / 2)) (L / 2) ≤ Real.exp (↑(2 * (L / 2) + 2) * (↑(2 * (L / 2) + 2) * ↑(2 * (L / 2) + 2) * (u + Real.log g)))
    grw [mom3_cube hg, ← count_le (L := L) (by omega), ← Real.exp_log (count_pos L), ← Real.exp_add, Real.exp_le_exp] at h2
    --> h2 : Real.log g * ↑(2 * (L / 2) + 2) ^ 3 + Real.log ↑(count L) ≤ ↑(2 * (L / 2) + 2) * …
    linear_combination h2
  have h0 : 0 ≤ u := nonneg_of_mul_nonneg_left ((Real.log_natCast_nonneg _).trans (h1 _ le_rfl)) (by positivity)
  have h2 : Tendsto (fun L : ℕ => u * (1 + 2 / (L : ℝ)) ^ 3) atTop (nhds u) := by
    simpa using (((tendsto_const_div_atTop_nhds_zero_nat (2 : ℝ)).const_add 1).pow 3).const_mul u
  refine (limsup_le_limsup ?_ (isCoboundedUnder_le_of_le _ fun L => (seq_bounds L).1) h2.isBoundedUnder_le).trans h2.limsup_eq.le
  --> ⊢ (fun L => Real.log ↑(count L) / ↑L ^ 3) ≤ᶠ[atTop] fun L => u * (1 + 2 / ↑L) ^ 3
  filter_upwards [eventually_gt_atTop (2 * (a + b + c))] with L hL
  --> L : ℕ;  hL : 2 * (a + b + c) < L  ⊢ Real.log ↑(count L) / ↑L ^ 3 ≤ u * (1 + 2 / ↑L) ^ 3
  have : 0 < L := by omega
  grw [h1 L hL.le, Nat.mul_div_le]
  --> ⊢ u * ↑(L + 2) ^ 3 / ↑L ^ 3 ≤ u * (1 + 2 / ↑L) ^ 3
  apply le_of_eq; push_cast; /-> ⊢ u * (↑L + 2) ^ 3 / ↑L ^ 3 = u * (1 + 2 / ↑L) ^ 3 -/ field_simp

open Filter in
theorem lower {u : ℝ} (hg : 0 < g) (H : ∀ n, a ≤ n → Real.exp ((2 * n + 2 : ℕ) ^ 2 * (u + Real.log g)) ≤ line3 g n n 0) :
    Lower u := by
  refine le_limsup_of_frequently_le (frequently_atTop.2 fun m => ⟨2 * (a + m) + 2, by omega, ?_⟩)
    (isBoundedUnder_of ⟨_, fun L => (seq_bounds L).2⟩)
  --> m : ℕ  ⊢ u ≤ Real.log ↑(count (2 * (a + m) + 2)) / ↑(2 * (a + m) + 2) ^ 3
  have := Line.top_le (s := line3 g (a + m) (a + m)) (sv_line _) (a + m)
  --> this : line3 g (a + m) (a + m) 0 ^ (2 * (a + m) + 2) ≤ mom (line3 g (a + m) (a + m)) (a + m)
  grw [← H _ (by omega), mom3_cube hg, le_count, ← Real.exp_log (count_pos _), ← Real.exp_add, ← Real.exp_nat_mul, Real.exp_le_exp] at this
  --> this : ↑(2 * (a + m) + 2) * (↑(2 * (a + m) + 2) ^ 2 * (u + Real.log g)) ≤ Real.log g * ↑(2 * (a + m) + 2) ^ 3 + Real.log ↑(count (2 * (a + m) + 1 + 1))
  rw [le_div_iff₀ (by positivity)]
  --> ⊢ u * ↑(2 * (a + m) + 2) ^ 3 ≤ Real.log ↑(count (2 * (a + m) + 2))
  linarith

end
end HC

end

section -- H.Nets


/-! What the networks in the data have to do with the hard-core gas. -/
namespace HC
open Finset Matrix Numerics
noncomputable section
variable {w S : ℕ}

lemma enum_of_count {β : Type} {d : Fin S → β} {P P' : β → Prop} {Q : β → ℕ → Prop} [DecidablePred P'] [DecidableRel Q]
    (H : ∀ y, ∑ a ∈ range S, (if Q y a then 1 else 0) = if P' y then 1 else 0) (hP : ∀ y, P y ↔ P' y)
    (hQ : ∀ y a, d a = y ↔ Q y a) : Enum d P := by
  simp_rw [sum_range, ← card_filter] at H
  --> H : ∀ (y : β), #{i | Q y ↑i} = if P' y then 1 else 0
  refine ⟨fun a b h => card_le_one.1 ((H (d b)).trans_le (by split_ifs <;> simp)) a (by simpa [← hQ]) b (by simp [← hQ]), fun y => ?_⟩
  --> y : β  ⊢ P y ↔ ∃ a, d a = y
  have := congrArg (0 < ·) (H y)
  --> this : (0 < #{i | Q y ↑i}) = (0 < if P' y then 1 else 0)
  by_cases h : P' y <;> simpa [hP, hQ, h, Finset.Nonempty] using this

instance (p) : NeZero (DD p) := ⟨Nat.succ_ne_zero _⟩

lemma gg_pos : 0 < gg := by norm_num [gg]

def sigF (p) (x : Fin (DD p)) := Fin.ofNat 2 (sig p x)
def ampF (p) (a b c e : Fin (DD p)) := Numerics.amp p a b c e

lemma pepsok_spec (N : NetOK w) (H : pepsok w = 1) (p e f) (hp : w / 3 = p) (he : w % 3 / 2 = e) (hf : (w % 3 + 1) / 2 = f) :
    (∀ a b c e, Face (sigF p a) (sigF p b) (sigF p c) (sigF p e) ∨ ampF p a b c e = 0) ∧ ∀ a b, mom (ring w a) b =
    psi gg (sigF p) (ampF p) (2 * a + 1) (2 * b + 1) e ⬝ᵥ psi gg (sigF p) (ampF p) (2 * a + 1) (2 * b + 1) f := by
  simp only [pepsok, ok_iff, hp, he, hf] at H
  obtain ⟨h1, h2, h3, -⟩ := H
  --> h1 : ∀ m < 2, ∀ x < DD p, ∀ y < DD p, (∑ x_1 ∈ range (SS w), if lm w x_1 % 2 = m ∧ la w x_1 % DD p = x ∧ lb w x_1 % DD p = y then 1 else 0) = if fits e (sig p x) m = 1 ∧ fits f (sig p y) m = 1 then 1 else 0
  --> h2 : ∀ a < DD p, ∀ b < DD p, ∀ c < DD p, ∀ e < DD p, (sig p a % 2 + sig p e % 2) * (sig p b % 2 + sig p c % 2) = 0 ∨ Numerics.amp p a b c e = 0
  --> h3 : ∀ a < SS w, ∀ b < SS w, ∀ c < SS w, ∀ e < SS w, fx (wn w a b c e) = if (lm w a % 2 + lm w e % 2) * (lm w b % 2 + lm w c % 2) = 0 then gg ^ (w % 3) * Numerics.amp p (la w a % DD p) (la w b % DD p) (la w c % DD p) (la w e % DD p) * Numerics.amp p (lb w a % DD p) (lb w b % DD p) (lb w c % DD p) (lb w e % DD p) else 0
  refine ⟨fun a b c e => h2 a a.2 b b.2 c c.2 e e.2, fun a b => peps N.symm
    (d := fun a => (Fin.ofNat 2 (lm w a), Fin.ofNat _ (la w a), Fin.ofNat _ (lb w a)))
    (enum_of_count (fun y => h1 _ y.1.2 _ y.2.1.2 _ y.2.2.2) ?_ ?_) (fun a b c d => ?_) _ b⟩
  --> a b : ℕ
  --> ⊢ ∀ (y : Fin 2 × Fin (DD p) × Fin (DD p)), Ok e (sigF p y.2.1) y.1 ∧ Ok f (sigF p y.2.2) y.1 ↔ fits e (sig p ↑y.2.1) ↑y.1 = 1 ∧ fits f (sig p ↑y.2.2) ↑y.1 = 1
  · simp only [fits, ok_iff, Ok, sigF, Fin.val_ofNat, and_true, implies_true]
  --> a b : ℕ
  --> ⊢ ∀ (y : Fin 2 × Fin (DD p) × Fin (DD p)) (a : Fin (SS w)), (Fin.ofNat 2 (lm w ↑a), Fin.ofNat (DD p) (la w ↑a), Fin.ofNat (DD p) (lb w ↑a)) = y ↔ lm w ↑a % 2 = ↑y.1 ∧ la w ↑a % DD p = ↑y.2.1 ∧ lb w ↑a % DD p = ↑y.2.2
  · simp [Fin.ext_iff]
  --> a b c d : Fin (SS w)  ⊢ (long)
  · rw [WW, h3 a a.2 b b.2 c c.2 d d.2, show w % 3 = e + f by omega]
    simp only [Face, ind_eq, boole_mul]; rfl

lemma thok_spec (N : NetOK w) (H : thok w = 1) (b) : ring w b = line3 gg (nC w) b := by
  simp only [thok, ok_iff] at H
  obtain ⟨h1, h2, -⟩ := H
  --> h1 : ∀ m < 2 ^ (2 * nC w + 1 + 1), (∑ a ∈ range (SS w), if lm w a % 2 ^ (2 * nC w + 1 + 1) = m then 1 else 0) = if ∑ i ∈ range (2 * nC w + 1 + 1), bit m i * bit m ((i + 1) % (2 * nC w + 1 + 1)) = 0 then 1 else 0
  --> h2 : ∀ a < SS w, ∀ b < SS w, ∀ c < SS w, ∀ e < SS w, fx (wn w a b c e) = if ∑ i ∈ range (2 * nC w + 1 + 1), (bit (lm w a % 2 ^ (2 * nC w + 1 + 1)) i + bit (lm w e % 2 ^ (2 * nC w + 1 + 1)) i) * (bit (lm w b % 2 ^ (2 * nC w + 1 + 1)) i + bit (lm w c % 2 ^ (2 * nC w + 1 + 1)) i) = 0 then gg ^ (2 * nC w + 1 + 1) else 0
  have e {n} (m : Fin (2 ^ n)) (i) : (finFunctionFinEquiv.symm m i).1 = bit m i := rfl
  refine thermal N.symm (d := fun a => finFunctionFinEquiv.symm (Fin.ofNat _ (lm w a)))
    (enum_of_count (fun y => h1 _ (finFunctionFinEquiv y).2) (fun y => ?_) fun y a => ?_) (fun a b c d => ?_) b
  --> y : Cy (2 * nC w + 1) (Fin 2)
  --> ⊢ (∀ (i : Fin (2 * nC w + 1 + 1)), Ex (y i) (y (i + 1))) ↔ ∑ i ∈ range (2 * nC w + 1 + 1), bit (↑(finFunctionFinEquiv y)) i * bit (↑(finFunctionFinEquiv y)) ((i + 1) % (2 * nC w + 1 + 1)) = 0
  · obtain ⟨m, rfl⟩ := finFunctionFinEquiv.symm.surjective y
    --> m : Fin (2 ^ (2 * nC w + 1 + 1))
    --> ⊢ (∀ (i : Fin (2 * nC w + 1 + 1)), Ex (finFunctionFinEquiv.symm m i) (finFunctionFinEquiv.symm m (i + 1))) ↔ ∑ i ∈ range (2 * nC w + 1 + 1), bit (↑(finFunctionFinEquiv (finFunctionFinEquiv.symm m))) i * bit (↑(finFunctionFinEquiv (finFunctionFinEquiv.symm m))) ((i + 1) % (2 * nC w + 1 + 1)) = 0
    simp only [Ex, e, Equiv.apply_symm_apply, sum_range, sum_eq_zero_iff, mem_univ, true_implies, Fin.val_add, Fin.val_one]
  --> y : Cy (2 * nC w + 1) (Fin 2);  a : Fin (SS w)
  --> ⊢ finFunctionFinEquiv.symm (Fin.ofNat (2 ^ (2 * nC w + 1 + 1)) (lm w ↑a)) = y ↔ lm w ↑a % 2 ^ (2 * nC w + 1 + 1) = ↑(finFunctionFinEquiv y)
  · rw [Equiv.symm_apply_eq, Fin.ext_iff]; /-> ⊢ ↑… = ↑(finFunctionFinEquiv y) ↔ … -/ rfl
  --> a b c d : Fin (SS w)
  --> ⊢ WW w ↑a ↑b ↑c ↑d = gg ^ (2 * nC w + 1 + 1) * ind (∀ (i : Fin (2 * nC w + 1 + 1)), Face (finFunctionFinEquiv.symm (Fin.ofNat (2 ^ (2 * nC w + 1 + 1)) (lm w ↑a)) i) (finFunctionFinEquiv.symm (Fin.ofNat (2 ^ (2 * nC w + 1 + 1)) (lm w ↑b)) i) (finFunctionFinEquiv.symm (Fin.ofNat (2 ^ (2 * nC w + 1 + 1)) (lm w ↑c)) i) (finFunctionFinEquiv.symm (Fin.ofNat (2 ^ (2 * nC w + 1 + 1)) (lm w ↑d)) i))
  · rw [WW, h2 a a.2 b b.2 c c.2 d d.2]
    --> ⊢ (if ∑ i ∈ range (2 * nC w + 1 + 1), (bit (lm w ↑a % 2 ^ (2 * nC w + 1 + 1)) i + bit (lm w ↑d % 2 ^ (2 * nC w + 1 + 1)) i) * (bit (lm w ↑b % 2 ^ (2 * nC w + 1 + 1)) i + bit (lm w ↑c % 2 ^ (2 * nC w + 1 + 1)) i) = 0 then gg ^ (2 * nC w + 1 + 1) else 0) = …
    simp only [Face, e, ind_eq, mul_boole, sum_range, sum_eq_zero_iff, mem_univ, true_implies, Fin.val_ofNat]

lemma peps_trial {p} (H : ∀ j < 3, NetOK (3 * p + j) ∧ pepsok (3 * p + j) = 1) (a b) :
    Trial 2 (line3 gg a b) (mom (ring (3 * p + 0) a) b) (mom (ring (3 * p + 1) a) b) (mom (ring (3 * p + 2) a) b) := by
  have h (j) (hj : j < 3) := pepsok_spec (H j hj).1 (H j hj).2 p (j / 2) ((j + 1) / 2) (by omega) (by omega) (by omega)
  --> h : ∀ j < 3, (∀ (a b c e : Fin (DD p)), Face (sigF p a) (sigF p b) (sigF p c) (sigF p e) ∨ ampF p a b c e = 0) ∧ ∀ (a b : ℕ), mom (ring (3 * p + j) a) b = psi gg (sigF p) (ampF p) (2 * a + 1) (2 * b + 1) (j / 2) ⬝ᵥ psi gg (sigF p) (ampF p) (2 * a + 1) (2 * b + 1) ((j + 1) / 2)
  rw [(h 0 (by simp)).2, (h 1 (by simp)).2, (h 2 (by simp)).2]
  --> ⊢ Trial 2 (line3 gg a b) (psi gg (sigF p) (ampF p) (2 * a + 1) (2 * b + 1) (0 / 2) ⬝ᵥ psi gg (sigF p) (ampF p) (2 * a + 1) (2 * b + 1) ((0 + 1) / 2)) (psi gg (sigF p) (ampF p) (2 * a + 1) (2 * b + 1) (1 / 2) ⬝ᵥ psi gg (sigF p) (ampF p) (2 * a + 1) (2 * b + 1) ((1 + 1) / 2)) (psi gg (sigF p) (ampF p) (2 * a + 1) (2 * b + 1) (2 / 2) ⬝ᵥ psi gg (sigF p) (ampF p) (2 * a + 1) (2 * b + 1) ((2 + 1) / 2))
  simp only [Nat.reduceAdd, Nat.reduceDiv, ← TT_psi (h 0 (by simp)).1]
  exact trial3 gg_pos _

end
end HC

end

section -- H.Script


/-! Every step of the derivation in the data is true. -/
namespace HC
open Finset Numerics
noncomputable section
variable {c : ℕ → ℕ → ℕ → ℕ → ℝ} {s t k x y p j w g n : ℕ} {f b u v : ℝ}

structure Env (c : ℕ → ℕ → ℕ → ℕ → ℝ) : Prop where
  net : ∀ w < NW, netok w = 1
  np : 3 * NP ≤ NW
  job : ∀ J < NJ, JobOK J (c J)
  isLine : ∀ J k j, Line (c J k j)
  views : ∀ t < 48 * NJ, isview t ≠ 1 ∨ (t % 3 ≠ 1 ∨ vK t = 0) ∧ vK t ≤ tK t ∧ tK t ≤ tn (ts t) ∧ vn t ≤ tn (ts t) ∧
    ∀ i < vn t, ∀ j < i + 1, 0 ≤ ve (ts t) j ∧
      (vl t i + if jc (t / 48) = 0 ∨ t % 48 < 3 then 0 else eta (t / 3)) * (1 + ve (ts t) j) ≤ |th (ts t) j| * (1 - ve (ts t) j)

def ln (c : ℕ → ℕ → ℕ → ℕ → ℝ) (k x y : ℕ) : ℕ → ℝ := match k with
  | 0 => line3 gg x y
  | 1 => ring x y
  | _ => c (x / 16) (x % 16) y

def Holds (t : ℕ) (s : ℕ → ℝ) (p : ℕ) (v : ℝ) : Prop := match t with
  | 0 => v ≤ s p
  | 1 => s p ≤ v
  | 2 => v ≤ mom s p
  | _ => mom s p ≤ v

def Uses (t : ℕ) (s : ℕ → ℝ) : Prop := (∀ i < vn t, vl t i ≤ s i) ∧ (0 < vK t → vK t ≤ tK t ∧ Hi s (tK t) (th (ts t)) (ve (ts t)) (vr t))

lemma Env.line (E : Env c) (k x y) : Line (ln c k x y) := by
  unfold ln; split; /-> ⊢ Line (line3 gg x y) -/ exacts [sv_line _, sv_line _, E.isLine _ _ _]

lemma Env.ring_eq (E : Env c) (H : isring w k x = 1) (y) : ln c k x y = ring w y := by
  simp only [isring, ok_iff] at H
  --> H : w < NW ∧ (k = 1 ∧ x = w ∨ 3 * NP ≤ w ∧ k = 0 ∧ x = nC w) ∧ True
  obtain ⟨h, ⟨rfl, rfl⟩ | ⟨h1, rfl, rfl⟩, -⟩ := H
  --> h : x < NW  ⊢ ln c 1 x y = ring x y
  · rfl
  --> h : w < NW;  h1 : 3 * NP ≤ w  ⊢ ln c 0 (nC w) y = ring w y
  have := netok_spec (E.net w h)
  --> this : NetOK w ∧ (if w < 3 * NP then pepsok w else thok w) = 1
  rw [if_neg h1.not_gt] at this
  --> this : NetOK w ∧ thok w = 1
  exact (thok_spec this.1 this.2 y).symm

lemma Env.uses (E : Env c) (H : Numerics.use t k x y = 1) : Uses t (ln c k x y) := by
  by_cases h0 : vn t = 0 ∧ vK t = 0; /-> h0 : vn t = 0 ∧ vK t = 0 -/ simp [Uses, h0]
  --> h0 : ¬(vn t = 0 ∧ vK t = 0)
  rw [Numerics.use, if_neg h0, ok_iff] at H
  --> H : isview t = 1 ∧ (if jc (t / 48) = 0 then if k = 2 ∧ x = t / 3 ∧ y = t % 3 then 1 else 0 else if isring (jw (t / 48)) k x = 1 then if t % 48 = 2 * y ∧ y < 2 ∨ t % 48 = 3 * y ∧ 0 < y ∧ vK t = 0 then 1 else 0 else 0) = 1
  obtain ⟨hv, H⟩ := H
  --> hv : isview t = 1
  --> H : (if jc (t / 48) = 0 then if k = 2 ∧ x = t / 3 ∧ y = t % 3 then 1 else 0 else if isring (jw (t / 48)) k x = 1 then if t % 48 = 2 * y ∧ y < 2 ∨ t % 48 = 3 * y ∧ 0 < y ∧ vK t = 0 then 1 else 0 else 0) = 1
  have h := hv
  --> h : isview t = 1
  simp only [isview, islev, ok_iff, and_true] at h
  --> h : ((t + 2) / 3 / 16 < NJ ∧ (t + 2) / 3 % 16 ≤ jn ((t + 2) / 3 / 16)) ∧ t % 48 < 46
  rw [show (t + 2) / 3 / 16 = t / 48 by omega] at h
  --> h : (t / 48 < NJ ∧ (t + 2) / 3 % 16 ≤ jn (t / 48)) ∧ t % 48 < 46
  obtain ⟨h1, h2, h3, h4, h5⟩ := (E.views t (by omega)).neg_resolve_left hv
  --> h1 : t % 3 ≠ 1 ∨ vK t = 0;  h2 : vK t ≤ tK t;  h3 : tK t ≤ tn (ts t);  h4 : vn t ≤ tn (ts t)
  --> h5 : ∀ i < vn t, ∀ j < i + 1, 0 ≤ ve (ts t) j ∧ (vl t i + if jc (t / 48) = 0 ∨ t % 48 < 3 then 0 else eta (t / 3)) * (1 + ve (ts t) j) ≤ |th (ts t) j| * (1 - ve (ts t) j)
  have J := E.job _ h.1.1
  --> J : JobOK (t / 48) (c (t / 48))
  have V := J.view (t / 3 % 16) (t % 3) (by omega) (le_trans (by
    --> ⊢ t / 3 % 16 + (t % 3 + 1) / 2 ≤ (t + 2) / 3 % 16
    have e : ∀ r < 46, r / 3 % 16 + (r % 3 + 1) / 2 ≤ (r + 2) / 3 % 16 := by decide
    rw [← t.mod_add_div 48, show 48 * (t / 48) = 3 * (16 * (t / 48)) by ring, add_right_comm _ _ 2]
    --> ⊢ (t % 48 + 3 * (16 * (t / 48))) / 3 % 16 + ((t % 48 + 3 * (16 * (t / 48))) % 3 + 1) / 2 ≤ (t % 48 + 2 + 3 * (16 * (t / 48))) / 3 % 16
    simpa only [Nat.add_mul_div_left _ _ three_pos, Nat.add_mul_mod_self_left] using e _ h.2) h.1.2)
  --> V : View (3 * (16 * (t / 48) + t / 3 % 16) + t % 3) (c (t / 48) (t / 3 % 16) (t % 3))
  rw [show 3 * (16 * (t / 48) + t / 3 % 16) + t % 3 = t by omega] at V
  --> V : View t (c (t / 48) (t / 3 % 16) (t % 3))
  have h6 (i) (hi : i < vn t) : (vl t i + if jc (t / 48) = 0 ∨ t % 48 < 3 then 0 else eta (t / 3)) ≤ c (t / 48) (t / 3 % 16) (t % 3) i := by
    obtain ⟨j, hj, a⟩ := V.1 i (by omega)
    --> j : ℕ;  hj : j ≤ i
    --> a : |th (ts t) j| * (1 - ve (ts t) j) ≤ c (t / 48) (t / 3 % 16) (t % 3) i * (1 + ve (ts t) j)
    obtain ⟨b, c⟩ := h5 i hi j (by omega)
    --> E : Env c✝;  J : JobOK (t / 48) (c✝ (t / 48));  V : View t (c✝ (t / 48) (t / 3 % 16) (t % 3))
    --> a : |th (ts t) j| * (1 - ve (ts t) j) ≤ c✝ (t / 48) (t / 3 % 16) (t % 3) i * (1 + ve (ts t) j)
    --> b : 0 ≤ ve (ts t) j
    --> c : (vl t i + if jc (t / 48) = 0 ∨ t % 48 < 3 then 0 else eta (t / 3)) * (1 + ve (ts t) j) ≤ |th (ts t) j| * (1 - ve (ts t) j)
    --> ⊢ (vl t i + if jc (t / 48) = 0 ∨ t % 48 < 3 then 0 else eta (t / 3)) ≤ c✝ (t / 48) (t / 3 % 16) (t % 3) i
    exact le_of_mul_le_mul_right (c.trans a) (by positivity)
  have h7 (h : jc (t / 48) = 0 ∨ t % 48 < 3) : Uses t (c (t / 48) (t / 3 % 16) (t % 3)) :=
    ⟨by simpa only [if_pos h, add_zero] using h6, fun h => ⟨h2, V.2 (by omega) h3⟩⟩
  by_cases hJ : jc (t / 48) = 0 <;> simp only [hJ, if_true, if_false, ok_iff, and_true] at H
  --> hJ : jc (t / 48) = 0;  H : k = 2 ∧ x = t / 3 ∧ y = t % 3
  · obtain ⟨rfl, rfl, rfl⟩ := H
    --> ⊢ Uses t (ln c 2 (t / 3) (t % 3))
    simpa only [ln, Nat.div_div_eq_div_mul] using h7 (.inl hJ)
  --> hJ : ¬jc (t / 48) = 0
  --> H : isring (jw (t / 48)) k x = 1 ∧ (t % 48 = 2 * y ∧ y < 2 ∨ t % 48 = 3 * y ∧ 0 < y ∧ vK t = 0)
  obtain ⟨a, b, c⟩ := J.chain hJ
  --> E : Env c✝;  J : JobOK (t / 48) (c✝ (t / 48));  V : View t (c✝ (t / 48) (t / 3 % 16) (t % 3))
  --> h6 : ∀ i < vn t, … ≤ c✝ (t / 48) (t / 3 % 16) (t % 3) i
  --> h7 : jc (t / 48) = 0 ∨ t % 48 < 3 → Uses t (c✝ (t / 48) (t / 3 % 16) (t % 3))
  --> a : c✝ (t / 48) 0 0 = ring (jw (t / 48)) 0;  b : c✝ (t / 48) 0 2 = ring (jw (t / 48)) 1
  --> c : ∀ k ≤ jn (t / 48), ∀ (i : ℕ), c✝ (t / 48) k 0 i ≤ ring (jw (t / 48)) k i + eta (16 * (t / 48) + k)
  --> ⊢ Uses t (ln c✝ k x y)
  rw [E.ring_eq H.1]
  --> ⊢ Uses t (ring (jw (t / 48)) y)
  rcases H.2 with ⟨e, hy⟩ | H
  --> e : t % 48 = 2 * y;  hy : y < 2
  · have := h7 (by omega)
    --> this : Uses t (c✝ (t / 48) (t / 3 % 16) (t % 3))
    rw [show t / 3 % 16 = 0 by rw [← Nat.mod_mul_right_div_self, e]; clear * - hy; omega, show t % 3 = 2 * y by omega] at this
    --> this : Uses t (c✝ (t / 48) 0 (2 * y))
    interval_cases y; /-> H : isring (jw (t / 48)) k x = 1 ∧ (t % 48 = 2 * 0 ∧ 0 < 2 ∨ t % 48 = 3 * 0 ∧ 0 < 0 ∧ vK t = 0);  e : t % 48 = 2 * 0;  hy : 0 < 2;  this : Uses t (c✝ (t / 48) 0 (2 * 0))  ⊢ Uses t (ring (jw (t / 48)) 0) -/ exacts [a ▸ this, b ▸ this]
  --> H : t % 48 = 3 * y ∧ 0 < y ∧ vK t = 0
  refine ⟨fun i hi => ?_, by simp [H]⟩
  --> i : ℕ;  hi : i < vn t  ⊢ vl t i ≤ ring (jw (t / 48)) y i
  have := h6 i hi
  --> this : (vl t i + if jc (t / 48) = 0 ∨ t % 48 < 3 then 0 else eta (t / 3)) ≤ c✝ (t / 48) (t / 3 % 16) (t % 3) i
  rw [if_neg (by omega), show t / 3 % 16 = y by omega, show t % 3 = 0 by omega, show t / 3 = 16 * (t / 48) + y by omega] at this
  --> this : vl t i + eta (16 * (t / 48) + y) ≤ c✝ (t / 48) y 0 i
  linarith only [this, c y (by omega) i]

lemma has_spec (I : ∀ r < s, Holds (kt r) (ln c (kk r) (kx r) (ky r)) (kp r) (ex r)) (H : has s j t k x y p = 1) :
    Holds t (ln c k x y) p (ev s j) := by
  obtain ⟨h, rfl, rfl, rfl, rfl, rfl⟩ := (ok_iff.1 H).1
  --> h : rf s j < s;  H : has s j (kt (rf s j)) (kk (rf s j)) (kx (rf s j)) (ky (rf s j)) (kp (rf s j)) = 1
  --> ⊢ Holds (kt (rf s j)) (ln c (kk (rf s j)) (kx (rf s j)) (ky (rf s j))) (kp (rf s j)) (ev s j)
  exact I _ h

structure Ctx (c : ℕ → ℕ → ℕ → ℕ → ℝ) (s : ℕ) (l : ℕ → ℝ) : Prop where
  env : Env c
  eq : ln c (kk s) (kx s) (ky s) = l
  line : Line l
  uses : Uses (kv s) l
  ref : ∀ {j t k x y p}, has s j t k x y p = 1 → Holds t (ln c k x y) p (ev s j)

lemma ev_pos : 0 < ev s j := Real.exp_pos _

namespace Ctx
variable {l : ℕ → ℝ} (C : Ctx c s l)
include C

lemma mine (H : own s j t p = 1) : Holds t l p (ev s j) := C.eq ▸ C.ref H

lemma below (hf : 0 ≤ f ∧ f ≤ l 0) (hb : 0 ≤ b ∧ b ≤ l (2 - kK s % 2)) : Below (lo s f b) l := fun i => by
  --> ⊢ 0 ≤ lo s f b i ∧ lo s f b i ≤ l i
  refine ⟨le_max_of_le_left (by have := hf.1; have := hb.1; positivity), max_le ?_ ?_⟩ <;> split_ifs with h h1
  --> h : i = 0  ⊢ f ≤ l i
  exacts [h ▸ hf.2, hb.2.trans (C.line.anti h1), C.line.nn i, C.uses.1 i h, C.line.nn i]

lemma zero {i} : (0 : ℝ) ≤ 0 ∧ 0 ≤ l i := ⟨le_rfl, C.line.nn i⟩

lemma below0 (H : own s 0 0 0 = 1) : Below (lo s (ev s 0) 0) l := C.below ⟨ev_pos.le, C.mine H⟩ C.zero

lemma pin_spec (B : Below (lo s f b) l) (H : pin s f b k (Real.exp u) = 1) : l k ≤ Real.exp u := by
  simp only [pin, ok_iff] at H
  --> H : k < len s ∧ own s 1 3 (qq s) = 1 ∧ ev s 1 ≤ Real.exp u ^ (2 * qq s + 2) + tot s f b (qq s) - lo s f b k ^ (2 * qq s + 2) ∧ True
  exact C.line.pin B H.1 (Real.exp_nonneg _) (le_trans (C.mine H.2.1) H.2.2.1)

lemma ext_spec {d} (B : Below (lo s f b) l) (hU : ∀ i < k + 1, l i ≤ up s u v i) (H : Numerics.ext s f b u v d k = 1) :
    mom l (kp s) ≤ ex s := by
  simp only [Numerics.ext, ok_iff] at H
  --> H : (k < len s ∧ qq s ≤ kp s) ∧ own s 1 3 (qq s) = 1 ∧ up s u v k ^ (2 * (kp s - qq s)) ≤ d ∧ d * ev s 1 + ∑ i ∈ range (len s), max (edge s d (lo s f b i)) (edge s d (up s u v (min i k))) ≤ Real.exp (Numerics.val s) ∧ True
  exact (C.line.extend B hU H.1.1 H.1.2 H.2.2.1 (C.mine H.2.1)).trans H.2.2.2.1

lemma trial_spec (H : trial s k x y n = 1) : ∃ m : ℕ → ℝ, m 2 = mom (ln c (1 + kK s % 2) (mx s 2) (my s 2 x)) y ∧
    Trial (2 - kK s % 2) (ln c k x y) (m 0) (m 1) (m 2) ∧ (0 < n → m 0 ≤ ev s 3) ∧ (1 < n → ev s 4 ≤ m 1) ∧ (2 < n → m 2 ≤ ev s 5) := by
  simp only [trial, ok_iff] at H
  --> H : (if kK s % 2 = 0 then k = 0 ∧ kK s / 2 < NP else islev (kK s / 2) = 1 ∧ jc (kK s / 2 / 16) = 0 ∧ isring (gw (kK s / 2)) k x = 1) ∧ (∀ j < n, has s (3 + j) (3 - j % 2) (1 + kK s % 2) (mx s j) (my s j x) y = 1) ∧ True
  obtain ⟨h1, h2, -⟩ := H
  --> h1 : if kK s % 2 = 0 then k = 0 ∧ kK s / 2 < NP else islev (kK s / 2) = 1 ∧ jc (kK s / 2 / 16) = 0 ∧ isring (gw (kK s / 2)) k x = 1
  --> h2 : ∀ j < n, has s (3 + j) (3 - j % 2) (1 + kK s % 2) (mx s j) (my s j x) y = 1
  refine ⟨fun j => mom (ln c (1 + kK s % 2) (mx s j) (my s j x)) y, rfl, ?_, fun h => C.ref (h2 _ h), fun h => C.ref (h2 _ h), fun h => C.ref (h2 _ h)⟩
  --> ⊢ Trial (2 - kK s % 2) (ln c k x y) ((fun j => mom (ln c (1 + kK s % 2) (mx s j) (my s j x)) y) 0) ((fun j => mom (ln c (1 + kK s % 2) (mx s j) (my s j x)) y) 1) ((fun j => mom (ln c (1 + kK s % 2) (mx s j) (my s j x)) y) 2)
  rcases (kK s).mod_two_eq_zero_or_one with h | h <;> simp only [mx, my, h, if_true, one_ne_zero, if_false] at h1 ⊢
  --> h : kK s % 2 = 0;  h1 : k = 0 ∧ kK s / 2 < NP
  --> ⊢ Trial (2 - 0) (ln c k x y) (mom (ln c (1 + 0) (3 * (kK s / 2) + 0) x) y) (mom (ln c (1 + 0) (3 * (kK s / 2) + 1) x) y) (mom (ln c (1 + 0) (3 * (kK s / 2) + 2) x) y)
  · rw [h1.1]
    --> ⊢ Trial (2 - 0) (ln c 0 x y) … … …
    refine peps_trial (fun j hj => ?_) x y
    --> j : ℕ;  hj : j < 3  ⊢ NetOK (3 * (kK s / 2) + j) ∧ pepsok (3 * (kK s / 2) + j) = 1
    have : 3 * (kK s / 2) + j < 3 * NP := by omega
    simpa only [if_pos this] using netok_spec (C.env.net _ (this.trans_le C.env.np))
  --> h : kK s % 2 = 1;  h1 : islev (kK s / 2) = 1 ∧ jc (kK s / 2 / 16) = 0 ∧ isring (gw (kK s / 2)) k x = 1
  --> ⊢ Trial (2 - 1) (ln c k x y) (mom (ln c (1 + 1) (kK s / 2) 0) y) (mom (ln c (1 + 1) (kK s / 2) 1) y) (mom (ln c (1 + 1) (kK s / 2) 2) y)
  · rw [C.env.ring_eq h1.2.2]
    --> ⊢ Trial (2 - 1) (ring (gw (kK s / 2)) y) (mom (ln c (1 + 1) (kK s / 2) 0) y) (mom (ln c (1 + 1) (kK s / 2) 1) y) (mom (ln c (1 + 1) (kK s / 2) 2) y)
    exact (C.env.job _ (ok_iff.1 h1.1).1.1).trial h1.2.1 _ (ok_iff.1 h1.1).1.2 y

lemma temple (H : trial s (kk s) (kx s) (ky s) 3 = 1) (h0 : 0 ≤ f) (hf : f ≤ l 0) : Below (lo s f (beta s f)) l := by
  obtain ⟨m, -, T, h1, h2, h3⟩ := C.trial_spec H
  --> m : ℕ → ℝ;  T : Trial (2 - kK s % 2) (ln c (kk s) (kx s) (ky s)) (m 0) (m 1) (m 2)
  --> h1 : 0 < 3 → m 0 ≤ ev s 3;  h2 : 1 < 3 → ev s 4 ≤ m 1;  h3 : 2 < 3 → m 2 ≤ ev s 5
  rw [C.eq] at T
  --> T : Trial (2 - kK s % 2) l (m 0) (m 1) (m 2)
  have hb := C.line.nn (2 - kK s % 2)
  --> hb : 0 ≤ l (2 - kK s % 2)
  have h4 := ev_pos (s := s) (j := 4)
  --> h4 : 0 < ev s 4
  refine C.below ⟨h0, hf⟩ ⟨le_max_left _ _, max_le hb (min_le_iff.2 ((le_total _ _).imp_right fun h => ?_))⟩
  --> h : l (2 - kK s % 2) ≤ f
  --> ⊢ (f * ev s 4 - ev s 5) / max (f * ev s 3 - ev s 4) (1e-30 * ev s 4) ≤ l (2 - kK s % 2)
  have := T.temple _ f le_rfl h hf
  --> this : (f + l (2 - kK s % 2)) * m 1 ≤ m 2 + f * l (2 - kK s % 2) * m 0
  grw [h1 (by simp), ← h2 (by simp), h3 (by simp)] at this
  --> this : (f + l (2 - kK s % 2)) * ev s 4 ≤ ev s 5 + f * l (2 - kK s % 2) * ev s 3
  rw [div_le_iff₀ (by positivity)]
  --> ⊢ f * ev s 4 - ev s 5 ≤ l (2 - kK s % 2) * max (f * ev s 3 - ev s 4) (1e-30 * ev s 4)
  exact le_trans (by linarith) (mul_le_mul_of_nonneg_left (le_max_left _ _) hb)

lemma ok0 (H : rule0 s = 1) : Holds (kt s) l (kp s) (ex s) := by
  simp only [rule0, ok_iff] at H
  --> H : (2 ≤ kt s ∧ (kk s = 0 ∨ kk s = 1 ∧ kx s < NW)) ∧ has s 0 (kt s) (kk s) (kx s) (kp s) (ky s) = 1 ∧ Numerics.val s = Numerics.val (rf s 0) ∧ True
  obtain ⟨⟨h1, h2⟩, h3, h4, -⟩ := H
  --> h1 : 2 ≤ kt s;  h2 : kk s = 0 ∨ kk s = 1 ∧ kx s < NW
  --> h3 : has s 0 (kt s) (kk s) (kx s) (kp s) (ky s) = 1;  h4 : Numerics.val s = Numerics.val (rf s 0)
  have e : mom l (kp s) = mom (ln c (kk s) (kx s) (kp s)) (ky s) := by
    rcases h2 with h | ⟨h, hw⟩ <;> rw [← C.eq, h]
    --> h : kk s = 0  ⊢ mom (ln c 0 (kx s) (ky s)) (kp s) = mom (ln c 0 (kx s) (kp s)) (ky s)
    exacts [mom3_right, (netok_spec (C.env.net _ hw)).1.symm.mom_comm _ _]
  have := C.ref h3
  --> this : Holds (kt s) (ln c (kk s) (kx s) (kp s)) (ky s) (ev s 0)
  unfold Holds at this ⊢
  --> this : match kt s with | 0 => ev s 0 ≤ ln c (kk s) (kx s) (kp s) (ky s) | 1 => ln c (kk s) (kx s) (kp s) (ky s) ≤ ev s 0 | 2 => ev s 0 ≤ mom (ln c (kk s) (kx s) (kp s)) (ky s) | x => mom (ln c (kk s) (kx s) (kp s)) (ky s) ≤ ev s 0
  --> ⊢ match kt s with | 0 => ex s ≤ l (kp s) | 1 => l (kp s) ≤ ex s | 2 => ex s ≤ mom l (kp s) | x => mom l (kp s) ≤ ex s
  rw [e, ex, h4]
  --> ⊢ match kt s with | 0 => Real.exp (Numerics.val (rf s 0)) ≤ l (kp s) | 1 => l (kp s) ≤ Real.exp (Numerics.val (rf s 0)) | 2 => Real.exp (Numerics.val (rf s 0)) ≤ mom (ln c (kk s) (kx s) (kp s)) (ky s) | x => mom (ln c (kk s) (kx s) (kp s)) (ky s) ≤ Real.exp (Numerics.val (rf s 0))
  generalize kt s = t at *
  --> t : ℕ;  h1 : 2 ≤ t;  h3 : has s 0 t (kk s) (kx s) (kp s) (ky s) = 1
  --> this : match t with | 0 => … | 1 => … | 2 => … | x => …
  --> ⊢ match t with | 0 => … | 1 => … | 2 => … | x => …
  rcases t with _ | _ | t
  --> h1 : 2 ≤ 0;  h3 : has s 0 0 (kk s) (kx s) (kp s) (ky s) = 1
  --> this : match 0 with | 0 => … | 1 => … | 2 => … | x => …
  --> ⊢ match 0 with | 0 => … | 1 => … | 2 => … | x => …
  exacts [by omega, by omega, by rcases t with _ | t <;> exact this]

lemma ok1 (H : rule1 s = 1) : Holds (kt s) l (kp s) (ex s) := by
  simp only [rule1, ok_iff] at H
  --> H : (2 ≤ kt s ∧ kk s = 0) ∧ has s 0 (kt s) 0 (ky s) (kx s) (kp s) = 1 ∧ Numerics.val s = Numerics.val (rf s 0) ∧ True
  obtain ⟨⟨h1, h2⟩, h3, h4, -⟩ := H
  --> h1 : 2 ≤ kt s;  h2 : kk s = 0;  h3 : has s 0 (kt s) 0 (ky s) (kx s) (kp s) = 1
  --> h4 : Numerics.val s = Numerics.val (rf s 0)
  have e : mom l (kp s) = mom (ln c 0 (ky s) (kx s)) (kp s) := by rw [← C.eq, h2]; /-> ⊢ mom (ln c 0 (kx s) (ky s)) (kp s) = mom (ln c 0 (ky s) (kx s)) (kp s) -/ exact mom3_left
  have := C.ref h3
  --> this : Holds (kt s) (ln c 0 (ky s) (kx s)) (kp s) (ev s 0)
  unfold Holds at this ⊢
  --> this : match kt s with | 0 => ev s 0 ≤ ln c 0 (ky s) (kx s) (kp s) | 1 => ln c 0 (ky s) (kx s) (kp s) ≤ ev s 0 | 2 => ev s 0 ≤ mom (ln c 0 (ky s) (kx s)) (kp s) | x => mom (ln c 0 (ky s) (kx s)) (kp s) ≤ ev s 0
  --> ⊢ match kt s with | 0 => ex s ≤ l (kp s) | 1 => l (kp s) ≤ ex s | 2 => ex s ≤ mom l (kp s) | x => mom l (kp s) ≤ ex s
  rw [e, ex, h4]
  --> ⊢ match kt s with | 0 => Real.exp (Numerics.val (rf s 0)) ≤ l (kp s) | 1 => l (kp s) ≤ Real.exp (Numerics.val (rf s 0)) | 2 => Real.exp (Numerics.val (rf s 0)) ≤ mom (ln c 0 (ky s) (kx s)) (kp s) | x => mom (ln c 0 (ky s) (kx s)) (kp s) ≤ Real.exp (Numerics.val (rf s 0))
  generalize kt s = t at *
  --> t : ℕ;  h1 : 2 ≤ t;  h3 : has s 0 t 0 (ky s) (kx s) (kp s) = 1
  --> this : match t with | 0 => … | 1 => … | 2 => … | x => …
  --> ⊢ match t with | 0 => … | 1 => … | 2 => … | x => …
  rcases t with _ | _ | t
  --> h1 : 2 ≤ 0;  h3 : has s 0 0 0 (ky s) (kx s) (kp s) = 1
  --> this : match 0 with | 0 => … | 1 => … | 2 => … | x => …
  --> ⊢ match 0 with | 0 => … | 1 => … | 2 => … | x => …
  exacts [by omega, by omega, by rcases t with _ | t <;> exact this]

lemma ok2 (H : rule2 s = 1) : Holds (kt s) l (kp s) (ex s) := by
  simp only [rule2, ok_iff] at H
  --> H : kt s = 0 ∧ Real.exp (Numerics.val s) ≤ lo s 0 0 (kp s) ∧ True
  rw [H.1]; /-> ⊢ Holds 0 l (kp s) (ex s) -/ exact H.2.1.trans (C.below C.zero C.zero _).2

lemma ok3 (H : rule3 s = 1) : Holds (kt s) l (kp s) (ex s) := by
  simp only [rule3, ok_iff] at H
  --> H : kt s = 2 ∧ own s 0 0 0 = 1 ∧ Real.exp (Numerics.val s) ≤ tot s (ev s 0) 0 (kp s) ∧ True
  rw [H.1]; /-> ⊢ Holds 2 l (kp s) (ex s) -/ exact H.2.2.1.trans (C.line.mlo (C.below0 H.2.1) _ _)

lemma ok4 (H : rule4 s = 1) : Holds (kt s) l (kp s) (ex s) := by
  simp only [rule4, ok_iff] at H
  --> H : kt s = 1 ∧ own s 0 0 0 = 1 ∧ pin s (ev s 0) 0 (kp s) (Real.exp (Numerics.val s)) = 1 ∧ True
  rw [H.1]; /-> ⊢ Holds 1 l (kp s) (ex s) -/ exact C.pin_spec (C.below0 H.2.1) H.2.2.1

lemma ok5 (H : rule5 s = 1) : Holds (kt s) l (kp s) (ex s) := by
  simp only [rule5, pin, sec, ok_iff, and_true] at H
  obtain ⟨h, h1, h2, h3, h4⟩ := H
  --> h : kt s = 1;  h1 : 0 < kK s ∧ kK s ≤ vK (kv s)
  --> h2 : kK s < len s ∧ own s 1 3 (qq s) = 1 ∧ ev s 1 ≤ Real.exp (par s) ^ (2 * qq s + 2) + tot s 0 0 (qq s) - lo s 0 0 (kK s) ^ (2 * qq s + 2)
  --> h3 : ∀ i < kK s, lo s 0 0 i * (1 + ve (ts (kv s)) i) ≤ |th (ts (kv s)) i| * (1 - ve (ts (kv s)) i)
  obtain ⟨h5, T⟩ := C.uses.2 (by omega)
  --> h5 : vK (kv s) ≤ tK (kv s);  T : Hi l (tK (kv s)) (th (ts (kv s))) (ve (ts (kv s))) (vr (kv s))
  rw [h]; exact T.sec (h1.2.trans h5) (C.below C.zero C.zero) h3 h2.1 (Real.exp_nonneg _) (le_trans (C.mine h2.2.1) h2.2.2)
    (Real.exp_nonneg _) h4.1 h4.2

lemma ok6 (H : rule6 s = 1) : Holds (kt s) l (kp s) (ex s) := by
  simp only [rule6, ok_iff] at H
  --> H : kt s = 3 ∧ own s 0 0 0 = 1 ∧ (∀ i < kK s + 1, own s (2 + i) 1 i = 1) ∧ Numerics.ext s (ev s 0) 0 (ev s 2) (ev s 3) (Real.exp (par s)) (kK s) = 1 ∧ True
  rw [H.1]; refine C.ext_spec (C.below0 H.2.1) (fun i hi => ?_) H.2.2.2.1
  --> i : ℕ;  hi : i < kK s + 1  ⊢ l i ≤ up s (ev s 2) (ev s 3) i
  rcases i with _ | _ | i <;> exact C.mine (H.2.2.1 _ hi)

lemma ok7 (H : rule7 s = 1) : Holds (kt s) l (kp s) (ex s) := by
  simp only [rule7, ok_iff] at H
  --> H : kt s = 0 ∧ kp s = 0 ∧ trial s (kk s) (kx s) (ky s) 2 = 1 ∧ Real.exp (Numerics.val s) * ev s 3 ≤ ev s 4 ∧ True
  obtain ⟨m, -, T, h1, h2, -⟩ := C.trial_spec H.2.2.1
  --> m : ℕ → ℝ;  T : Trial (2 - kK s % 2) (ln c (kk s) (kx s) (ky s)) (m 0) (m 1) (m 2)
  --> h1 : 0 < 2 → m 0 ≤ ev s 3;  h2 : 1 < 2 → ev s 4 ≤ m 1
  rw [C.eq] at T
  --> T : Trial (2 - kK s % 2) l (m 0) (m 1) (m 2)
  rw [H.1, H.2.1]
  --> ⊢ Holds 0 l 0 (ex s)
  exact le_of_mul_le_mul_right (H.2.2.2.1.trans <| (h2 (by simp)).trans <| T.ray.trans <|
    mul_le_mul_of_nonneg_left (h1 (by simp)) (C.line.nn 0)) ev_pos

lemma ok8 (H : rule8 s = 1) : Holds (kt s) l (kp s) (ex s) := by
  simp only [rule8, ok_iff] at H
  --> H : kt s = 1 ∧ kp s = 0 ∧ trial s (kk s) (kx s) (ky s) 3 = 1 ∧ own s 1 3 (qq s) = 1 ∧ ev s 1 < tot s (Real.exp (Numerics.val s)) (beta s (Real.exp (Numerics.val s))) (qq s) ∧ True
  obtain ⟨h, h1, h2, h3, h4, -⟩ := H
  --> h : kt s = 1;  h1 : kp s = 0;  h2 : trial s (kk s) (kx s) (ky s) 3 = 1;  h3 : own s 1 3 (qq s) = 1
  --> h4 : ev s 1 < tot s (Real.exp (Numerics.val s)) (beta s (Real.exp (Numerics.val s))) (qq s)
  rw [h, h1]
  --> ⊢ Holds 1 l 0 (ex s)
  exact le_of_not_ge fun h => h4.not_ge ((C.line.mlo (C.temple h2 (Real.exp_nonneg _) h) _ _).trans (C.mine h3))

lemma ok9 (H : rule9 s = 1) : Holds (kt s) l (kp s) (ex s) := by
  simp only [rule9, ok_iff] at H
  --> H : kt s = 3 ∧ (kk s = 1 + kK s % 2 ∧ kx s = mx s 2 ∧ ky s = my s 2 (kx (rf s 2))) ∧ trial s (kk (rf s 2)) (kx (rf s 2)) (kp s) 1 = 1 ∧ has s 2 1 (kk (rf s 2)) (kx (rf s 2)) (kp s) 0 = 1 ∧ ev s 2 ^ 2 * ev s 3 ≤ Real.exp (Numerics.val s) ∧ True
  obtain ⟨h, h1, h2, h3, h4, -⟩ := H
  --> h : kt s = 3;  h1 : kk s = 1 + kK s % 2 ∧ kx s = mx s 2 ∧ ky s = my s 2 (kx (rf s 2))
  --> h2 : trial s (kk (rf s 2)) (kx (rf s 2)) (kp s) 1 = 1
  --> h3 : has s 2 1 (kk (rf s 2)) (kx (rf s 2)) (kp s) 0 = 1
  --> h4 : ev s 2 ^ 2 * ev s 3 ≤ Real.exp (Numerics.val s)
  obtain ⟨m, e, T, h5, -⟩ := C.trial_spec h2
  --> m : ℕ → ℝ;  e : m 2 = mom (ln c (1 + kK s % 2) (mx s 2) (my s 2 (kx (rf s 2)))) (kp s)
  --> T : Trial (2 - kK s % 2) (ln c (kk (rf s 2)) (kx (rf s 2)) (kp s)) (m 0) (m 1) (m 2)
  --> h5 : 0 < 1 → m 0 ≤ ev s 3
  simp only [← C.eq, h, h1, Holds, ← e]
  --> ⊢ m 2 ≤ ex s
  grw [T.cross, h5 (by simp), ex, ← h4]
  --> ⊢ ln c (kk (rf s 2)) (kx (rf s 2)) (kp s) 0 ^ 2 * ev s 3 ≤ ev s 2 ^ 2 * ev s 3
  exact mul_le_mul_of_nonneg_right (pow_le_pow_left₀ ((C.env.line _ _ _).nn 0) (C.ref h3) 2) ev_pos.le

lemma ok10 (H : rule10 s = 1) : Holds (kt s) l (kp s) (ex s) := by
  simp only [rule10, ok_iff] at H
  --> H : kt s = 3 ∧ (kk s = 2 ∧ kx s = 16 * kK s ∧ kp s = 1) ∧ (kK s < NJ ∧ jc (kK s) = 0) ∧ (ky s = 0 ∧ tr0 (kK s) ≤ Real.exp (Numerics.val s) ∨ ky s = 2 ∧ jx (kK s) ≠ 0 ∧ tr1 (kK s) ≤ Real.exp (Numerics.val s)) ∧ True
  obtain ⟨h, h1, h2, h3, -⟩ := H
  --> h : kt s = 3;  h1 : kk s = 2 ∧ kx s = 16 * kK s ∧ kp s = 1;  h2 : kK s < NJ ∧ jc (kK s) = 0
  --> h3 : ky s = 0 ∧ tr0 (kK s) ≤ Real.exp (Numerics.val s) ∨ ky s = 2 ∧ jx (kK s) ≠ 0 ∧ tr1 (kK s) ≤ Real.exp (Numerics.val s)
  have T := (C.env.job _ h2.1).trace h2.2
  --> T : mom (c (kK s) 0 0) 1 ≤ tr0 (kK s) ∧ (jx (kK s) ≠ 0 → mom (c (kK s) 0 2) 1 ≤ tr1 (kK s))
  simp [← C.eq, h, h1, Holds, ln]
  --> ⊢ mom (c (kK s) 0 (ky s)) 1 ≤ ex s
  rcases h3 with h | h <;> rw [h.1]
  --> h : ky s = 0 ∧ tr0 (kK s) ≤ Real.exp (Numerics.val s)  ⊢ mom (c (kK s) 0 0) 1 ≤ ex s
  exacts [T.1.trans h.2, (T.2 h.2.1).trans h.2.2]

lemma ok11 (H : rule11 s = 1) : Holds (kt s) l (kp s) (ex s) := by
  simp only [rule11, joint, ok_iff] at H
  obtain ⟨h, h1, h2, h3, h4, -⟩ := H
  --> h : kt s = 3;  h1 : own s 0 0 0 = 1;  h2 : own s 2 1 0 = 1;  h3 : trial s (kk s) (kx s) (ky s) 3 = 1
  --> h4 : ∀ k < 16, pin s (grid s k) (beta s (grid s k)) 1 (Real.exp (second s (grid s k) (beta s (grid s k)))) = 1 ∧ Numerics.ext s (grid s k) (beta s (grid s k)) (grid s (k + 1)) (Real.exp (second s (grid s k) (beta s (grid s k)))) (Numerics.slope s (beta s (grid s k)) (Real.exp (second s (grid s k) (beta s (grid s k))))) 1 = 1 ∧ True
  have (n : ℕ) (h : l 0 ≤ grid s (n + 1)) : ∃ k ≤ n, grid s k ≤ l 0 ∧ l 0 ≤ grid s (k + 1) := by
    induction n with
    --> h : l 0 ≤ grid s (0 + 1)  ⊢ ∃ k ≤ 0, grid s k ≤ l 0 ∧ l 0 ≤ grid s (k + 1)
    | zero => exact ⟨0, le_rfl, le_trans (by simp [grid, ev, ex]) (C.mine h1), h⟩
    | succ n ih =>
      --> ih : l 0 ≤ grid s (n + 1) → ∃ k ≤ n, grid s k ≤ l 0 ∧ l 0 ≤ grid s (k + 1)
      --> h : l 0 ≤ grid s (n + 1 + 1)  ⊢ ∃ k ≤ n + 1, grid s k ≤ l 0 ∧ l 0 ≤ grid s (k + 1)
      rcases le_total (l 0) (grid s (n + 1)) with a | a
      --> a : l 0 ≤ grid s (n + 1)
      exacts [(ih a).imp fun _ h => ⟨by omega, h.2⟩, ⟨_, le_rfl, a, h⟩]
  obtain ⟨k, hk, a, b⟩ := this 15 (le_trans (C.mine h2) (by simp [grid, ev, ex]))
  --> k : ℕ;  hk : k ≤ 15;  a : grid s k ≤ l 0;  b : l 0 ≤ grid s (k + 1)
  obtain ⟨h5, h6, -⟩ := h4 k (by omega)
  --> h5 : pin s (grid s k) (beta s (grid s k)) 1 (Real.exp (second s (grid s k) (beta s (grid s k)))) = 1
  --> h6 : Numerics.ext s (grid s k) (beta s (grid s k)) (grid s (k + 1)) (Real.exp (second s (grid s k) (beta s (grid s k)))) (Numerics.slope s (beta s (grid s k)) (Real.exp (second s (grid s k) (beta s (grid s k))))) 1 = 1
  have B := C.temple (f := grid s k) h3 (Real.exp_nonneg _) a
  --> B : Below (lo s (grid s k) (beta s (grid s k))) l
  rw [h]; refine C.ext_spec B (fun i hi => ?_) h6
  --> i : ℕ;  hi : i < 1 + 1
  --> ⊢ l i ≤ up s (grid s (k + 1)) (Real.exp (second s (grid s k) (beta s (grid s k)))) i
  interval_cases i; /-> hi : 0 < 1 + 1  ⊢ l 0 ≤ up s (grid s (k + 1)) (Real.exp (second s (grid s k) (beta s (grid s k)))) 0 -/ exacts [b, C.pin_spec B h5]

lemma ok12 (H : rule12 s = 1) : Holds (kt s) l (kp s) (ex s) := by
  simp only [rule12, islev, ok_iff, and_true] at H
  --> H : kt s = 3 ∧ (kk s = 2 ∧ ky s = 0 ∧ kx s % 16 ≠ 0) ∧ ((kx s / 16 < NJ ∧ kx s % 16 ≤ jn (kx s / 16)) ∧ jc (kx s / 16) = 0) ∧ has s 0 3 2 (kx s - 1) 2 (kp s) = 1 ∧ (1 + 50 * eta (kx s)) ^ (2 * kp s + 2) * ev s 0 + ↑(nn (kx s) * nn (kx s)) * (2e-2 + eta (kx s)) ^ (2 * kp s + 2) ≤ Real.exp (Numerics.val s)
  obtain ⟨h, h1, h2, h3, h4⟩ := H
  --> h : kt s = 3;  h1 : kk s = 2 ∧ ky s = 0 ∧ kx s % 16 ≠ 0
  --> h2 : (kx s / 16 < NJ ∧ kx s % 16 ≤ jn (kx s / 16)) ∧ jc (kx s / 16) = 0
  --> h3 : has s 0 3 2 (kx s - 1) 2 (kp s) = 1
  --> h4 : (1 + 50 * eta (kx s)) ^ (2 * kp s + 2) * ev s 0 + ↑(nn (kx s) * nn (kx s)) * (2e-2 + eta (kx s)) ^ (2 * kp s + 2) ≤ Real.exp (Numerics.val s)
  have T := (C.env.job _ h2.1.1).link ((kx s - 1) % 16) (by omega)
  --> T : 0 ≤ eta (16 * (kx s / 16) + (kx s - 1) % 16 + 1) ∧ (∀ (i : ℕ), c (kx s / 16) ((kx s - 1) % 16 + 1) 0 i ≤ c (kx s / 16) ((kx s - 1) % 16) 2 i + eta (16 * (kx s / 16) + (kx s - 1) % 16 + 1)) ∧ ∀ (i : ℕ), nn (16 * (kx s / 16) + (kx s - 1) % 16 + 1) * nn (16 * (kx s / 16) + (kx s - 1) % 16 + 1) ≤ i → c (kx s / 16) ((kx s - 1) % 16 + 1) 0 i = 0
  have e := C.eq
  --> e : ln c (kk s) (kx s) (ky s) = l
  have h5 := C.ref h3
  --> h5 : Holds 3 (ln c 2 (kx s - 1) 2) (kp s) (ev s 0)
  simp only [h1, ln, Holds, show (kx s - 1) / 16 = kx s / 16 by omega] at e h5
  --> e : c (kx s / 16) (kx s % 16) 0 = l;  h5 : mom (c (kx s / 16) ((kx s - 1) % 16) 2) (kp s) ≤ ev s 0
  rw [add_assoc, show (kx s - 1) % 16 + 1 = kx s % 16 by omega, Nat.div_add_mod, e] at T
  --> T : 0 ≤ eta (kx s) ∧ (∀ (i : ℕ), l i ≤ c (kx s / 16) ((kx s - 1) % 16) 2 i + eta (kx s)) ∧ ∀ (i : ℕ), nn (kx s) * nn (kx s) ≤ i → l i = 0
  obtain ⟨h6, h7, h8⟩ := T
  --> h6 : 0 ≤ eta (kx s);  h7 : ∀ (i : ℕ), l i ≤ c (kx s / 16) ((kx s - 1) % 16) 2 i + eta (kx s)
  --> h8 : ∀ (i : ℕ), nn (kx s) * nn (kx s) ≤ i → l i = 0
  have S := C.env.isLine (kx s / 16) ((kx s - 1) % 16) 2
  --> S : Line (c (kx s / 16) ((kx s - 1) % 16) 2)
  generalize c _ _ 2 = m at *
  --> m : ℕ → ℝ;  h5 : mom m (kp s) ≤ ev s 0;  h7 : ∀ (i : ℕ), l i ≤ m i + eta (kx s);  S : Line m
  rw [h]; refine le_trans ?_ h4
  --> ⊢ mom l (kp s) ≤ (1 + 50 * eta (kx s)) ^ (2 * kp s + 2) * ev s 0 + ↑(nn (kx s) * nn (kx s)) * (2e-2 + eta (kx s)) ^ (2 * kp s + 2)
  grw [mom_eq h8, ← h5, ← S.sum_le (nn (kx s) * nn (kx s)), mul_sum]
  --> ⊢ ∑ i ∈ range (nn (kx s) * nn (kx s)), l i ^ (2 * kp s + 2) ≤ ∑ i ∈ range (nn (kx s) * nn (kx s)), … * m i ^ (2 * kp s + 2) + …
  rw [show ∀ (n : ℕ) (x : ℝ), n * x = ∑ _ ∈ range n, x by simp, ← sum_add_distrib]
  --> ⊢ … ≤ ∑ x ∈ range (nn (kx s) * nn (kx s)), (… * m x ^ (2 * kp s + 2) + …)
  refine sum_le_sum fun i _ => ?_
  --> i : ℕ;  x✝ : i ∈ range (nn (kx s) * nn (kx s))  ⊢ l i ^ (2 * kp s + 2) ≤ … * m i ^ (2 * kp s + 2) + …
  have := S.nn i
  --> this : 0 ≤ m i
  have := C.line.nn i
  --> this : 0 ≤ l i
  rw [← mul_pow]
  --> ⊢ l i ^ (2 * kp s + 2) ≤ ((1 + 50 * eta (kx s)) * m i) ^ (2 * kp s + 2) + (2e-2 + eta (kx s)) ^ (2 * kp s + 2)
  rcases le_total (m i) 0.02 with a | a
  --> a : m i ≤ 2e-2
  · exact le_add_of_nonneg_of_le (by positivity) (pow_le_pow_left₀ this (by linarith [h7 i]) _)
  --> a : 2e-2 ≤ m i
  · exact le_add_of_le_of_nonneg (pow_le_pow_left₀ this (by nlinarith only [h7 i, a, h6]) _) (by positivity)

lemma ok13 (H : rule13 s = 1) : Holds (kt s) l (kp s) (ex s) := by
  simp only [rule13, ok_iff] at H
  --> H : kt s = 3 ∧ (ky s = 0 ∧ kp s = 0) ∧ isring (kK s) (kk s) (kx s) = 1 ∧ ∑ a ∈ range (SS (kK s)), ∑ b ∈ range (SS (kK s)), ∑ c ∈ range (SS (kK s)), ∑ e ∈ range (SS (kK s)), fx (wn (kK s) a b c e) ^ 4 ≤ Real.exp (Numerics.val s) ∧ True
  obtain ⟨h, h1, h2, h3, -⟩ := H
  --> h : kt s = 3;  h1 : ky s = 0 ∧ kp s = 0;  h2 : isring (kK s) (kk s) (kx s) = 1
  --> h3 : ∑ a ∈ range (SS (kK s)), ∑ b ∈ range (SS (kK s)), ∑ c ∈ range (SS (kK s)), ∑ e ∈ range (SS (kK s)), fx (wn (kK s) a b c e) ^ 4 ≤ Real.exp (Numerics.val s)
  have N := (netok_spec (C.env.net _ (ok_iff.1 h2).1)).1.symm
  --> N : WSymm (SS (kK s)) (WW (kK s))
  rw [h, ← C.eq, C.env.ring_eq h2, h1.1, h1.2]
  --> ⊢ Holds 3 (ring (kK s) 0) 0 (ex s)
  refine le_trans (le_of_eq ?_) h3
  --> ⊢ mom (ring (kK s) 0) 0 = ∑ a ∈ range (SS (kK s)), ∑ b ∈ range (SS (kK s)), ∑ c ∈ range (SS (kK s)), ∑ e ∈ range (SS (kK s)), fx (wn (kK s) a b c e) ^ 4
  have e {α : Type} [Fintype α] (f : Cy 1 α → ℝ) : ∑ x, f x = ∑ a, ∑ b, f ![a, b] := by
    rw [← (finTwoArrowEquiv α).symm.sum_comp, Fintype.sum_prod_type]; /-> ⊢ ∑ x, ∑ y, f ((finTwoArrowEquiv α).symm (x, y)) = ∑ a, ∑ b, f ![a, b] -/ rfl
  rw [ring, N.mom_eq]; show Z2 _ _ 1 1 = _
  --> ⊢ Z2 (SS (kK s)) (WW (kK s)) 1 1 = …
  simp only [Z2, e, sum_range]
  --> ⊢ ∑ a, ∑ b, ∑ a_1, ∑ b_1, amp (fun a b c e => WW (kK s) ↑a ↑b ↑c ↑e) ![![a, b], ![a_1, b_1]] = ∑ i, ∑ i_1, ∑ i_2, ∑ i_3, fx (wn (kK s) ↑i ↑i_1 ↑i_2 ↑i_3) ^ 4
  congr! 4 with a _ b _ c _ e
  --> C : Ctx c✝ s l;  a : Fin (SS (kK s));  a✝³ : a ∈ univ;  b : Fin (SS (kK s));  a✝² : b ∈ univ
  --> c : Fin (SS (kK s));  a✝¹ : c ∈ univ;  e : Fin (SS (kK s));  a✝ : e ∈ univ
  --> ⊢ amp (fun a b c e => WW (kK s) ↑a ↑b ↑c ↑e) ![![a, b], ![c, e]] = fx (wn (kK s) ↑a ↑b ↑c ↑e) ^ 4
  simp [HC.amp, ← (N a b c e).1, ← N.flip a b c e, N.flip e c b a]
  --> ⊢ WW (kK s) ↑a ↑b ↑c ↑e * WW (kK s) ↑a ↑b ↑c ↑e * (WW (kK s) ↑a ↑b ↑c ↑e * WW (kK s) ↑a ↑b ↑c ↑e) = fx (wn (kK s) ↑a ↑b ↑c ↑e) ^ 4
  rw [WW]; /-> ⊢ fx (wn (kK s) ↑a ↑b ↑c ↑e) * fx (wn (kK s) ↑a ↑b ↑c ↑e) * (fx (wn (kK s) ↑a ↑b ↑c ↑e) * fx (wn (kK s) ↑a ↑b ↑c ↑e)) = fx (wn (kK s) ↑a ↑b ↑c ↑e) ^ 4 -/ ring

lemma ok (H : rule s = 1) : Holds (kt s) l (kp s) (ex s) := by
  have e {P Q : Prop} [Decidable P] {a b : ℕ} (h1 : a = 1 → Q) (h2 : b = 1 → Q) : (if P then a else b) = 1 → Q := by
    split_ifs <;> assumption
  exact (e C.ok0 <| e C.ok1 <| e C.ok2 <| e C.ok3 <| e C.ok4 <| e C.ok5 <| e C.ok6 <| e C.ok7 <| e C.ok8 <| e C.ok9 <|
    e C.ok10 <| e C.ok11 <| e C.ok12 <| e C.ok13 (by simp)) H
end Ctx

def Sound : Prop := ∃ c, Env c ∧ ∀ r < NS, Holds (kt r) (ln c (kk r) (kx r) (ky r)) (kp r) (ex r)

lemma all7 {P : ℕ → Prop} (H : ∀ a < n / 7 + 1, ∀ b < min 7 (n - 7 * a), P (7 * a + b)) (i) (hi : i < n) : P i :=
  i.div_add_mod 7 ▸ H (i / 7) (by omega) (i % 7) (by omega)

theorem sound (e : job = L.job) (H : Facts) : Sound := by
  obtain ⟨h1, h2, h3, h4, h5, -⟩ := H
  --> h1 : ∀ a < NW / 7 + 1, ∀ b < min 7 (NW - 7 * a), netok (7 * a + b) = 1
  --> h2 : ∀ g < 16 * NJ, islev g ≠ 1 ∨ shapeok g = 1 ∧ gw g < NW
  --> h3 : ∀ a < NJ / 7 + 1, ∀ b < min 7 (NJ - 7 * a), job (7 * a + b) = 1
  --> h4 : ∀ t < 48 * NJ, isview t ≠ 1 ∨ (t % 3 ≠ 1 ∨ vK t = 0) ∧ vK t ≤ tK t ∧ tK t ≤ tn (ts t) ∧ vn t ≤ tn (ts t) ∧ ∀ i < vn t, ∀ j < i + 1, 0 ≤ ve (ts t) j ∧ (vl t i + if jc (t / 48) = 0 ∨ t % 48 < 3 then 0 else eta (t / 3)) * (1 + ve (ts t) j) ≤ |th (ts t) j| * (1 - ve (ts t) j)
  --> h5 : 3 * NP ≤ NW ∧ ∀ s < NS, use (kv s) (kk s) (kx s) (ky s) = 1 ∧ rule s = 1
  rw [e] at h3
  --> h3 : ∀ a < NJ / 7 + 1, ∀ b < min 7 (NJ - 7 * a), L.job (7 * a + b) = 1
  replace h1 := all7 (P := (netok · = 1)) h1
  --> h1 : ∀ i < NW, netok i = 1
  have (J : ℕ) (hJ : J < NJ) := job_spec (fun k hk h => by
    --> J : ℕ;  hJ : J < NJ;  k : ℕ;  hk : k < 16;  h : k ≤ jn J
    --> ⊢ Shape (jw J) (if jc J = 0 then 1 else SS (jw J)) (16 * J + k)
    have e : (16 * J + k) / 16 = J := by omega
    obtain ⟨a, b⟩ := (h2 (16 * J + k) (by omega)).neg_resolve_left (if_pos (by rw [e]; /-> ⊢ J < NJ ∧ (16 * J + k) % 16 ≤ jn J -/ omega))
    --> a : shapeok (16 * J + k) = 1;  b : gw (16 * J + k) < NW
    simpa only [gP, gS, gw, e] using shapeok_spec (netok_spec (h1 _ b)).1 a) (all7 (P := (L.job · = 1)) h3 J hJ)
  --> this : ∀ J < NJ, ∃ R, JobOK J fun k => chan (jw J) (16 * J + k) (R k)
  choose! R hR using this
  --> R : ℕ → ℕ → ℕ → ℕ → ℝ;  hR : ∀ J < NJ, JobOK J fun k => chan (jw J) (16 * J + k) (R J k)
  have E : Env _ := ⟨h1, h5.1, hR, fun J k j => by unfold chan; split <;> exact sv_line _, h4⟩
  --> E : Env fun J k => chan (jw J) (16 * J + k) (R J k)
  refine ⟨_, E, fun s => ?_⟩
  --> s : ℕ
  --> ⊢ s < NS → Holds (kt s) (ln (fun J k => chan (jw J) (16 * J + k) (R J k)) (kk s) (kx s) (ky s)) (kp s) (ex s)
  induction s using Nat.strong_induction_on with | _ s ih => ?_
  --> ih : ∀ m < s, m < NS → Holds (kt m) (ln (fun J k => chan (jw J) (16 * J + k) (R J k)) (kk m) (kx m) (ky m)) (kp m) (ex m)
  exact fun hs => Ctx.ok ⟨E, rfl, E.line _ _ _, E.uses (h5.2 s hs).1, has_spec fun r h => ih r h (h.trans hs)⟩ (h5.2 s hs).2

theorem Sound.upper (S : Sound) (H : upok u = 1) : Upper u := by
  obtain ⟨c, E, I⟩ := S
  --> c : ℕ → ℕ → ℕ → ℕ → ℝ;  E : Env c
  --> I : ∀ r < NS, Holds (kt r) (ln c (kk r) (kx r) (ky r)) (kp r) (ex r)
  simp only [upok, ok_iff] at H
  --> H : has NS 0 3 0 (kx (rf NS 0)) (ky (rf NS 0)) (kp (rf NS 0)) = 1 ∧ Numerics.val (rf NS 0) ≤ ↑(2 * kp (rf NS 0) + 2) * (↑(2 * ky (rf NS 0) + 2) * (↑(2 * kx (rf NS 0) + 2) * (u + Real.log gg))) ∧ True
  exact HC.upper gg_pos (le_trans (has_spec I H.1) (Real.exp_le_exp.2 H.2.1))

lemma Trial.exp_le {l m0 m1 m2} (T : Trial k l m0 m1 m2) (S : Line l) (h0 : m0 ≤ Real.exp u) (h1 : Real.exp v ≤ m1) :
    Real.exp (v - u) ≤ l 0 := by
  have := S.nn 0
  --> this : 0 ≤ l 0
  grw [Real.exp_sub, div_le_iff₀ (Real.exp_pos _), h1, T.ray, h0]

lemma Line.exp_le {l} (S : Line l) (h : Real.exp u ≤ l 0) (n) : Real.exp ((2 * n + 2 : ℕ) * u) ≤ mom l n := by
  grw [Real.exp_nat_mul, h, S.top_le]

theorem Sound.lower (S : Sound) (H : lowok u = 1) : Lower u := by
  obtain ⟨c, E, I⟩ := S
  --> c : ℕ → ℕ → ℕ → ℕ → ℝ;  E : Env c
  --> I : ∀ r < NS, Holds (kt r) (ln c (kk r) (kx r) (ky r)) (kp r) (ex r)
  simp only [lowok, islev, ok_iff, and_true] at H
  generalize kx (rf NS 1) = g at H
  --> g : ℕ
  --> H : ((g / 16 < NJ ∧ g % 16 ≤ jn (g / 16)) ∧ jc (g / 16) = 0 ∧ gw g = 3 * (gw g / 3) + 1 ∧ gw g / 3 < NP) ∧ has NS 1 0 2 g 1 0 = 1 ∧ has NS 2 3 2 g 0 (kp (rf NS 2)) = 1 ∧ has NS 3 3 1 (3 * (gw g / 3)) (kp (rf NS 2)) (kp (rf NS 2)) = 1 ∧ u + Real.log gg ≤ Numerics.val (rf NS 1) - Numerics.val (rf NS 2) / ↑(2 * kp (rf NS 2) + 2) - Numerics.val (rf NS 3) / ↑(2 * kp (rf NS 2) + 2) / ↑(2 * kp (rf NS 2) + 2)
  generalize kp (rf NS 2) = p at H
  --> p : ℕ
  --> H : … ∧ has NS 1 0 2 g 1 0 = 1 ∧ has NS 2 3 2 g 0 p = 1 ∧ has NS 3 3 1 (3 * (gw g / 3)) p p = 1 ∧ u + Real.log gg ≤ Numerics.val (rf NS 1) - Numerics.val (rf NS 2) / ↑(2 * p + 2) - Numerics.val (rf NS 3) / ↑(2 * p + 2) / ↑(2 * p + 2)
  generalize gw g / 3 = q at H
  --> q : ℕ
  --> H : (… ∧ jc (g / 16) = 0 ∧ gw g = 3 * q + 1 ∧ q < NP) ∧ has NS 1 0 2 g 1 0 = 1 ∧ has NS 2 3 2 g 0 p = 1 ∧ has NS 3 3 1 (3 * q) p p = 1 ∧ …
  obtain ⟨⟨h, hJ, hw, hq⟩, h1, h2, h3, h4⟩ := H
  --> h : g / 16 < NJ ∧ g % 16 ≤ jn (g / 16);  hJ : jc (g / 16) = 0;  hw : gw g = 3 * q + 1;  hq : q < NP
  --> h1 : has NS 1 0 2 g 1 0 = 1;  h2 : has NS 2 3 2 g 0 p = 1;  h3 : has NS 3 3 1 (3 * q) p p = 1
  --> h4 : u + Real.log gg ≤ Numerics.val (rf NS 1) - Numerics.val (rf NS 2) / ↑(2 * p + 2) - Numerics.val (rf NS 3) / ↑(2 * p + 2) / ↑(2 * p + 2)
  refine HC.lower (a := p) gg_pos fun n hn => ?_
  --> n : ℕ;  hn : p ≤ n  ⊢ Real.exp (↑(2 * n + 2) ^ 2 * (u + Real.log gg)) ≤ line3 gg n n 0
  have T := (E.job _ h.1).trial hJ _ h.2 n
  --> T : Trial 1 (ring (jw (g / 16)) n) (mom (c (g / 16) (g % 16) 0) n) (mom (c (g / 16) (g % 16) 1) n) (mom (c (g / 16) (g % 16) 2) n)
  rw [← gw, hw] at T
  --> T : Trial 1 (ring (3 * q + 1) n) (mom (c (g / 16) (g % 16) 0) n) (mom (c (g / 16) (g % 16) 1) n) (mom (c (g / 16) (g % 16) 2) n)
  have T3 := peps_trial (p := q) (fun j hj => by
    --> j : ℕ;  hj : j < 3  ⊢ NetOK (3 * q + j) ∧ pepsok (3 * q + j) = 1
    have : 3 * q + j < 3 * NP := by omega
    simpa only [if_pos this] using netok_spec (E.net _ (this.trans_le E.np))) n n
  --> T3 : Trial 2 (line3 gg n n) (mom (ring (3 * q + 0) n) n) (mom (ring (3 * q + 1) n) n) (mom (ring (3 * q + 2) n) n)
  have e (x : ℝ) : (2 * p + 2 : ℕ) * (x / (2 * p + 2 : ℕ)) = x := by field_simp
  have a := T.exp_le (sv_line _) ((E.isLine _ _ _).schatten hn (by rw [e]; exact has_spec I h2)) ((E.isLine _ _ _).exp_le (has_spec I h1) n)
  --> a : Real.exp (↑(2 * n + 2) * Numerics.val (rf NS 1) - ↑(2 * n + 2) * (Numerics.val (rf NS 2) / ↑(2 * p + 2))) ≤ ring (3 * q + 1) n 0
  have b := schatten2 (s := ring (3 * q)) (u := Numerics.val (rf NS 3) / (2 * p + 2 : ℕ) / (2 * p + 2 : ℕ)) (fun _ => sv_line _)
    (fun _ _ => (netok_spec (E.net _ (by have := E.np; omega))).1.symm.mom_comm _ _) hn hn (by rw [e, e]; /-> ⊢ mom (ring (3 * q) p) p ≤ Real.exp (Numerics.val (rf NS 3)) -/ exact has_spec I h3)
  --> b : mom (ring (3 * q) n) n ≤ Real.exp (↑(2 * n + 2) * (↑(2 * n + 2) * (Numerics.val (rf NS 3) / ↑(2 * p + 2) / ↑(2 * p + 2))))
  grw [h4, ← T3.exp_le (sv_line _) b ((sv_line _).exp_le a n)]
  --> ⊢ Real.exp (↑(2 * n + 2) ^ 2 * (Numerics.val (rf NS 1) - Numerics.val (rf NS 2) / ↑(2 * p + 2) - Numerics.val (rf NS 3) / ↑(2 * p + 2) / ↑(2 * p + 2))) ≤ Real.exp (↑(2 * n + 2) * (↑(2 * n + 2) * Numerics.val (rf NS 1) - ↑(2 * n + 2) * (Numerics.val (rf NS 2) / ↑(2 * p + 2))) - ↑(2 * n + 2) * (↑(2 * n + 2) * (Numerics.val (rf NS 3) / ↑(2 * p + 2) / ↑(2 * p + 2))))
  refine (congrArg Real.exp ?_).le; /-> ⊢ ↑(2 * n + 2) ^ 2 * … = … - … -/ ring

end
end HC

end

section -- H.Same

/-! `Numerics.job` agrees with `L.job`. -/
namespace HC
open Finset Numerics

lemma fast_eq (A C) : L.fast A C = L.slow A C := by
  funext a b m
  --> a b m : ℕ  ⊢ L.fast A C a b m = L.slow A C a b m
  unfold L.fast L.slow
  refine if_ctx_congr Iff.rfl (fun h => congrArg (fin4 · _) ?_) fun _ => rfl
  --> h : a < 4294967296 ∧ b < 4294967296 ∧ m < 256
  --> ⊢ (∑ yk ∈ range (m / 4), L.yblk A C a b yk + if m % 4 = 0 then 288230376151711745 else L.ytail A C a b m (m / 4)) = ∑ yk ∈ range (m / 4 + 1), grp (∑ yj ∈ range 4, if 4 * yk + yj < m then term (A (a + (4 * yk + yj))) (C (b + (4 * yk + yj))) else 3458764513820540928)
  have h0 : ¬z0 = 7 := by simp [z0]
  have h1 : term 1152921504606846976 1152921504606846976 = 3458764513820540928 := by simp [term]
  simp only [L.yblk, L.ytail, ← term.eq_1, ← grp.eq_1]
  simp only [L.yA0, L.yA1, L.yA2, L.yA3, L.yB0, L.yB1, L.yB2, L.yB3, h0, false_and, and_false, if_false,
    Nat.mod_eq_of_lt h.1, Nat.mod_eq_of_lt h.2.1, sum_range_succ, sum_range_zero, add_assoc a, add_assoc b]
  refine congrArg₂ _ (sum_congr rfl fun k hk => ?_) ?_
  --> k : ℕ;  hk : k ∈ range (m / 4)  ⊢ (long)
  · rw [mem_range] at hk
    --> hk : k < m / 4  ⊢ (long)
    simp (disch := omega) only [Nat.mod_eq_of_lt, if_pos]
  · have (j : ℕ) : 4 * (m / 4) + j < m ↔ j < m % 4 := by omega
    simp only [this, Nat.mod_eq_of_lt (show m / 4 < 4294967296 by omega)]
    have := m.mod_lt four_pos
    --> this : m % 4 < 4  ⊢ (long)
    interval_cases m % 4 <;> simp [h1]
    --> this✝ : ∀ (j : ℕ), 4 * (m / 4) + j < m ↔ j < 0;  this : 0 < 4
    --> ⊢ 288230376151711745 = grp 13835058055282163712
    · simp [grp]
    --> this✝ : ∀ (j : ℕ), 4 * (m / 4) + j < m ↔ j < 1;  this : 1 < 4
    --> ⊢ grp (3458764513820540928 + term (A (a + 4 * (m / 4))) (C (b + 4 * (m / 4))) + 3458764513820540928 + 3458764513820540928) = grp (term (A (a + 4 * (m / 4))) (C (b + 4 * (m / 4))) + 3458764513820540928 + 3458764513820540928 + 3458764513820540928)
    all_goals exact congrArg grp (by omega)

open Lean Meta in
/-- Builds a congruence proof of `a = b`, one `let` at a time, so that the kernel never expands them all. -/
partial def sameProof (a b : Expr) : MetaM Expr := do
  let a := a.consumeMData
  let b := b.consumeMData
  let lift (c p : Expr) := do return mkApp2 (.const ``id [0]) (mkApp3 (.const ``Eq [1]) (← inferType b) a c) p
  if a == b then return ← mkEqRefl b
  match a, b with
  | .letE n t v x _, .letE _ _ w y _ =>
    let (r, h) ← withLocalDeclD n t fun z => do
      return (← inferType (y.instantiate1 z), ← mkLambdaFVars #[z] (← sameProof (x.instantiate1 z) (y.instantiate1 z)))
    return mkAppN (.const `HC.congr_let []) #[t, r, .lam n t x .default, .lam n t y .default, v, w, ← sameProof v w, h]
  | .lam n t x _, _ =>
    if b.isAppOfArity ``L.slow 2 && (a.find? (·.isConstOf ``cold)).isSome then
      let c := b.updateFn (.const ``L.fast [])
      return mkAppN (.const ``Eq.trans [1]) #[← inferType b, a, c, b, ← sameProof a c, b.updateFn (.const ``fast_eq [])]
    withLocalDeclD n t fun z => do
      return mkAppN (.const ``funext [1, 1])
        #[t, .lam n t (← inferType (b.app z)) .default, a, b, ← mkLambdaFVars #[z] (← sameProof (x.instantiate1 z) (b.beta #[z]))]
  | _, _ =>
    unless b.getAppFn.constName.getPrefix == `HC.L do return ← lift b (← mkEqRefl b)
    lift b (← sameProof a ((← getConstInfo b.getAppFn.constName!).value!.beta b.getAppArgs))

lemma congr_let {α β : Type} (f g : α → β) (v w) (h : v = w) (H : ∀ x, f x = g x) : f v = g w := h ▸ H v

open Lean in
elab "same_job" : tactic => do
  (← Elab.Tactic.getMainGoal).assign (← sameProof (← getConstInfo ``Numerics.job).value! (← getConstInfo ``L.job).value!)

lemma job_eq : Numerics.job = L.job := by same_job

end HC

end

section -- H.Main



end

theorem main : Facts → Lower (0.3623035523862) :=
  fun H => (HC.sound HC.job_eq H).lower H.2.2.2.2.2.1
```

## Numerical facts for the upper bound

The proof assumes some finite numerical facts, as the proposition `Facts`, with their definitions in the namespace `Numerics`. They were checked in ball arithmetic by a generated program, which isn't shown.

## Proof for the upper bound

What is the same as in the lower bound's proof, or nearly so, is left out.

```lean
-- Left out here: 488 repetitive declarations (yA0, yB0, yA1, …, job_eq).

theorem main : Facts → Upper (0.3623038731935) :=
  fun H => (HC.sound HC.job_eq H).upper H.2.2.2.2.2.1
```
